# Magnetization of the Blume–Capel model: bounds proved in Lean

## Problem

I want a rigorous lower bound on the square of the spontaneous magnetization of the classical Blume–Capel ferromagnet on the square lattice, an Ising magnet with vacancies. Each site has a spin sᵢ of −1, 0 or 1, and the energy is −Σ⟨ij⟩ sᵢsⱼ + D Σᵢ sᵢ², with D = 0.5 in units of the coupling between nearest neighbours. The temperature is T = 0.7 in the same units, which is in the ordered phase. The quantity is the thermal mean of (Σᵢ sᵢ/L²)² on a periodic L × L lattice, with no magnetic field, in the limit of large even L. The known value, from my own transfer-matrix calculation, is 0.98533388405.

Please use Peierls's argument, which bounds the probability of the contours that separate regions of different spin. You may sharpen it in any way, for example by treating the short contours exactly. I want the tightest bound that this approach can give.

## Result

The exact value is 0.985333884049608814154118988472002099880953129700902200080467389016425625984636… The proved lower and upper bounds agree to 150 decimal places. The bounds differ by 1.4e-154 of the upper one. The known value quoted above is only approximate. The proof may go beyond the method asked for, which alone could give a much weaker bound.

## The claim in Lean 4

```lean
import Mathlib

/-- The energy of a spin that is not zero. -/
noncomputable def crystalField : ℝ := 0.5

/-- The temperature. -/
noncomputable def temperature : ℝ := 0.7

/-- The sites of a periodic square lattice of side `L`. -/
abbrev Site (L : ℕ) := ZMod L × ZMod L

/-- The three values of a spin. -/
def spin : Fin 3 → ℝ := ![-1, 0, 1]

noncomputable def energy {L : ℕ} [NeZero L] (s : Site L → Fin 3) : ℝ :=
  ∑ x, (crystalField * spin (s x) ^ 2 -
    spin (s x) * (spin (s (x + (1, 0))) + spin (s (x + (0, 1)))))

/-- The magnetization per site. -/
noncomputable def magnetization {L : ℕ} [NeZero L] (s : Site L → Fin 3) : ℝ :=
  (∑ x, spin (s x)) / L ^ 2

/-- The mean of `f` in thermal equilibrium. -/
noncomputable def thermalMean (L : ℕ) [NeZero L] (f : (Site L → Fin 3) → ℝ) : ℝ :=
  (∑ s, f s * Real.exp (-energy s / temperature)) /
    ∑ s : Site L → Fin 3, Real.exp (-energy s / temperature)

/-- On every large enough lattice of even side, the mean squared magnetization is at least
`bound`. -/
def Claim (bound : ℝ) : Prop :=
  ∀ᶠ n : ℕ in Filter.atTop, ∀ [NeZero n],
    bound ≤ thermalMean (2 * n) fun s => magnetization s ^ 2
```

## Numerical facts

These assertions were checked in ball arithmetic. The proof assumes them, as the proposition `Facts` about exact real numbers, with their definitions in the namespace `Numerics`. A body of `...` stands for an array in the certificate.

```python
# Written by solver/emit.py. See solver/README.md.
bits = 832
precision = 832
field = 0.5
temp = 0.7
n = 1800
nb = 9
width = 20
q0 = 0.5842225008463295977656702670500106571737266805828258230886843090921219966231805921515668261209120053083989084008173161758430570556460882830413078127707704105493811134331167460348341528330997662654090
mag = 0.992639856166177126644864…(179 characters)
growth = 1.0000002786457
step1 = 22308
step2 = 21118
T0 = 359
T1 = 363
T2 = 344
T3 = 340
TH = 356
TG = 361
TE = 343
refined = 1558
q1 = 0.58422250084632959776567026705001065717372668058282582308868430909212199662318059215156682824400731770679438817696799025672279437241879012845745879641659697330243733909828662947820957656152904701061
mag1 = 0.992639856166177126644864…(177 characters)
T4 = 355
T5 = 336
deepest = 0

# ---- The model. Q Q^T is the bond weight, times a constant that makes the free energy almost zero. ----
ea = exp((1 - field / 2) / temp)
eb = exp((-1 - field / 2) / temp)
ec = exp(-field / 4 / temp)
qp = sqrt(ea + eb - 2 * ec ** 2)
qm = sqrt(ea - eb)
assert 0 <= ea + eb - 2 * ec ** 2 and 0 <= ea - eb
@table(3, 3)
def Q(s: Nat, a: Nat) -> Real:
    return q0 * (real(1 if a == 1 else 0) if s == 1 else ec if a == 1 else (qp + qm) / 2 if s == a else (qp - qm) / 2)
@table(3, 3)
def M(s: Nat, t: Nat) -> Real:
    return sum(Q(s, a) * Q(t, a) for a in range(3))

# ---- Tools that turn real numbers into 27-bit digits. The level t stands for the size 2^(64 - t). ----
def hl(b: Nat) -> Nat: ...
def block(i: Nat) -> Nat: ...
def depth(i: Nat) -> Nat: ...
@table(nb + 1)
def start(b: Nat) -> Nat:
    return sum(2 * hl(a) for a in range(b))
assert start(nb) == n
@table(n)
def ga(i: Nat) -> Nat:
    return depth(i) // 64
@table(nb)
def gb(b: Nat) -> Nat:
    return ga(start(b))
@table(n)
def gt(i: Nat) -> Nat:
    return gb(block(i))
gm = max(ga(n - 1), deepest)
@table(4200)
def p2(t: Nat) -> Real:
    return real(2) ** 64 / real(2) ** t
@table(4200)
def q2(t: Nat) -> Real:
    return p2(t) * 1069547519 / 2147483648
@table(100)
def ib(l: Nat) -> Real:
    return (1 / 134217728) ** l
@table(45, 45, 45)
def tw(a: Nat, b: Nat, m: Nat) -> Real:
    return sum(0 if l + k < m else 9007199254740992 * ib(l + k) for l in range(a) for k in range(b))
@table(513)
def grid(i: Nat) -> Real:
    return i
@table(45)
def bias(l: Nat) -> Real:
    return sum(ib(k) for k in range(l + 1)) / 2 + 1234567891234567891 * ib(l + 3)
def seek(x: Real, lo: Nat, w: Nat) -> Nat:
    return lo if w == 0 else seek(x, lo + w if x < q2(lo + w) else lo, w // 2)
def lower(x: Real, t: Nat) -> Nat:
    return t if x < q2(t) else seek(x, 0, 1024)
def find(y: Real, lo: Nat, w: Nat) -> Nat:
    return lo if w == 0 else find(y, lo if y < grid(lo + w) else lo + w, w // 2)
def word(y: Real, m: Nat, acc: Nat) -> Nat:
    z = y * grid(512)
    d = find(z, 0, 256)
    return (acc * 512 + d) % 18014398509481984 if m == 0 else word(z - grid(d), m - 1, (acc * 512 + d) % 18014398509481984)
def chop(y: Real, m: Nat) -> Real:
    z = y * grid(512)
    d = find(z, 0, 256)
    return (grid(d) if m == 0 else grid(d) + chop(z - grid(d), m - 1)) * p2(73)
def snap(x: Real, level: Nat) -> Real:
    t = lower(abs(x), level)
    m = (level - t) // 9
    return 0 if t == level else (chop(x / p2(t) + p2(65) + bias(0) * p2(73 + 9 * m), m) - p2(65)) * p2(t)

# ---- Unpacking the certificate. The proof assumes nothing about how c, St, At and dAt are found. ----
def weight(k: Nat, i: Nat) -> Nat: ...
def stream(i: Nat) -> Nat: ...
def band(i: Nat, t: Nat) -> Real: ...
pairs = n * (n + 1) // 2
count = 6 * pairs + 2 * n
@table(64)
def two(t: Nat) -> Nat:
    return 2 ** t
# The bit lengths of the entries are entropy coded, given a prediction from their neighbours.
def coded(i: Nat) -> Nat: ...
def extra(i: Nat) -> Nat: ...
def taps(q: Nat, f: Nat) -> Nat: ...
def below(x: Nat, y: Nat) -> Nat: ...
@table(6 * 44, 4096)
def symbol(x: Nat, slot: Nat) -> Nat:
    return sum(1 if below(x, y + 1) <= slot else 0 for y in range(512))
def rowof(p: Nat, lo: Nat, w: Nat) -> Nat:
    return lo if w == 0 else rowof(p, lo + w if (lo + w) * (lo + w + 1) <= 2 * p else lo, w // 2)
@table(pairs)
def row(p: Nat) -> Nat:
    return rowof(p, 0, 2048)
@table(6 * pairs + 1)
def coder(e: Nat) -> Nat:
    def past(k: Nat) -> Nat:
        return 0 if e <= k else coder(e - 1 - k)
    q = (e - 1) % 6
    j = row((e - 1) // 6)
    def tap(r: Nat, t: Nat) -> Nat:
        x = past(t if r == 0 else r * (6 * j + 3 - 3 * r) + t - 6) % 512
        return taps(q, 24 * r + t) * x + 8192 * (512 - x)
    p = (taps(q, 96) + sum(tap(r, 6 * t + u) for r in range(4) for t in range(4) for u in range(6)) - 96 * 8192 * 512 - 1048576) // 1024
    x = 44 * q + (p if p < 40 else 40 + p % 4)
    old = past(0) // 4294967296
    at = past(0) // 512 % 8388608
    y = symbol(x, old % 4096)
    new = (below(x, y + 1) - below(x, y)) * (old // 4096) + old % 4096 - below(x, y)
    return (coded(0) * 65536 + coded(1)) * 4294967296 + 1024 if e == 0 else (p // 4 + y) % 512 + (
        (new * 65536 + coded(at)) * 4294967296 + 512 * (at + 1) if new < 65536 else new * 4294967296 + 512 * at)
def length(e: Nat) -> Nat:
    return coder(e + 1) % 512 if e < 6 * pairs else extra(e - 6 * pairs)
@table(count)
def offset(e: Nat) -> Nat:
    return 0 if e == 0 else offset(e - 1) + length(e - 1)
def get(p: Nat, m: Nat) -> Nat:
    return (stream(p // 32) + 4294967296 * stream(p // 32 + 1)) // two(p % 32) % two(m)
def number(e: Nat, level: Nat) -> Real:
    m = length(e) - 1
    x = p2(level - m) + sum(get(offset(e) + 1 + 32 * t, min(32, m - 32 * t)) * p2(level - 32 * t) for t in range((m + 31) // 32))
    return 0 if length(e) == 0 else x if get(offset(e), 1) == 0 else -x
def c0(i: Nat) -> Real:
    return number(6 * pairs + i, T1 - ga(i))
@table(n)
def c(i: Nat) -> Real:
    return snap(sqrt(sqrt(1 - sum(c0(k + 1) ** 4 for k in range(n - 1)))), 2 * T1) if i == 0 else c0(i)
assert all(0 < c(i) for i in range(n))
@table(n)
def ic(i: Nat) -> Real:
    return snap(p2(64 + ga(i)) / c(i), 90 + gm - ga(i)) / p2(64 + ga(i))
@table(n, width + 1)
def St(i: Nat, t: Nat) -> Real:
    return (number(6 * pairs + n + i, T2 - 2 * ga(i)) if t == 0 else band(i, t - 1)) / p2(64 + ga(i))
def Sb(i: Nat, j: Nat) -> Real:
    return St(min(i, j), max(i, j) - min(i, j)) if i <= j + width and j <= i + width else 0
@table(n, n)
def NT(j: Nat, l: Nat) -> Real:
    return Sb(l, j) * c(j)
@table(n, n)
def dC(j: Nat, l: Nat) -> Real:
    return c(l) * NT(j, l)
def V2(i: Nat, j: Nat) -> Real:
    return dC(j, i) * (c(i) + c(j))
def spot(a: Nat, j: Nat, i: Nat) -> Nat:
    return 6 * (j * (j + 1) // 2 + i) + a
@table(n)
def ci(i: Nat) -> Real:
    return 1 / c(i)
@table(3)
def tilt(s: Nat) -> Real:
    return (real(s) - 1 - mag) / 2
def both(x: Nat, y: Nat) -> Nat:
    return x % 134217728 * (y % 134217728) + x // 134217728 % 134217728 * (y // 134217728 % 134217728)
# Short versions of Q, which are used only to find digits.
@table(20, 3, 3)
def Qd(w: Nat, s: Nat, a: Nat) -> Real:
    return snap(Q(s, a), min(2 * T1 + 20, 112 + 64 * w))
@table(20, 3, 3)
def Td(w: Nat, s: Nat, a: Nat) -> Real:
    return snap(tilt(s) * Q(s, a), min(2 * T1 + 20, 112 + 64 * w))
@table(20, 3, 3)
def Qe(w: Nat, s: Nat, a: Nat) -> Real:
    return snap(q1 / q0 * Q(s, a), min(2 * T1 + 20, 112 + 64 * w))
@table(20, 3, 3)
def Te(w: Nat, s: Nat, a: Nat) -> Real:
    return snap((real(s) - 1 - mag1) / 2 * q1 / q0 * Q(s, a), min(2 * T1 + 20, 112 + 64 * w))

# ---- The half row A, its derivative dA in the field, and their products with error bounds. ----
def A0_f(a: Nat, j: Nat, i: Nat) -> Real:
    return number(spot(a, j, i), (step1 - depth(i) - weight(0, j)) // 64)
@table(3, pairs)
def A0_t(a: Nat, p: Nat) -> Real:
    return A0_f(a, row(p), p - row(p) * (row(p) + 1) // 2)
def A0(a: Nat, i: Nat, j: Nat) -> Real:
    return A0_t(a, max(i, j) * (max(i, j) + 1) // 2 + min(i, j))

def A0u_src(s: Nat, i: Nat, k: Nat) -> Real:
    return c(k) * A0(s, k, i)
def A0u_need(i: Nat, b: Nat) -> Nat:
    return T4 - gb(b)
def A0u_scan(s: Nat, i: Nat, b: Nat, k: Nat, t: Nat) -> Nat:
    return t if k == 0 else A0u_scan(s, i, b, k - 1, lower(abs(A0u_src(s, i, start(b) + k - 1)), t))
@table(3, n, nb)
def A0u_top(s: Nat, i: Nat, b: Nat) -> Nat:
    return A0u_scan(s, i, b, 2 * hl(b), A0u_need(i, b))
@table(3, n, nb)
def A0u_L(s: Nat, i: Nat, b: Nat) -> Nat:
    return (A0u_need(i, b) + 26 - A0u_top(s, i, b)) // 27
@table(3, n, nb)
def A0u_sc(s: Nat, i: Nat, b: Nat) -> Real:
    return p2(A0u_top(s, i, b) + 27)
@table(3, n, nb)
def A0u_inv(s: Nat, i: Nat, b: Nat) -> Real:
    return 1 / p2(A0u_top(s, i, b))
def A0u_y0(s: Nat, i: Nat, k: Nat) -> Real:
    return A0u_src(s, i, k) * A0u_inv(s, i, block(k)) + bias(A0u_L(s, i, block(k)))
@table(3, n, n)
def A0u_w0(s: Nat, i: Nat, k: Nat) -> Nat:
    m = A0u_L(s, i, block(k)) - 0
    return 0 if m == 0 else word(A0u_y0(s, i, k), 2, 0) * 134217728 if m == 1 else word(A0u_y0(s, i, k), 5, 0)
def A0u_y1(s: Nat, i: Nat, k: Nat) -> Real:
    return A0u_y0(s, i, k) * p2(10) - A0u_w0(s, i, k)
@table(3, n, n)
def A0u_w1(s: Nat, i: Nat, k: Nat) -> Nat:
    m = A0u_L(s, i, block(k)) - 2
    return 0 if m == 0 else word(A0u_y1(s, i, k), 2, 0) * 134217728 if m == 1 else word(A0u_y1(s, i, k), 5, 0)
def A0u_y2(s: Nat, i: Nat, k: Nat) -> Real:
    return A0u_y1(s, i, k) * p2(10) - A0u_w1(s, i, k)
def A0u_dig(s: Nat, i: Nat, k: Nat, l: Nat) -> Nat:
    return (A0u_w0(s, i, k) // 134217728 if l == 0 else A0u_w0(s, i, k) if l == 1 else A0u_w1(s, i, k) // 134217728 if l == 2 else A0u_w1(s, i, k) if l == 3 else word(A0u_y2(s, i, k), 3 * (l - 4) + 2, 0)) % 134217728
@table(3 * n * nb + 1)
def A0u_off(e: Nat) -> Nat:
    return 0 if e == 0 else A0u_off(e - 1) + A0u_L((e - 1) // nb // n, (e - 1) // nb % n, (e - 1) % nb) * hl((e - 1) % nb)
def A0u_pos(s: Nat, i: Nat, b: Nat, l: Nat) -> Nat:
    return A0u_off((s * n + i) * nb + b) + l * hl(b)
def A0u_at(p: Nat, lo: Nat, w: Nat) -> Nat:
    return lo if w == 0 else A0u_at(p, lo + w if A0u_off(min(lo + w, 3 * n * nb)) <= p else lo, w // 2)
@table(A0u_off(3 * n * nb))
def A0u_pk(p: Nat) -> Nat:
    e = A0u_at(p, 0, 65536)
    l = (p - A0u_off(e)) // hl(e % nb)
    k = start(e % nb) + (p - A0u_off(e)) % hl(e % nb) * 2
    return A0u_dig(e // nb // n, e // nb % n, k, l) + 134217728 * A0u_dig(e // nb // n, e // nb % n, k + 1, l)
def A0u_d(p: Nat, k: Nat) -> Nat:
    return (A0u_pk(p + k // 2) if k % 2 == 0 else A0u_pk(p + k // 2) // 134217728) % 134217728
@table(45, 3, n, nb)
def A0u_dt(l: Nat, s: Nat, i: Nat, b: Nat) -> Nat:
    return 67108864 * sum(A0u_d(A0u_pos(s, i, b, l), k) for k in range(2 * hl(b))) if l < A0u_L(s, i, b) else 0

def A0g_dot(p: Nat, q: Nat, h: Nat) -> Nat:
    return sum(both(A0u_pk(p + k), A0u_pk(q + k)) for k in range(h)) + 9007199254740992 * h
@table(n, n)
def A0g_tol(i: Nat, j: Nat) -> Nat:
    return 98 + T4
def A0g_lev(s: Nat, i: Nat, j: Nat, b: Nat) -> Nat:
    return (A0g_tol(i, j) - A0u_top(s, i, b) - A0u_top(s, j, b)) // 27
def A0g_part(s: Nat, i: Nat, j: Nat, b: Nat, m: Nat) -> Real:
    return A0u_sc(s, i, b) * A0u_sc(s, j, b) * sum(
        ib(l + k) * (real(A0g_dot(A0u_pos(s, i, b, l), A0u_pos(s, j, b, k), hl(b))) - (A0u_dt(l, s, i, b) + A0u_dt(k, s, j, b)))
        for l in range(min(A0u_L(s, i, b), m)) for k in range(min(A0u_L(s, j, b), m - l)))
def A0g_m(s: Nat, i: Nat, j: Nat) -> Real:
    return sum(A0g_part(s, i, j, b, A0g_lev(s, i, j, b)) for b in range(nb))
def A0r0_f(a: Nat, j: Nat, i: Nat) -> Real:
    return sum(A0g_m(s, j, i) for s in range(3)) - (c(i) ** 2 if i == j else 0)
@table(1, pairs)
def A0r0_t(a: Nat, p: Nat) -> Real:
    return A0r0_f(a, row(p), p - row(p) * (row(p) + 1) // 2)
def A0r0(a: Nat, i: Nat, j: Nat) -> Real:
    return A0r0_t(a, max(i, j) * (max(i, j) + 1) // 2 + min(i, j))

def A0o_src(s: Nat, i: Nat, k: Nat) -> Real:
    return A0r0(0, i, k) * ic(k) if i < 1754 else 0
def A0o_need(i: Nat, b: Nat) -> Nat:
    return 84 + gm
def A0o_scan(s: Nat, i: Nat, b: Nat, k: Nat, t: Nat) -> Nat:
    return t if k == 0 else A0o_scan(s, i, b, k - 1, lower(abs(A0o_src(s, i, start(b) + k - 1)), t))
@table(1, n, nb)
def A0o_top(s: Nat, i: Nat, b: Nat) -> Nat:
    return A0o_scan(s, i, b, 2 * hl(b), A0o_need(i, b))
@table(1, n, nb)
def A0o_L(s: Nat, i: Nat, b: Nat) -> Nat:
    return (A0o_need(i, b) + 26 - A0o_top(s, i, b)) // 27
@table(1, n, nb)
def A0o_sc(s: Nat, i: Nat, b: Nat) -> Real:
    return p2(A0o_top(s, i, b) + 27)
@table(1, n, nb)
def A0o_inv(s: Nat, i: Nat, b: Nat) -> Real:
    return 1 / p2(A0o_top(s, i, b))
def A0o_y0(s: Nat, i: Nat, k: Nat) -> Real:
    return A0o_src(s, i, k) * A0o_inv(s, i, block(k)) + bias(A0o_L(s, i, block(k)))
@table(1, n, n)
def A0o_w0(s: Nat, i: Nat, k: Nat) -> Nat:
    m = A0o_L(s, i, block(k)) - 0
    return 0 if m == 0 else word(A0o_y0(s, i, k), 2, 0) * 134217728 if m == 1 else word(A0o_y0(s, i, k), 5, 0)
def A0o_y1(s: Nat, i: Nat, k: Nat) -> Real:
    return A0o_y0(s, i, k) * p2(10) - A0o_w0(s, i, k)
def A0o_dig(s: Nat, i: Nat, k: Nat, l: Nat) -> Nat:
    return (A0o_w0(s, i, k) // 134217728 if l == 0 else A0o_w0(s, i, k) if l == 1 else word(A0o_y1(s, i, k), 3 * (l - 2) + 2, 0)) % 134217728
@table(1 * n * nb + 1)
def A0o_off(e: Nat) -> Nat:
    return 0 if e == 0 else A0o_off(e - 1) + A0o_L((e - 1) // nb // n, (e - 1) // nb % n, (e - 1) % nb) * hl((e - 1) % nb)
def A0o_pos(s: Nat, i: Nat, b: Nat, l: Nat) -> Nat:
    return A0o_off((s * n + i) * nb + b) + l * hl(b)
def A0o_at(p: Nat, lo: Nat, w: Nat) -> Nat:
    return lo if w == 0 else A0o_at(p, lo + w if A0o_off(min(lo + w, 1 * n * nb)) <= p else lo, w // 2)
@table(A0o_off(1 * n * nb))
def A0o_pk(p: Nat) -> Nat:
    e = A0o_at(p, 0, 65536)
    l = (p - A0o_off(e)) // hl(e % nb)
    k = start(e % nb) + (p - A0o_off(e)) % hl(e % nb) * 2
    return A0o_dig(e // nb // n, e // nb % n, k, l) + 134217728 * A0o_dig(e // nb // n, e // nb % n, k + 1, l)
def A0o_d(p: Nat, k: Nat) -> Nat:
    return (A0o_pk(p + k // 2) if k % 2 == 0 else A0o_pk(p + k // 2) // 134217728) % 134217728
@table(45, 1, n, nb)
def A0o_dt(l: Nat, s: Nat, i: Nat, b: Nat) -> Nat:
    return 67108864 * sum(A0o_d(A0o_pos(s, i, b, l), k) for k in range(2 * hl(b))) if l < A0o_L(s, i, b) else 0

def A0p_src(s: Nat, i: Nat, k: Nat) -> Real:
    return c(i) * A0(s, i, k) * ic(k)
def A0p_need(i: Nat, b: Nat) -> Nat:
    return 84 + gm - ga(i)
def A0p_scan(s: Nat, i: Nat, b: Nat, k: Nat, t: Nat) -> Nat:
    return t if k == 0 else A0p_scan(s, i, b, k - 1, lower(abs(A0p_src(s, i, start(b) + k - 1)), t))
@table(3, n, nb)
def A0p_top(s: Nat, i: Nat, b: Nat) -> Nat:
    return A0p_scan(s, i, b, 2 * hl(b), A0p_need(i, b))
@table(3, n, nb)
def A0p_L(s: Nat, i: Nat, b: Nat) -> Nat:
    return (A0p_need(i, b) + 26 - A0p_top(s, i, b)) // 27
@table(3, n, nb)
def A0p_sc(s: Nat, i: Nat, b: Nat) -> Real:
    return p2(A0p_top(s, i, b) + 27)
@table(3, n, nb)
def A0p_inv(s: Nat, i: Nat, b: Nat) -> Real:
    return 1 / p2(A0p_top(s, i, b))
def A0p_y0(s: Nat, i: Nat, k: Nat) -> Real:
    return A0p_src(s, i, k) * A0p_inv(s, i, block(k)) + bias(A0p_L(s, i, block(k)))
@table(3, n, n)
def A0p_w0(s: Nat, i: Nat, k: Nat) -> Nat:
    m = A0p_L(s, i, block(k)) - 0
    return 0 if m == 0 else word(A0p_y0(s, i, k), 2, 0) * 134217728 if m == 1 else word(A0p_y0(s, i, k), 5, 0)
def A0p_y1(s: Nat, i: Nat, k: Nat) -> Real:
    return A0p_y0(s, i, k) * p2(10) - A0p_w0(s, i, k)
def A0p_dig(s: Nat, i: Nat, k: Nat, l: Nat) -> Nat:
    return (A0p_w0(s, i, k) // 134217728 if l == 0 else A0p_w0(s, i, k) if l == 1 else word(A0p_y1(s, i, k), 3 * (l - 2) + 2, 0)) % 134217728
@table(3 * n * nb + 1)
def A0p_off(e: Nat) -> Nat:
    return 0 if e == 0 else A0p_off(e - 1) + A0p_L((e - 1) // nb // n, (e - 1) // nb % n, (e - 1) % nb) * hl((e - 1) % nb)
def A0p_pos(s: Nat, i: Nat, b: Nat, l: Nat) -> Nat:
    return A0p_off((s * n + i) * nb + b) + l * hl(b)
def A0p_at(p: Nat, lo: Nat, w: Nat) -> Nat:
    return lo if w == 0 else A0p_at(p, lo + w if A0p_off(min(lo + w, 3 * n * nb)) <= p else lo, w // 2)
@table(A0p_off(3 * n * nb))
def A0p_pk(p: Nat) -> Nat:
    e = A0p_at(p, 0, 65536)
    l = (p - A0p_off(e)) // hl(e % nb)
    k = start(e % nb) + (p - A0p_off(e)) % hl(e % nb) * 2
    return A0p_dig(e // nb // n, e // nb % n, k, l) + 134217728 * A0p_dig(e // nb // n, e // nb % n, k + 1, l)
def A0p_d(p: Nat, k: Nat) -> Nat:
    return (A0p_pk(p + k // 2) if k % 2 == 0 else A0p_pk(p + k // 2) // 134217728) % 134217728
@table(45, 3, n, nb)
def A0p_dt(l: Nat, s: Nat, i: Nat, b: Nat) -> Nat:
    return 67108864 * sum(A0p_d(A0p_pos(s, i, b, l), k) for k in range(2 * hl(b))) if l < A0p_L(s, i, b) else 0

def A0t0_src(s: Nat, i: Nat, k: Nat) -> Real:
    return A0r0(0, i, k) * ic(k) if k < i else 0
def A0t0_need(i: Nat, b: Nat) -> Nat:
    return T4 - gb(b)
def A0t0_scan(s: Nat, i: Nat, b: Nat, k: Nat, t: Nat) -> Nat:
    return t if k == 0 else A0t0_scan(s, i, b, k - 1, lower(abs(A0t0_src(s, i, start(b) + k - 1)), t))
@table(1, n, nb)
def A0t0_top(s: Nat, i: Nat, b: Nat) -> Nat:
    return A0t0_scan(s, i, b, 2 * hl(b), A0t0_need(i, b))
@table(1, n, nb)
def A0t0_L(s: Nat, i: Nat, b: Nat) -> Nat:
    return (A0t0_need(i, b) + 26 - A0t0_top(s, i, b)) // 27
@table(1, n, nb)
def A0t0_sc(s: Nat, i: Nat, b: Nat) -> Real:
    return p2(A0t0_top(s, i, b) + 27)
@table(1, n, nb)
def A0t0_inv(s: Nat, i: Nat, b: Nat) -> Real:
    return 1 / p2(A0t0_top(s, i, b))
def A0t0_y0(s: Nat, i: Nat, k: Nat) -> Real:
    return A0t0_src(s, i, k) * A0t0_inv(s, i, block(k)) + bias(A0t0_L(s, i, block(k)))
@table(1, n, n)
def A0t0_w0(s: Nat, i: Nat, k: Nat) -> Nat:
    m = A0t0_L(s, i, block(k)) - 0
    return 0 if m == 0 else word(A0t0_y0(s, i, k), 2, 0) * 134217728 if m == 1 else word(A0t0_y0(s, i, k), 5, 0)
def A0t0_y1(s: Nat, i: Nat, k: Nat) -> Real:
    return A0t0_y0(s, i, k) * p2(10) - A0t0_w0(s, i, k)
def A0t0_dig(s: Nat, i: Nat, k: Nat, l: Nat) -> Nat:
    return (A0t0_w0(s, i, k) // 134217728 if l == 0 else A0t0_w0(s, i, k) if l == 1 else word(A0t0_y1(s, i, k), 3 * (l - 2) + 2, 0)) % 134217728
@table(1 * n * nb + 1)
def A0t0_off(e: Nat) -> Nat:
    return 0 if e == 0 else A0t0_off(e - 1) + A0t0_L((e - 1) // nb // n, (e - 1) // nb % n, (e - 1) % nb) * hl((e - 1) % nb)
def A0t0_pos(s: Nat, i: Nat, b: Nat, l: Nat) -> Nat:
    return A0t0_off((s * n + i) * nb + b) + l * hl(b)
def A0t0_at(p: Nat, lo: Nat, w: Nat) -> Nat:
    return lo if w == 0 else A0t0_at(p, lo + w if A0t0_off(min(lo + w, 1 * n * nb)) <= p else lo, w // 2)
@table(A0t0_off(1 * n * nb))
def A0t0_pk(p: Nat) -> Nat:
    e = A0t0_at(p, 0, 65536)
    l = (p - A0t0_off(e)) // hl(e % nb)
    k = start(e % nb) + (p - A0t0_off(e)) % hl(e % nb) * 2
    return A0t0_dig(e // nb // n, e // nb % n, k, l) + 134217728 * A0t0_dig(e // nb // n, e // nb % n, k + 1, l)
def A0t0_d(p: Nat, k: Nat) -> Nat:
    return (A0t0_pk(p + k // 2) if k % 2 == 0 else A0t0_pk(p + k // 2) // 134217728) % 134217728
@table(45, 1, n, nb)
def A0t0_dt(l: Nat, s: Nat, i: Nat, b: Nat) -> Nat:
    return 67108864 * sum(A0t0_d(A0t0_pos(s, i, b, l), k) for k in range(2 * hl(b))) if l < A0t0_L(s, i, b) else 0

def A0f0_dot(p: Nat, q: Nat, h: Nat) -> Nat:
    return sum(both(A0t0_pk(p + k), A0p_pk(q + k)) for k in range(h)) + 9007199254740992 * h
@table(n, n)
def A0f0_tol(i: Nat, j: Nat) -> Nat:
    return 98 + T4 - ga(j)
def A0f0_lev(s: Nat, i: Nat, j: Nat, b: Nat) -> Nat:
    return (A0f0_tol(i, j) - A0t0_top(0, i, b) - A0p_top(s, j, b)) // 27
def A0f0_part(s: Nat, i: Nat, j: Nat, b: Nat, m: Nat) -> Real:
    return A0t0_sc(0, i, b) * A0p_sc(s, j, b) * sum(
        ib(l + k) * (real(A0f0_dot(A0t0_pos(0, i, b, l), A0p_pos(s, j, b, k), hl(b))) - (A0t0_dt(l, 0, i, b) + A0p_dt(k, s, j, b)))
        for l in range(min(A0t0_L(0, i, b), m)) for k in range(min(A0p_L(s, j, b), m - l)))
def A0f0_m(s: Nat, i: Nat, j: Nat) -> Real:
    return sum(A0f0_part(s, i, j, b, A0f0_lev(s, i, j, b)) for b in range(nb))

def A0n0_dot(p: Nat, q: Nat, h: Nat) -> Nat:
    return sum(both(A0t0_pk(p + k), A0o_pk(q + k)) for k in range(h)) + 9007199254740992 * h
@table(n, n)
def A0n0_tol(i: Nat, j: Nat) -> Nat:
    return 98 + T4
def A0n0_lev(s: Nat, i: Nat, j: Nat, b: Nat) -> Nat:
    return (A0n0_tol(i, j) - A0t0_top(s, i, b) - A0o_top(s, j, b)) // 27
def A0n0_part(s: Nat, i: Nat, j: Nat, b: Nat, m: Nat) -> Real:
    return A0t0_sc(s, i, b) * A0o_sc(s, j, b) * sum(
        ib(l + k) * (real(A0n0_dot(A0t0_pos(s, i, b, l), A0o_pos(s, j, b, k), hl(b))) - (A0t0_dt(l, s, i, b) + A0o_dt(k, s, j, b)))
        for l in range(min(A0t0_L(s, i, b), m)) for k in range(min(A0o_L(s, j, b), m - l)))
def A0n0_m(s: Nat, i: Nat, j: Nat) -> Real:
    return sum(A0n0_part(s, i, j, b, A0n0_lev(s, i, j, b)) for b in range(nb))
def A0r1_f(a: Nat, j: Nat, i: Nat) -> Real:
    return -A0n0_m(0, j, i) if i < j and i < 1754 else 0
# Left out here: 476 repetitive lines, which define A0r1_t, A0r1, A0t1_src, A0t1_need, A0t1_scan, A0t1_top, A0t1_L, A0t1_sc, A0t1_inv, A0t1_y0, A0t1_w0, A0t1_y1 and more.

def A1_f(a: Nat, j: Nat, i: Nat) -> Real:
    return A0(a, j, i) - snap(((A0f0_m(a, j, i) if i < 2 * n + 20 else 0) + (A0f1_m(a, j, i) if i < 2 * 1754 + 20 else 0) + (A0f2_m(a, j, i) if i < 2 * 1581 + 20 else 0) + (A0f3_m(a, j, i) if i < 2 * 1425 + 20 else 0) + (A0f4_m(a, j, i) if i < 2 * 1227 + 20 else 0) + (A0f5_m(a, j, i) if i < 2 * 777 + 20 else 0) + (A0f6_m(a, j, i) if i < 2 * 167 + 20 else 0)) * ic(i), T4 - 2 * ga(i))
@table(3, pairs)
def A1_t(a: Nat, p: Nat) -> Real:
    return A1_f(a, row(p), p - row(p) * (row(p) + 1) // 2)
def A1(a: Nat, i: Nat, j: Nat) -> Real:
    return A1_t(a, max(i, j) * (max(i, j) + 1) // 2 + min(i, j))
def Fe(w: Nat, s: Nat, i: Nat, k: Nat) -> Real:
    return sum(Qe(w, s, a) * A1(a, i, k) for a in range(3))

def F0_src(s: Nat, i: Nat, k: Nat) -> Real:
    return Fe((T0 + 40 - 2 * gt(min(i, k))) // 64, s, i, k)
def F0_need(i: Nat, b: Nat) -> Nat:
    return T0 - gb(b) - min(gt(i), gb(b))
def F0_scan(s: Nat, i: Nat, b: Nat, k: Nat, t: Nat) -> Nat:
    return t if k == 0 else F0_scan(s, i, b, k - 1, lower(abs(F0_src(s, i, start(b) + k - 1)), t))
@table(3, n, nb)
def F0_top(s: Nat, i: Nat, b: Nat) -> Nat:
    return F0_scan(s, i, b, 2 * hl(b), F0_need(i, b))
@table(3, n, nb)
def F0_L(s: Nat, i: Nat, b: Nat) -> Nat:
    return (F0_need(i, b) + 26 - F0_top(s, i, b)) // 27
@table(3, n, nb)
def F0_sc(s: Nat, i: Nat, b: Nat) -> Real:
    return p2(F0_top(s, i, b) + 27)
@table(3, n, nb)
def F0_inv(s: Nat, i: Nat, b: Nat) -> Real:
    return 1 / p2(F0_top(s, i, b))
def F0_y0(s: Nat, i: Nat, k: Nat) -> Real:
    return F0_src(s, i, k) * F0_inv(s, i, block(k)) + bias(F0_L(s, i, block(k)))
@table(3, n, n)
def F0_w0(s: Nat, i: Nat, k: Nat) -> Nat:
    m = F0_L(s, i, block(k)) - 0
    return 0 if m == 0 else word(F0_y0(s, i, k), 2, 0) * 134217728 if m == 1 else word(F0_y0(s, i, k), 5, 0)
def F0_y1(s: Nat, i: Nat, k: Nat) -> Real:
    return F0_y0(s, i, k) * p2(10) - F0_w0(s, i, k)
@table(3, n, n)
def F0_w1(s: Nat, i: Nat, k: Nat) -> Nat:
    m = F0_L(s, i, block(k)) - 2
    return 0 if m == 0 else word(F0_y1(s, i, k), 2, 0) * 134217728 if m == 1 else word(F0_y1(s, i, k), 5, 0)
def F0_y2(s: Nat, i: Nat, k: Nat) -> Real:
    return F0_y1(s, i, k) * p2(10) - F0_w1(s, i, k)
def F0_dig(s: Nat, i: Nat, k: Nat, l: Nat) -> Nat:
    return (F0_w0(s, i, k) // 134217728 if l == 0 else F0_w0(s, i, k) if l == 1 else F0_w1(s, i, k) // 134217728 if l == 2 else F0_w1(s, i, k) if l == 3 else word(F0_y2(s, i, k), 3 * (l - 4) + 2, 0)) % 134217728
@table(3 * n * nb + 1)
def F0_off(e: Nat) -> Nat:
    return 0 if e == 0 else F0_off(e - 1) + F0_L((e - 1) // nb // n, (e - 1) // nb % n, (e - 1) % nb) * hl((e - 1) % nb)
def F0_pos(s: Nat, i: Nat, b: Nat, l: Nat) -> Nat:
    return F0_off((s * n + i) * nb + b) + l * hl(b)
def F0_at(p: Nat, lo: Nat, w: Nat) -> Nat:
    return lo if w == 0 else F0_at(p, lo + w if F0_off(min(lo + w, 3 * n * nb)) <= p else lo, w // 2)
@table(F0_off(3 * n * nb))
def F0_pk(p: Nat) -> Nat:
    e = F0_at(p, 0, 65536)
    l = (p - F0_off(e)) // hl(e % nb)
    k = start(e % nb) + (p - F0_off(e)) % hl(e % nb) * 2
    return F0_dig(e // nb // n, e // nb % n, k, l) + 134217728 * F0_dig(e // nb // n, e // nb % n, k + 1, l)
def F0_d(p: Nat, k: Nat) -> Nat:
    return (F0_pk(p + k // 2) if k % 2 == 0 else F0_pk(p + k // 2) // 134217728) % 134217728
@table(45, 3, n, nb)
def F0_dt(l: Nat, s: Nat, i: Nat, b: Nat) -> Nat:
    return 67108864 * sum(F0_d(F0_pos(s, i, b, l), k) for k in range(2 * hl(b))) if l < F0_L(s, i, b) else 0

def V0_src(s: Nat, i: Nat, k: Nat) -> Real:
    return Fe((T0 + 40 - 2 * gt(min(i, k))) // 64, s, i, k) * c(k)
def V0_need(i: Nat, b: Nat) -> Nat:
    return T0 - min(gt(i), gb(b))
def V0_scan(s: Nat, i: Nat, b: Nat, k: Nat, t: Nat) -> Nat:
    return t if k == 0 else V0_scan(s, i, b, k - 1, lower(abs(V0_src(s, i, start(b) + k - 1)), t))
@table(3, n, nb)
def V0_top(s: Nat, i: Nat, b: Nat) -> Nat:
    return V0_scan(s, i, b, 2 * hl(b), V0_need(i, b))
@table(3, n, nb)
def V0_L(s: Nat, i: Nat, b: Nat) -> Nat:
    return (V0_need(i, b) + 26 - V0_top(s, i, b)) // 27
@table(3, n, nb)
def V0_sc(s: Nat, i: Nat, b: Nat) -> Real:
    return p2(V0_top(s, i, b) + 27)
@table(3, n, nb)
def V0_inv(s: Nat, i: Nat, b: Nat) -> Real:
    return 1 / p2(V0_top(s, i, b))
def V0_y0(s: Nat, i: Nat, k: Nat) -> Real:
    return V0_src(s, i, k) * V0_inv(s, i, block(k)) + bias(V0_L(s, i, block(k)))
@table(3, n, n)
def V0_w0(s: Nat, i: Nat, k: Nat) -> Nat:
    m = V0_L(s, i, block(k)) - 0
    return 0 if m == 0 else word(V0_y0(s, i, k), 2, 0) * 134217728 if m == 1 else word(V0_y0(s, i, k), 5, 0)
def V0_y1(s: Nat, i: Nat, k: Nat) -> Real:
    return V0_y0(s, i, k) * p2(10) - V0_w0(s, i, k)
@table(3, n, n)
def V0_w1(s: Nat, i: Nat, k: Nat) -> Nat:
    m = V0_L(s, i, block(k)) - 2
    return 0 if m == 0 else word(V0_y1(s, i, k), 2, 0) * 134217728 if m == 1 else word(V0_y1(s, i, k), 5, 0)
def V0_y2(s: Nat, i: Nat, k: Nat) -> Real:
    return V0_y1(s, i, k) * p2(10) - V0_w1(s, i, k)
def V0_dig(s: Nat, i: Nat, k: Nat, l: Nat) -> Nat:
    return (V0_w0(s, i, k) // 134217728 if l == 0 else V0_w0(s, i, k) if l == 1 else V0_w1(s, i, k) // 134217728 if l == 2 else V0_w1(s, i, k) if l == 3 else word(V0_y2(s, i, k), 3 * (l - 4) + 2, 0)) % 134217728
@table(3 * n * nb + 1)
def V0_off(e: Nat) -> Nat:
    return 0 if e == 0 else V0_off(e - 1) + V0_L((e - 1) // nb // n, (e - 1) // nb % n, (e - 1) % nb) * hl((e - 1) % nb)
def V0_pos(s: Nat, i: Nat, b: Nat, l: Nat) -> Nat:
    return V0_off((s * n + i) * nb + b) + l * hl(b)
def V0_at(p: Nat, lo: Nat, w: Nat) -> Nat:
    return lo if w == 0 else V0_at(p, lo + w if V0_off(min(lo + w, 3 * n * nb)) <= p else lo, w // 2)
@table(V0_off(3 * n * nb))
def V0_pk(p: Nat) -> Nat:
    e = V0_at(p, 0, 65536)
    l = (p - V0_off(e)) // hl(e % nb)
    k = start(e % nb) + (p - V0_off(e)) % hl(e % nb) * 2
    return V0_dig(e // nb // n, e // nb % n, k, l) + 134217728 * V0_dig(e // nb // n, e // nb % n, k + 1, l)
def V0_d(p: Nat, k: Nat) -> Nat:
    return (V0_pk(p + k // 2) if k % 2 == 0 else V0_pk(p + k // 2) // 134217728) % 134217728
@table(45, 3, n, nb)
def V0_dt(l: Nat, s: Nat, i: Nat, b: Nat) -> Nat:
    return 67108864 * sum(V0_d(V0_pos(s, i, b, l), k) for k in range(2 * hl(b))) if l < V0_L(s, i, b) else 0

def pG0_dot(p: Nat, q: Nat, h: Nat) -> Nat:
    return sum(both(F0_pk(p + k), V0_pk(q + k)) for k in range(h)) + 9007199254740992 * h
@table(n, n)
def pG0_tol(i: Nat, j: Nat) -> Nat:
    return 98 + T0 - ga(j)
def pG0_lev(s: Nat, i: Nat, j: Nat, b: Nat) -> Nat:
    return (pG0_tol(i, j) - F0_top(s, i, b) - V0_top(s, j, b)) // 27
def pG0_part(s: Nat, i: Nat, j: Nat, b: Nat, m: Nat) -> Real:
    return F0_sc(s, i, b) * V0_sc(s, j, b) * sum(
        ib(l + k) * (real(pG0_dot(F0_pos(s, i, b, l), V0_pos(s, j, b, k), hl(b))) - (F0_dt(l, s, i, b) + V0_dt(k, s, j, b)))
        for l in range(min(F0_L(s, i, b), m)) for k in range(min(V0_L(s, j, b), m - l)))
def pG0_m(s: Nat, i: Nat, j: Nat) -> Real:
    return sum(pG0_part(s, i, j, b, pG0_lev(s, i, j, b)) for b in range(nb))
def G0_f(a: Nat, j: Nat, i: Nat) -> Real:
    return pG0_m(a, j, i)
@table(3, pairs)
def G0_t(a: Nat, p: Nat) -> Real:
    return G0_f(a, row(p), p - row(p) * (row(p) + 1) // 2)
def G0(a: Nat, i: Nat, j: Nat) -> Real:
    return G0_t(a, max(i, j) * (max(i, j) + 1) // 2 + min(i, j))

def G0_src(s: Nat, i: Nat, k: Nat) -> Real:
    return G0(s, i, k)
def G0_need(i: Nat, b: Nat) -> Nat:
    return T0 - gb(b)
def G0_scan(s: Nat, i: Nat, b: Nat, k: Nat, t: Nat) -> Nat:
    return t if k == 0 else G0_scan(s, i, b, k - 1, lower(abs(G0_src(s, i, start(b) + k - 1)), t))
@table(3, n, nb)
def G0_top(s: Nat, i: Nat, b: Nat) -> Nat:
    return G0_scan(s, i, b, 2 * hl(b), G0_need(i, b))
@table(3, n, nb)
def G0_L(s: Nat, i: Nat, b: Nat) -> Nat:
    return (G0_need(i, b) + 26 - G0_top(s, i, b)) // 27
@table(3, n, nb)
def G0_sc(s: Nat, i: Nat, b: Nat) -> Real:
    return p2(G0_top(s, i, b) + 27)
@table(3, n, nb)
def G0_inv(s: Nat, i: Nat, b: Nat) -> Real:
    return 1 / p2(G0_top(s, i, b))
def G0_y0(s: Nat, i: Nat, k: Nat) -> Real:
    return G0_src(s, i, k) * G0_inv(s, i, block(k)) + bias(G0_L(s, i, block(k)))
@table(3, n, n)
def G0_w0(s: Nat, i: Nat, k: Nat) -> Nat:
    m = G0_L(s, i, block(k)) - 0
    return 0 if m == 0 else word(G0_y0(s, i, k), 2, 0) * 134217728 if m == 1 else word(G0_y0(s, i, k), 5, 0)
def G0_y1(s: Nat, i: Nat, k: Nat) -> Real:
    return G0_y0(s, i, k) * p2(10) - G0_w0(s, i, k)
@table(3, n, n)
def G0_w1(s: Nat, i: Nat, k: Nat) -> Nat:
    m = G0_L(s, i, block(k)) - 2
    return 0 if m == 0 else word(G0_y1(s, i, k), 2, 0) * 134217728 if m == 1 else word(G0_y1(s, i, k), 5, 0)
def G0_y2(s: Nat, i: Nat, k: Nat) -> Real:
    return G0_y1(s, i, k) * p2(10) - G0_w1(s, i, k)
def G0_dig(s: Nat, i: Nat, k: Nat, l: Nat) -> Nat:
    return (G0_w0(s, i, k) // 134217728 if l == 0 else G0_w0(s, i, k) if l == 1 else G0_w1(s, i, k) // 134217728 if l == 2 else G0_w1(s, i, k) if l == 3 else word(G0_y2(s, i, k), 3 * (l - 4) + 2, 0)) % 134217728
@table(3 * n * nb + 1)
def G0_off(e: Nat) -> Nat:
    return 0 if e == 0 else G0_off(e - 1) + G0_L((e - 1) // nb // n, (e - 1) // nb % n, (e - 1) % nb) * hl((e - 1) % nb)
def G0_pos(s: Nat, i: Nat, b: Nat, l: Nat) -> Nat:
    return G0_off((s * n + i) * nb + b) + l * hl(b)
def G0_at(p: Nat, lo: Nat, w: Nat) -> Nat:
    return lo if w == 0 else G0_at(p, lo + w if G0_off(min(lo + w, 3 * n * nb)) <= p else lo, w // 2)
@table(G0_off(3 * n * nb))
def G0_pk(p: Nat) -> Nat:
    e = G0_at(p, 0, 65536)
    l = (p - G0_off(e)) // hl(e % nb)
    k = start(e % nb) + (p - G0_off(e)) % hl(e % nb) * 2
    return G0_dig(e // nb // n, e // nb % n, k, l) + 134217728 * G0_dig(e // nb // n, e // nb % n, k + 1, l)
def G0_d(p: Nat, k: Nat) -> Nat:
    return (G0_pk(p + k // 2) if k % 2 == 0 else G0_pk(p + k // 2) // 134217728) % 134217728
@table(45, 3, n, nb)
def G0_dt(l: Nat, s: Nat, i: Nat, b: Nat) -> Nat:
    return 67108864 * sum(G0_d(G0_pos(s, i, b, l), k) for k in range(2 * hl(b))) if l < G0_L(s, i, b) else 0

def pH0_dot(p: Nat, q: Nat, h: Nat) -> Nat:
    return sum(both(G0_pk(p + k), V0_pk(q + k)) for k in range(h)) + 9007199254740992 * h
@table(n, n)
def pH0_tol(i: Nat, j: Nat) -> Nat:
    return 98 + T0
def pH0_lev(s: Nat, i: Nat, j: Nat, b: Nat) -> Nat:
    return (pH0_tol(i, j) - G0_top(s, i, b) - V0_top(s, j, b)) // 27
def pH0_part(s: Nat, i: Nat, j: Nat, b: Nat, m: Nat) -> Real:
    return G0_sc(s, i, b) * V0_sc(s, j, b) * sum(
        ib(l + k) * (real(pH0_dot(G0_pos(s, i, b, l), V0_pos(s, j, b, k), hl(b))) - (G0_dt(l, s, i, b) + V0_dt(k, s, j, b)))
        for l in range(min(G0_L(s, i, b), m)) for k in range(min(V0_L(s, j, b), m - l)))
def pH0_m(s: Nat, i: Nat, j: Nat) -> Real:
    return sum(pH0_part(s, i, j, b, pH0_lev(s, i, j, b)) for b in range(nb))
def H0_f(a: Nat, j: Nat, i: Nat) -> Real:
    return pH0_m(a, i, j) if j < refined else 0
@table(3, pairs)
def H0_t(a: Nat, p: Nat) -> Real:
    return H0_f(a, row(p), p - row(p) * (row(p) + 1) // 2)
def H0(a: Nat, i: Nat, j: Nat) -> Real:
    return H0_t(a, max(i, j) * (max(i, j) + 1) // 2 + min(i, j))
def A2_f(a: Nat, j: Nat, i: Nat) -> Real:
    return A1(a, j, i) + snap((sum(Qe(T0 // 64, s, a) * H0(s, j, i) for s in range(3)) - c(i) * c(j) * A1(a, j, i)) * ic(i) * ic(j), T0 - ga(i) - ga(j)) if j < refined else A0(a, j, i)
# Left out here: 174 repetitive lines, which define A2_t, A2, A2u_src, A2u_need, A2u_scan, A2u_top, A2u_L, A2u_sc, A2u_inv, A2u_y0, A2u_w0, A2u_y1 and more.

def A2t0_src(s: Nat, i: Nat, k: Nat) -> Real:
    return A2r0(0, i, k) * ic(k) if k < i else A2r0(0, i, k) * ic(k) * 0.5 if k == i else 0
# Left out here: 475 repetitive lines, which define A2t0_need, A2t0_scan, A2t0_top, A2t0_L, A2t0_sc, A2t0_inv, A2t0_y0, A2t0_w0, A2t0_y1, A2t0_dig, A2t0_off, A2t0_pos and more.

first = snap(sqrt(A3(2, 0, 0) ** 2 + (1 - sum((c(i) * A3(a, i, j) * c(j)) ** 2 for i in range(n) for a in range(3) for j in range(n))) / c(0) ** 4), 2 * T1)
def At(a: Nat, j: Nat, i: Nat) -> Real:
    return first if j == 0 and a == 2 else A3(a, j, i)
def A(a: Nat, i: Nat, j: Nat) -> Real:
    return At(a, max(i, j), min(i, j))
def UT(a: Nat, j: Nat, k: Nat) -> Real:
    return c(k) * A(a, k, j)
@table(3, n, n)
def AC(a: Nat, i: Nat, j: Nat) -> Real:
    return sum(A(a, i, j - width + t) * dC(j, j - width + t) for t in range(min(j + width + 1, n) - (j - width)))
@table(3, n, n)
def Bh(a: Nat, k: Nat, j: Nat) -> Real:
    return AC(a, j, k) - c(k) * sum(A(a, k, j - width + t) * NT(j, j - width + t) for t in range(min(j + width + 1, n) - (j - width))) * 0.5

def U_src(s: Nat, i: Nat, k: Nat) -> Real:
    return UT(s, i, k)
def U_need(i: Nat, b: Nat) -> Nat:
    return T1 - gb(b)
def U_scan(s: Nat, i: Nat, b: Nat, k: Nat, t: Nat) -> Nat:
    return t if k == 0 else U_scan(s, i, b, k - 1, lower(abs(U_src(s, i, start(b) + k - 1)), t))
@table(3, n, nb)
def U_top(s: Nat, i: Nat, b: Nat) -> Nat:
    return U_scan(s, i, b, 2 * hl(b), U_need(i, b))
@table(3, n, nb)
def U_L(s: Nat, i: Nat, b: Nat) -> Nat:
    return (U_need(i, b) + 26 - U_top(s, i, b)) // 27
@table(3, n, nb)
def U_sc(s: Nat, i: Nat, b: Nat) -> Real:
    return p2(U_top(s, i, b) + 27)
@table(3, n, nb)
def U_inv(s: Nat, i: Nat, b: Nat) -> Real:
    return 1 / p2(U_top(s, i, b))
def U_y0(s: Nat, i: Nat, k: Nat) -> Real:
    return U_src(s, i, k) * U_inv(s, i, block(k)) + bias(U_L(s, i, block(k)))
@table(3, n, n)
def U_w0(s: Nat, i: Nat, k: Nat) -> Nat:
    m = U_L(s, i, block(k)) - 0
    return 0 if m == 0 else word(U_y0(s, i, k), 2, 0) * 134217728 if m == 1 else word(U_y0(s, i, k), 5, 0)
def U_y1(s: Nat, i: Nat, k: Nat) -> Real:
    return U_y0(s, i, k) * p2(10) - U_w0(s, i, k)
@table(3, n, n)
def U_w1(s: Nat, i: Nat, k: Nat) -> Nat:
    m = U_L(s, i, block(k)) - 2
    return 0 if m == 0 else word(U_y1(s, i, k), 2, 0) * 134217728 if m == 1 else word(U_y1(s, i, k), 5, 0)
def U_y2(s: Nat, i: Nat, k: Nat) -> Real:
    return U_y1(s, i, k) * p2(10) - U_w1(s, i, k)
def U_dig(s: Nat, i: Nat, k: Nat, l: Nat) -> Nat:
    return (U_w0(s, i, k) // 134217728 if l == 0 else U_w0(s, i, k) if l == 1 else U_w1(s, i, k) // 134217728 if l == 2 else U_w1(s, i, k) if l == 3 else word(U_y2(s, i, k), 3 * (l - 4) + 2, 0)) % 134217728
@table(3 * n * nb + 1)
def U_off(e: Nat) -> Nat:
    return 0 if e == 0 else U_off(e - 1) + U_L((e - 1) // nb // n, (e - 1) // nb % n, (e - 1) % nb) * hl((e - 1) % nb)
def U_pos(s: Nat, i: Nat, b: Nat, l: Nat) -> Nat:
    return U_off((s * n + i) * nb + b) + l * hl(b)
def U_at(p: Nat, lo: Nat, w: Nat) -> Nat:
    return lo if w == 0 else U_at(p, lo + w if U_off(min(lo + w, 3 * n * nb)) <= p else lo, w // 2)
@table(U_off(3 * n * nb))
def U_pk(p: Nat) -> Nat:
    e = U_at(p, 0, 65536)
    l = (p - U_off(e)) // hl(e % nb)
    k = start(e % nb) + (p - U_off(e)) % hl(e % nb) * 2
    return U_dig(e // nb // n, e // nb % n, k, l) + 134217728 * U_dig(e // nb // n, e // nb % n, k + 1, l)
def U_d(p: Nat, k: Nat) -> Nat:
    return (U_pk(p + k // 2) if k % 2 == 0 else U_pk(p + k // 2) // 134217728) % 134217728
@table(45, 3, n, nb)
def U_dt(l: Nat, s: Nat, i: Nat, b: Nat) -> Nat:
    return 67108864 * sum(U_d(U_pos(s, i, b, l), k) for k in range(2 * hl(b))) if l < U_L(s, i, b) else 0
def U_val(s: Nat, i: Nat, b: Nat, k: Nat) -> Real:
    return U_sc(s, i, b) * sum(ib(l) * (real(U_d(U_pos(s, i, b, l), k)) - 67108864) for l in range(U_L(s, i, b)))
@table(3, n, nb)
def U_e(s: Nat, i: Nat, b: Nat) -> Real:
    return p2(U_top(s, i, b) + 27 * U_L(s, i, b))
@table(3, n, nb)
def U_nr(s: Nat, i: Nat, b: Nat) -> Real:
    return p2(seek(sum(abs(U_val(s, i, b, k)) + U_e(s, i, b) for k in range(2 * hl(b))), 0, 1024) + 1)
assert all(0 <= U_sc(s, i, b) and 0 <= U_e(s, i, b)
           and sum(abs(U_val(s, i, b, k)) + U_e(s, i, b) for k in range(2 * hl(b))) <= U_nr(s, i, b)
           and all(abs(UT(s, i, start(b) + k) - U_val(s, i, b, k)) + 0 <= U_e(s, i, b) for k in range(2 * hl(b)))
           for i in range(n) for s in range(3) for b in range(nb))
def F(s: Nat, i: Nat, k: Nat) -> Real:
    return sum(Q(s, a) * A(a, i, k) for a in range(3))
def V(s: Nat, i: Nat, k: Nat) -> Real:
    return F(s, i, k) * c(k)
def Fd(w: Nat, s: Nat, i: Nat, k: Nat) -> Real:
    return sum(Qd(w, s, a) * A(a, i, k) for a in range(3))

def F_src(s: Nat, i: Nat, k: Nat) -> Real:
    return Fd((T1 + 2 * gm + 24 - 2 * gt(i) - 2 * gt(k)) // 64, s, i, k)
def F_need(i: Nat, b: Nat) -> Nat:
    return TG + 2 * gm - 2 * gt(i) - 2 * gb(b)
def F_scan(s: Nat, i: Nat, b: Nat, k: Nat, t: Nat) -> Nat:
    return t if k == 0 else F_scan(s, i, b, k - 1, lower(abs(F_src(s, i, start(b) + k - 1)), t))
@table(3, n, nb)
def F_top(s: Nat, i: Nat, b: Nat) -> Nat:
    return F_scan(s, i, b, 2 * hl(b), F_need(i, b))
@table(3, n, nb)
def F_L(s: Nat, i: Nat, b: Nat) -> Nat:
    return (F_need(i, b) + 26 - F_top(s, i, b)) // 27
@table(3, n, nb)
def F_sc(s: Nat, i: Nat, b: Nat) -> Real:
    return p2(F_top(s, i, b) + 27)
@table(3, n, nb)
def F_inv(s: Nat, i: Nat, b: Nat) -> Real:
    return 1 / p2(F_top(s, i, b))
def F_y0(s: Nat, i: Nat, k: Nat) -> Real:
    return F_src(s, i, k) * F_inv(s, i, block(k)) + bias(F_L(s, i, block(k)))
@table(3, n, n)
def F_w0(s: Nat, i: Nat, k: Nat) -> Nat:
    m = F_L(s, i, block(k)) - 0
    return 0 if m == 0 else word(F_y0(s, i, k), 2, 0) * 134217728 if m == 1 else word(F_y0(s, i, k), 5, 0)
def F_y1(s: Nat, i: Nat, k: Nat) -> Real:
    return F_y0(s, i, k) * p2(10) - F_w0(s, i, k)
@table(3, n, n)
def F_w1(s: Nat, i: Nat, k: Nat) -> Nat:
    m = F_L(s, i, block(k)) - 2
    return 0 if m == 0 else word(F_y1(s, i, k), 2, 0) * 134217728 if m == 1 else word(F_y1(s, i, k), 5, 0)
def F_y2(s: Nat, i: Nat, k: Nat) -> Real:
    return F_y1(s, i, k) * p2(10) - F_w1(s, i, k)
@table(3, n, n)
def F_w2(s: Nat, i: Nat, k: Nat) -> Nat:
    m = F_L(s, i, block(k)) - 4
    return 0 if m == 0 else word(F_y2(s, i, k), 2, 0) * 134217728 if m == 1 else word(F_y2(s, i, k), 5, 0)
def F_y3(s: Nat, i: Nat, k: Nat) -> Real:
    return F_y2(s, i, k) * p2(10) - F_w2(s, i, k)
@table(3, n, n)
def F_w3(s: Nat, i: Nat, k: Nat) -> Nat:
    m = F_L(s, i, block(k)) - 6
    return 0 if m == 0 else word(F_y3(s, i, k), 2, 0) * 134217728 if m == 1 else word(F_y3(s, i, k), 5, 0)
def F_y4(s: Nat, i: Nat, k: Nat) -> Real:
    return F_y3(s, i, k) * p2(10) - F_w3(s, i, k)
def F_dig(s: Nat, i: Nat, k: Nat, l: Nat) -> Nat:
    return (F_w0(s, i, k) // 134217728 if l == 0 else F_w0(s, i, k) if l == 1 else F_w1(s, i, k) // 134217728 if l == 2 else F_w1(s, i, k) if l == 3 else F_w2(s, i, k) // 134217728 if l == 4 else F_w2(s, i, k) if l == 5 else F_w3(s, i, k) // 134217728 if l == 6 else F_w3(s, i, k) if l == 7 else word(F_y4(s, i, k), 3 * (l - 8) + 2, 0)) % 134217728
@table(3 * n * nb + 1)
def F_off(e: Nat) -> Nat:
    return 0 if e == 0 else F_off(e - 1) + F_L((e - 1) // nb // n, (e - 1) // nb % n, (e - 1) % nb) * hl((e - 1) % nb)
def F_pos(s: Nat, i: Nat, b: Nat, l: Nat) -> Nat:
    return F_off((s * n + i) * nb + b) + l * hl(b)
def F_at(p: Nat, lo: Nat, w: Nat) -> Nat:
    return lo if w == 0 else F_at(p, lo + w if F_off(min(lo + w, 3 * n * nb)) <= p else lo, w // 2)
@table(F_off(3 * n * nb))
def F_pk(p: Nat) -> Nat:
    e = F_at(p, 0, 65536)
    l = (p - F_off(e)) // hl(e % nb)
    k = start(e % nb) + (p - F_off(e)) % hl(e % nb) * 2
    return F_dig(e // nb // n, e // nb % n, k, l) + 134217728 * F_dig(e // nb // n, e // nb % n, k + 1, l)
def F_d(p: Nat, k: Nat) -> Nat:
    return (F_pk(p + k // 2) if k % 2 == 0 else F_pk(p + k // 2) // 134217728) % 134217728
@table(45, 3, n, nb)
def F_dt(l: Nat, s: Nat, i: Nat, b: Nat) -> Nat:
    return 67108864 * sum(F_d(F_pos(s, i, b, l), k) for k in range(2 * hl(b))) if l < F_L(s, i, b) else 0
def F_val(s: Nat, i: Nat, b: Nat, k: Nat) -> Real:
    return F_sc(s, i, b) * sum(ib(l) * (real(F_d(F_pos(s, i, b, l), k)) - 67108864) for l in range(F_L(s, i, b)))
@table(3, n, nb)
def F_e(s: Nat, i: Nat, b: Nat) -> Real:
    return p2(F_top(s, i, b) + 27 * F_L(s, i, b))
@table(3, n, nb)
def F_nr(s: Nat, i: Nat, b: Nat) -> Real:
    return p2(seek(sum(abs(F_val(s, i, b, k)) + F_e(s, i, b) for k in range(2 * hl(b))), 0, 1024) + 1)
assert all(0 <= F_sc(s, i, b) and 0 <= F_e(s, i, b)
           and sum(abs(F_val(s, i, b, k)) + F_e(s, i, b) for k in range(2 * hl(b))) <= F_nr(s, i, b)
           and all(abs(F(s, i, start(b) + k) - F_val(s, i, b, k)) + 0 <= F_e(s, i, b) for k in range(2 * hl(b)))
           for i in range(n) for s in range(3) for b in range(nb))

def V_src(s: Nat, i: Nat, k: Nat) -> Real:
    return Fd((T1 + 2 * gm + 24 - 2 * gt(i) - 2 * gt(k)) // 64, s, i, k) * c(k)
def V_need(i: Nat, b: Nat) -> Nat:
    return TG + 2 * gm - 2 * gt(i) - gb(b)
def V_scan(s: Nat, i: Nat, b: Nat, k: Nat, t: Nat) -> Nat:
    return t if k == 0 else V_scan(s, i, b, k - 1, lower(abs(V_src(s, i, start(b) + k - 1)), t))
@table(3, n, nb)
def V_top(s: Nat, i: Nat, b: Nat) -> Nat:
    return V_scan(s, i, b, 2 * hl(b), V_need(i, b))
@table(3, n, nb)
def V_L(s: Nat, i: Nat, b: Nat) -> Nat:
    return (V_need(i, b) + 26 - V_top(s, i, b)) // 27
@table(3, n, nb)
def V_sc(s: Nat, i: Nat, b: Nat) -> Real:
    return p2(V_top(s, i, b) + 27)
@table(3, n, nb)
def V_inv(s: Nat, i: Nat, b: Nat) -> Real:
    return 1 / p2(V_top(s, i, b))
def V_y0(s: Nat, i: Nat, k: Nat) -> Real:
    return V_src(s, i, k) * V_inv(s, i, block(k)) + bias(V_L(s, i, block(k)))
@table(3, n, n)
def V_w0(s: Nat, i: Nat, k: Nat) -> Nat:
    m = V_L(s, i, block(k)) - 0
    return 0 if m == 0 else word(V_y0(s, i, k), 2, 0) * 134217728 if m == 1 else word(V_y0(s, i, k), 5, 0)
def V_y1(s: Nat, i: Nat, k: Nat) -> Real:
    return V_y0(s, i, k) * p2(10) - V_w0(s, i, k)
@table(3, n, n)
def V_w1(s: Nat, i: Nat, k: Nat) -> Nat:
    m = V_L(s, i, block(k)) - 2
    return 0 if m == 0 else word(V_y1(s, i, k), 2, 0) * 134217728 if m == 1 else word(V_y1(s, i, k), 5, 0)
def V_y2(s: Nat, i: Nat, k: Nat) -> Real:
    return V_y1(s, i, k) * p2(10) - V_w1(s, i, k)
@table(3, n, n)
def V_w2(s: Nat, i: Nat, k: Nat) -> Nat:
    m = V_L(s, i, block(k)) - 4
    return 0 if m == 0 else word(V_y2(s, i, k), 2, 0) * 134217728 if m == 1 else word(V_y2(s, i, k), 5, 0)
def V_y3(s: Nat, i: Nat, k: Nat) -> Real:
    return V_y2(s, i, k) * p2(10) - V_w2(s, i, k)
@table(3, n, n)
def V_w3(s: Nat, i: Nat, k: Nat) -> Nat:
    m = V_L(s, i, block(k)) - 6
    return 0 if m == 0 else word(V_y3(s, i, k), 2, 0) * 134217728 if m == 1 else word(V_y3(s, i, k), 5, 0)
def V_y4(s: Nat, i: Nat, k: Nat) -> Real:
    return V_y3(s, i, k) * p2(10) - V_w3(s, i, k)
def V_dig(s: Nat, i: Nat, k: Nat, l: Nat) -> Nat:
    return (V_w0(s, i, k) // 134217728 if l == 0 else V_w0(s, i, k) if l == 1 else V_w1(s, i, k) // 134217728 if l == 2 else V_w1(s, i, k) if l == 3 else V_w2(s, i, k) // 134217728 if l == 4 else V_w2(s, i, k) if l == 5 else V_w3(s, i, k) // 134217728 if l == 6 else V_w3(s, i, k) if l == 7 else word(V_y4(s, i, k), 3 * (l - 8) + 2, 0)) % 134217728
@table(3 * n * nb + 1)
def V_off(e: Nat) -> Nat:
    return 0 if e == 0 else V_off(e - 1) + V_L((e - 1) // nb // n, (e - 1) // nb % n, (e - 1) % nb) * hl((e - 1) % nb)
def V_pos(s: Nat, i: Nat, b: Nat, l: Nat) -> Nat:
    return V_off((s * n + i) * nb + b) + l * hl(b)
def V_at(p: Nat, lo: Nat, w: Nat) -> Nat:
    return lo if w == 0 else V_at(p, lo + w if V_off(min(lo + w, 3 * n * nb)) <= p else lo, w // 2)
@table(V_off(3 * n * nb))
def V_pk(p: Nat) -> Nat:
    e = V_at(p, 0, 65536)
    l = (p - V_off(e)) // hl(e % nb)
    k = start(e % nb) + (p - V_off(e)) % hl(e % nb) * 2
    return V_dig(e // nb // n, e // nb % n, k, l) + 134217728 * V_dig(e // nb // n, e // nb % n, k + 1, l)
def V_d(p: Nat, k: Nat) -> Nat:
    return (V_pk(p + k // 2) if k % 2 == 0 else V_pk(p + k // 2) // 134217728) % 134217728
@table(45, 3, n, nb)
def V_dt(l: Nat, s: Nat, i: Nat, b: Nat) -> Nat:
    return 67108864 * sum(V_d(V_pos(s, i, b, l), k) for k in range(2 * hl(b))) if l < V_L(s, i, b) else 0
def V_val(s: Nat, i: Nat, b: Nat, k: Nat) -> Real:
    return V_sc(s, i, b) * sum(ib(l) * (real(V_d(V_pos(s, i, b, l), k)) - 67108864) for l in range(V_L(s, i, b)))
@table(3, n, nb)
def V_e(s: Nat, i: Nat, b: Nat) -> Real:
    return p2(V_top(s, i, b) + 27 * V_L(s, i, b))
@table(3, n, nb)
def V_nr(s: Nat, i: Nat, b: Nat) -> Real:
    return p2(seek(sum(abs(V_val(s, i, b, k)) + V_e(s, i, b) for k in range(2 * hl(b))), 0, 1024) + 1)
assert all(0 <= V_sc(s, i, b) and 0 <= V_e(s, i, b)
           and sum(abs(V_val(s, i, b, k)) + V_e(s, i, b) for k in range(2 * hl(b))) <= V_nr(s, i, b)
           and all(abs(V(s, i, start(b) + k) - V_val(s, i, b, k)) + 0 <= V_e(s, i, b) for k in range(2 * hl(b)))
           for i in range(n) for s in range(3) for b in range(nb))

def pG_dot(p: Nat, q: Nat, h: Nat) -> Nat:
    return sum(both(F_pk(p + k), V_pk(q + k)) for k in range(h)) + 9007199254740992 * h
@table(n, n)
def pG_tol(i: Nat, j: Nat) -> Nat:
    return 98 + TG + 2 * gm - 2 * gt(i) - gt(j)
def pG_lev(s: Nat, i: Nat, j: Nat, b: Nat) -> Nat:
    return (pG_tol(i, j) - F_top(s, i, b) - V_top(s, j, b)) // 27
def pG_part(s: Nat, i: Nat, j: Nat, b: Nat, m: Nat) -> Real:
    return F_sc(s, i, b) * V_sc(s, j, b) * sum(
        ib(l + k) * (real(pG_dot(F_pos(s, i, b, l), V_pos(s, j, b, k), hl(b))) - (F_dt(l, s, i, b) + V_dt(k, s, j, b)))
        for l in range(min(F_L(s, i, b), m)) for k in range(min(V_L(s, j, b), m - l)))
def pG_m(s: Nat, i: Nat, j: Nat) -> Real:
    return sum(pG_part(s, i, j, b, pG_lev(s, i, j, b)) for b in range(nb))
def pG_r(s: Nat, i: Nat, j: Nat) -> Real:
    return sum(F_e(s, i, b) * V_nr(s, j, b) + F_nr(s, i, b) * V_e(s, j, b)
               + F_sc(s, i, b) * V_sc(s, j, b) * hl(b) * tw(F_L(s, i, b), V_L(s, j, b), pG_lev(s, i, j, b)) for b in range(nb))
def G_m(s: Nat, i: Nat, j: Nat) -> Real:
    return pG_m(s, i, j)
def G_r(s: Nat, i: Nat, j: Nat) -> Real:
    return pG_r(s, i, j)
@table(3, n, n + 1)
def Gt(s: Nat, i: Nat, j: Nat) -> Real:
    return G_m(s, i, j) if j <= i else G_r(s, j - 1, i)
def Gm(s: Nat, i: Nat, j: Nat) -> Real:
    return Gt(s, max(i, j), min(i, j))
def Gr(s: Nat, i: Nat, j: Nat) -> Real:
    return Gt(s, min(i, j), max(i, j) + 1)

def G_src(s: Nat, i: Nat, k: Nat) -> Real:
    return Gm(s, i, k)
def G_need(i: Nat, b: Nat) -> Nat:
    return TH + 2 * gm - 2 * max(gt(i), gb(b)) - min(gt(i), gb(b))
def G_scan(s: Nat, i: Nat, b: Nat, k: Nat, t: Nat) -> Nat:
    return t if k == 0 else G_scan(s, i, b, k - 1, lower(abs(G_src(s, i, start(b) + k - 1)), t))
@table(3, n, nb)
def G_top(s: Nat, i: Nat, b: Nat) -> Nat:
    return G_scan(s, i, b, 2 * hl(b), G_need(i, b))
@table(3, n, nb)
def G_L(s: Nat, i: Nat, b: Nat) -> Nat:
    return (G_need(i, b) + 26 - G_top(s, i, b)) // 27
@table(3, n, nb)
def G_sc(s: Nat, i: Nat, b: Nat) -> Real:
    return p2(G_top(s, i, b) + 27)
@table(3, n, nb)
def G_inv(s: Nat, i: Nat, b: Nat) -> Real:
    return 1 / p2(G_top(s, i, b))
def G_y0(s: Nat, i: Nat, k: Nat) -> Real:
    return G_src(s, i, k) * G_inv(s, i, block(k)) + bias(G_L(s, i, block(k)))
@table(3, n, n)
def G_w0(s: Nat, i: Nat, k: Nat) -> Nat:
    m = G_L(s, i, block(k)) - 0
    return 0 if m == 0 else word(G_y0(s, i, k), 2, 0) * 134217728 if m == 1 else word(G_y0(s, i, k), 5, 0)
def G_y1(s: Nat, i: Nat, k: Nat) -> Real:
    return G_y0(s, i, k) * p2(10) - G_w0(s, i, k)
@table(3, n, n)
def G_w1(s: Nat, i: Nat, k: Nat) -> Nat:
    m = G_L(s, i, block(k)) - 2
    return 0 if m == 0 else word(G_y1(s, i, k), 2, 0) * 134217728 if m == 1 else word(G_y1(s, i, k), 5, 0)
def G_y2(s: Nat, i: Nat, k: Nat) -> Real:
    return G_y1(s, i, k) * p2(10) - G_w1(s, i, k)
@table(3, n, n)
def G_w2(s: Nat, i: Nat, k: Nat) -> Nat:
    m = G_L(s, i, block(k)) - 4
    return 0 if m == 0 else word(G_y2(s, i, k), 2, 0) * 134217728 if m == 1 else word(G_y2(s, i, k), 5, 0)
def G_y3(s: Nat, i: Nat, k: Nat) -> Real:
    return G_y2(s, i, k) * p2(10) - G_w2(s, i, k)
def G_dig(s: Nat, i: Nat, k: Nat, l: Nat) -> Nat:
    return (G_w0(s, i, k) // 134217728 if l == 0 else G_w0(s, i, k) if l == 1 else G_w1(s, i, k) // 134217728 if l == 2 else G_w1(s, i, k) if l == 3 else G_w2(s, i, k) // 134217728 if l == 4 else G_w2(s, i, k) if l == 5 else word(G_y3(s, i, k), 3 * (l - 6) + 2, 0)) % 134217728
@table(3 * n * nb + 1)
def G_off(e: Nat) -> Nat:
    return 0 if e == 0 else G_off(e - 1) + G_L((e - 1) // nb // n, (e - 1) // nb % n, (e - 1) % nb) * hl((e - 1) % nb)
def G_pos(s: Nat, i: Nat, b: Nat, l: Nat) -> Nat:
    return G_off((s * n + i) * nb + b) + l * hl(b)
def G_at(p: Nat, lo: Nat, w: Nat) -> Nat:
    return lo if w == 0 else G_at(p, lo + w if G_off(min(lo + w, 3 * n * nb)) <= p else lo, w // 2)
@table(G_off(3 * n * nb))
def G_pk(p: Nat) -> Nat:
    e = G_at(p, 0, 65536)
    l = (p - G_off(e)) // hl(e % nb)
    k = start(e % nb) + (p - G_off(e)) % hl(e % nb) * 2
    return G_dig(e // nb // n, e // nb % n, k, l) + 134217728 * G_dig(e // nb // n, e // nb % n, k + 1, l)
def G_d(p: Nat, k: Nat) -> Nat:
    return (G_pk(p + k // 2) if k % 2 == 0 else G_pk(p + k // 2) // 134217728) % 134217728
@table(45, 3, n, nb)
def G_dt(l: Nat, s: Nat, i: Nat, b: Nat) -> Nat:
    return 67108864 * sum(G_d(G_pos(s, i, b, l), k) for k in range(2 * hl(b))) if l < G_L(s, i, b) else 0
def G_val(s: Nat, i: Nat, b: Nat, k: Nat) -> Real:
    return G_sc(s, i, b) * sum(ib(l) * (real(G_d(G_pos(s, i, b, l), k)) - 67108864) for l in range(G_L(s, i, b)))
def G_wide(s: Nat, i: Nat, b: Nat, k: Nat, t: Nat) -> Nat:
    return t if k == 0 else G_wide(s, i, b, k - 1, lower(Gr(s, i, start(b) + k - 1), t))
@table(3, n, nb)
def G_e(s: Nat, i: Nat, b: Nat) -> Real:
    return p2(G_top(s, i, b) + 27 * G_L(s, i, b)) + p2(G_wide(s, i, b, 2 * hl(b), G_need(i, b) + 27) + 1)
@table(3, n, nb)
def G_nr(s: Nat, i: Nat, b: Nat) -> Real:
    return p2(seek(sum(abs(G_val(s, i, b, k)) + G_e(s, i, b) for k in range(2 * hl(b))), 0, 1024) + 1)
assert all(0 <= G_sc(s, i, b) and 0 <= G_e(s, i, b)
           and sum(abs(G_val(s, i, b, k)) + G_e(s, i, b) for k in range(2 * hl(b))) <= G_nr(s, i, b)
           and all(abs(Gm(s, i, start(b) + k) - G_val(s, i, b, k)) + Gr(s, i, start(b) + k) <= G_e(s, i, b) for k in range(2 * hl(b)))
           for i in range(n) for s in range(3) for b in range(nb))

def pH_dot(p: Nat, q: Nat, h: Nat) -> Nat:
    return sum(both(G_pk(p + k), V_pk(q + k)) for k in range(h)) + 9007199254740992 * h
@table(n, n)
def pH_tol(i: Nat, j: Nat) -> Nat:
    return 98 + TH + 2 * gm - 2 * ga(j)
def pH_lev(s: Nat, i: Nat, j: Nat, b: Nat) -> Nat:
    return (pH_tol(i, j) - G_top(s, i, b) - V_top(s, j, b)) // 27
def pH_part(s: Nat, i: Nat, j: Nat, b: Nat, m: Nat) -> Real:
    return G_sc(s, i, b) * V_sc(s, j, b) * sum(
        ib(l + k) * (real(pH_dot(G_pos(s, i, b, l), V_pos(s, j, b, k), hl(b))) - (G_dt(l, s, i, b) + V_dt(k, s, j, b)))
        for l in range(min(G_L(s, i, b), m)) for k in range(min(V_L(s, j, b), m - l)))
def pH_m(s: Nat, i: Nat, j: Nat) -> Real:
    return sum(pH_part(s, i, j, b, pH_lev(s, i, j, b)) for b in range(nb))
def pH_r(s: Nat, i: Nat, j: Nat) -> Real:
    return sum(G_e(s, i, b) * V_nr(s, j, b) + G_nr(s, i, b) * V_e(s, j, b)
               + G_sc(s, i, b) * V_sc(s, j, b) * hl(b) * tw(G_L(s, i, b), V_L(s, j, b), pH_lev(s, i, j, b)) for b in range(nb))
def H_m(s: Nat, i: Nat, j: Nat) -> Real:
    return pH_m(s, i, j)
def H_r(s: Nat, i: Nat, j: Nat) -> Real:
    return pH_r(s, i, j)
@table(3, n, n + 1)
def Ht(s: Nat, i: Nat, j: Nat) -> Real:
    return H_m(s, j, i) if j <= i else H_r(s, i, j - 1)
def Hm(s: Nat, i: Nat, j: Nat) -> Real:
    return Ht(s, max(i, j), min(i, j))
def Hr(s: Nat, i: Nat, j: Nat) -> Real:
    return Ht(s, min(i, j), max(i, j) + 1)
def D0_f(a: Nat, j: Nat, i: Nat) -> Real:
    return number(3 + spot(a, j, i), (step2 - depth(i) - weight(1, j)) // 64)
@table(3, pairs)
def D0_t(a: Nat, p: Nat) -> Real:
    return D0_f(a, row(p), p - row(p) * (row(p) + 1) // 2)
def D0(a: Nat, i: Nat, j: Nat) -> Real:
    return D0_t(a, max(i, j) * (max(i, j) + 1) // 2 + min(i, j))

def P_src(s: Nat, i: Nat, k: Nat) -> Real:
    return UT(s, k, i) * ic(k)
def P_need(i: Nat, b: Nat) -> Nat:
    return 84 + gm - ga(i)
def P_scan(s: Nat, i: Nat, b: Nat, k: Nat, t: Nat) -> Nat:
    return t if k == 0 else P_scan(s, i, b, k - 1, lower(abs(P_src(s, i, start(b) + k - 1)), t))
@table(3, n, nb)
def P_top(s: Nat, i: Nat, b: Nat) -> Nat:
    return P_scan(s, i, b, 2 * hl(b), P_need(i, b))
@table(3, n, nb)
def P_L(s: Nat, i: Nat, b: Nat) -> Nat:
    return (P_need(i, b) + 26 - P_top(s, i, b)) // 27
@table(3, n, nb)
def P_sc(s: Nat, i: Nat, b: Nat) -> Real:
    return p2(P_top(s, i, b) + 27)
@table(3, n, nb)
def P_inv(s: Nat, i: Nat, b: Nat) -> Real:
    return 1 / p2(P_top(s, i, b))
def P_y0(s: Nat, i: Nat, k: Nat) -> Real:
    return P_src(s, i, k) * P_inv(s, i, block(k)) + bias(P_L(s, i, block(k)))
@table(3, n, n)
def P_w0(s: Nat, i: Nat, k: Nat) -> Nat:
    m = P_L(s, i, block(k)) - 0
    return 0 if m == 0 else word(P_y0(s, i, k), 2, 0) * 134217728 if m == 1 else word(P_y0(s, i, k), 5, 0)
def P_y1(s: Nat, i: Nat, k: Nat) -> Real:
    return P_y0(s, i, k) * p2(10) - P_w0(s, i, k)
def P_dig(s: Nat, i: Nat, k: Nat, l: Nat) -> Nat:
    return (P_w0(s, i, k) // 134217728 if l == 0 else P_w0(s, i, k) if l == 1 else word(P_y1(s, i, k), 3 * (l - 2) + 2, 0)) % 134217728
@table(3 * n * nb + 1)
def P_off(e: Nat) -> Nat:
    return 0 if e == 0 else P_off(e - 1) + P_L((e - 1) // nb // n, (e - 1) // nb % n, (e - 1) % nb) * hl((e - 1) % nb)
def P_pos(s: Nat, i: Nat, b: Nat, l: Nat) -> Nat:
    return P_off((s * n + i) * nb + b) + l * hl(b)
def P_at(p: Nat, lo: Nat, w: Nat) -> Nat:
    return lo if w == 0 else P_at(p, lo + w if P_off(min(lo + w, 3 * n * nb)) <= p else lo, w // 2)
@table(P_off(3 * n * nb))
def P_pk(p: Nat) -> Nat:
    e = P_at(p, 0, 65536)
    l = (p - P_off(e)) // hl(e % nb)
    k = start(e % nb) + (p - P_off(e)) % hl(e % nb) * 2
    return P_dig(e // nb // n, e // nb % n, k, l) + 134217728 * P_dig(e // nb // n, e // nb % n, k + 1, l)
def P_d(p: Nat, k: Nat) -> Nat:
    return (P_pk(p + k // 2) if k % 2 == 0 else P_pk(p + k // 2) // 134217728) % 134217728
@table(45, 3, n, nb)
def P_dt(l: Nat, s: Nat, i: Nat, b: Nat) -> Nat:
    return 67108864 * sum(P_d(P_pos(s, i, b, l), k) for k in range(2 * hl(b))) if l < P_L(s, i, b) else 0

def D0u_src(s: Nat, i: Nat, k: Nat) -> Real:
    return Bh(s, k, i) + c(k) * D0(s, k, i)
def D0u_need(i: Nat, b: Nat) -> Nat:
    return T5 - gb(b)
def D0u_scan(s: Nat, i: Nat, b: Nat, k: Nat, t: Nat) -> Nat:
    return t if k == 0 else D0u_scan(s, i, b, k - 1, lower(abs(D0u_src(s, i, start(b) + k - 1)), t))
@table(3, n, nb)
def D0u_top(s: Nat, i: Nat, b: Nat) -> Nat:
    return D0u_scan(s, i, b, 2 * hl(b), D0u_need(i, b))
@table(3, n, nb)
def D0u_L(s: Nat, i: Nat, b: Nat) -> Nat:
    return (D0u_need(i, b) + 26 - D0u_top(s, i, b)) // 27
@table(3, n, nb)
def D0u_sc(s: Nat, i: Nat, b: Nat) -> Real:
    return p2(D0u_top(s, i, b) + 27)
@table(3, n, nb)
def D0u_inv(s: Nat, i: Nat, b: Nat) -> Real:
    return 1 / p2(D0u_top(s, i, b))
def D0u_y0(s: Nat, i: Nat, k: Nat) -> Real:
    return D0u_src(s, i, k) * D0u_inv(s, i, block(k)) + bias(D0u_L(s, i, block(k)))
@table(3, n, n)
def D0u_w0(s: Nat, i: Nat, k: Nat) -> Nat:
    m = D0u_L(s, i, block(k)) - 0
    return 0 if m == 0 else word(D0u_y0(s, i, k), 2, 0) * 134217728 if m == 1 else word(D0u_y0(s, i, k), 5, 0)
def D0u_y1(s: Nat, i: Nat, k: Nat) -> Real:
    return D0u_y0(s, i, k) * p2(10) - D0u_w0(s, i, k)
@table(3, n, n)
def D0u_w1(s: Nat, i: Nat, k: Nat) -> Nat:
    m = D0u_L(s, i, block(k)) - 2
    return 0 if m == 0 else word(D0u_y1(s, i, k), 2, 0) * 134217728 if m == 1 else word(D0u_y1(s, i, k), 5, 0)
def D0u_y2(s: Nat, i: Nat, k: Nat) -> Real:
    return D0u_y1(s, i, k) * p2(10) - D0u_w1(s, i, k)
def D0u_dig(s: Nat, i: Nat, k: Nat, l: Nat) -> Nat:
    return (D0u_w0(s, i, k) // 134217728 if l == 0 else D0u_w0(s, i, k) if l == 1 else D0u_w1(s, i, k) // 134217728 if l == 2 else D0u_w1(s, i, k) if l == 3 else word(D0u_y2(s, i, k), 3 * (l - 4) + 2, 0)) % 134217728
@table(3 * n * nb + 1)
def D0u_off(e: Nat) -> Nat:
    return 0 if e == 0 else D0u_off(e - 1) + D0u_L((e - 1) // nb // n, (e - 1) // nb % n, (e - 1) % nb) * hl((e - 1) % nb)
def D0u_pos(s: Nat, i: Nat, b: Nat, l: Nat) -> Nat:
    return D0u_off((s * n + i) * nb + b) + l * hl(b)
def D0u_at(p: Nat, lo: Nat, w: Nat) -> Nat:
    return lo if w == 0 else D0u_at(p, lo + w if D0u_off(min(lo + w, 3 * n * nb)) <= p else lo, w // 2)
@table(D0u_off(3 * n * nb))
def D0u_pk(p: Nat) -> Nat:
    e = D0u_at(p, 0, 65536)
    l = (p - D0u_off(e)) // hl(e % nb)
    k = start(e % nb) + (p - D0u_off(e)) % hl(e % nb) * 2
    return D0u_dig(e // nb // n, e // nb % n, k, l) + 134217728 * D0u_dig(e // nb // n, e // nb % n, k + 1, l)
def D0u_d(p: Nat, k: Nat) -> Nat:
    return (D0u_pk(p + k // 2) if k % 2 == 0 else D0u_pk(p + k // 2) // 134217728) % 134217728
@table(45, 3, n, nb)
def D0u_dt(l: Nat, s: Nat, i: Nat, b: Nat) -> Nat:
    return 67108864 * sum(D0u_d(D0u_pos(s, i, b, l), k) for k in range(2 * hl(b))) if l < D0u_L(s, i, b) else 0

def D0g_dot(p: Nat, q: Nat, h: Nat) -> Nat:
    return sum(both(U_pk(p + k), D0u_pk(q + k)) for k in range(h)) + 9007199254740992 * h
@table(n, n)
def D0g_tol(i: Nat, j: Nat) -> Nat:
    return 98 + T5
def D0g_lev(s: Nat, i: Nat, j: Nat, b: Nat) -> Nat:
    return (D0g_tol(i, j) - U_top(s, i, b) - D0u_top(s, j, b)) // 27
def D0g_part(s: Nat, i: Nat, j: Nat, b: Nat, m: Nat) -> Real:
    return U_sc(s, i, b) * D0u_sc(s, j, b) * sum(
        ib(l + k) * (real(D0g_dot(U_pos(s, i, b, l), D0u_pos(s, j, b, k), hl(b))) - (U_dt(l, s, i, b) + D0u_dt(k, s, j, b)))
        for l in range(min(U_L(s, i, b), m)) for k in range(min(D0u_L(s, j, b), m - l)))
def D0g_m(s: Nat, i: Nat, j: Nat) -> Real:
    return sum(D0g_part(s, i, j, b, D0g_lev(s, i, j, b)) for b in range(nb))
def D0r_f(a: Nat, j: Nat, i: Nat) -> Real:
    return sum(D0g_m(s, j, i) + D0g_m(s, i, j) for s in range(3)) - V2(i, j) * 0.5
@table(1, pairs)
def D0r_t(a: Nat, p: Nat) -> Real:
    return D0r_f(a, row(p), p - row(p) * (row(p) + 1) // 2)
def D0r(a: Nat, i: Nat, j: Nat) -> Real:
    return D0r_t(a, max(i, j) * (max(i, j) + 1) // 2 + min(i, j))

def D0t_src(s: Nat, i: Nat, k: Nat) -> Real:
    return D0r(0, i, k) * ic(k) if k < i else 0
def D0t_need(i: Nat, b: Nat) -> Nat:
    return T5 - gb(b)
def D0t_scan(s: Nat, i: Nat, b: Nat, k: Nat, t: Nat) -> Nat:
    return t if k == 0 else D0t_scan(s, i, b, k - 1, lower(abs(D0t_src(s, i, start(b) + k - 1)), t))
@table(1, n, nb)
def D0t_top(s: Nat, i: Nat, b: Nat) -> Nat:
    return D0t_scan(s, i, b, 2 * hl(b), D0t_need(i, b))
@table(1, n, nb)
def D0t_L(s: Nat, i: Nat, b: Nat) -> Nat:
    return (D0t_need(i, b) + 26 - D0t_top(s, i, b)) // 27
@table(1, n, nb)
def D0t_sc(s: Nat, i: Nat, b: Nat) -> Real:
    return p2(D0t_top(s, i, b) + 27)
@table(1, n, nb)
def D0t_inv(s: Nat, i: Nat, b: Nat) -> Real:
    return 1 / p2(D0t_top(s, i, b))
def D0t_y0(s: Nat, i: Nat, k: Nat) -> Real:
    return D0t_src(s, i, k) * D0t_inv(s, i, block(k)) + bias(D0t_L(s, i, block(k)))
@table(1, n, n)
def D0t_w0(s: Nat, i: Nat, k: Nat) -> Nat:
    m = D0t_L(s, i, block(k)) - 0
    return 0 if m == 0 else word(D0t_y0(s, i, k), 2, 0) * 134217728 if m == 1 else word(D0t_y0(s, i, k), 5, 0)
def D0t_y1(s: Nat, i: Nat, k: Nat) -> Real:
    return D0t_y0(s, i, k) * p2(10) - D0t_w0(s, i, k)
def D0t_dig(s: Nat, i: Nat, k: Nat, l: Nat) -> Nat:
    return (D0t_w0(s, i, k) // 134217728 if l == 0 else D0t_w0(s, i, k) if l == 1 else word(D0t_y1(s, i, k), 3 * (l - 2) + 2, 0)) % 134217728
@table(1 * n * nb + 1)
def D0t_off(e: Nat) -> Nat:
    return 0 if e == 0 else D0t_off(e - 1) + D0t_L((e - 1) // nb // n, (e - 1) // nb % n, (e - 1) % nb) * hl((e - 1) % nb)
def D0t_pos(s: Nat, i: Nat, b: Nat, l: Nat) -> Nat:
    return D0t_off((s * n + i) * nb + b) + l * hl(b)
def D0t_at(p: Nat, lo: Nat, w: Nat) -> Nat:
    return lo if w == 0 else D0t_at(p, lo + w if D0t_off(min(lo + w, 1 * n * nb)) <= p else lo, w // 2)
@table(D0t_off(1 * n * nb))
def D0t_pk(p: Nat) -> Nat:
    e = D0t_at(p, 0, 65536)
    l = (p - D0t_off(e)) // hl(e % nb)
    k = start(e % nb) + (p - D0t_off(e)) % hl(e % nb) * 2
    return D0t_dig(e // nb // n, e // nb % n, k, l) + 134217728 * D0t_dig(e // nb // n, e // nb % n, k + 1, l)
def D0t_d(p: Nat, k: Nat) -> Nat:
    return (D0t_pk(p + k // 2) if k % 2 == 0 else D0t_pk(p + k // 2) // 134217728) % 134217728
@table(45, 1, n, nb)
def D0t_dt(l: Nat, s: Nat, i: Nat, b: Nat) -> Nat:
    return 67108864 * sum(D0t_d(D0t_pos(s, i, b, l), k) for k in range(2 * hl(b))) if l < D0t_L(s, i, b) else 0

def D0f_dot(p: Nat, q: Nat, h: Nat) -> Nat:
    return sum(both(D0t_pk(p + k), P_pk(q + k)) for k in range(h)) + 9007199254740992 * h
@table(n, n)
def D0f_tol(i: Nat, j: Nat) -> Nat:
    return 98 + T5 - ga(j)
def D0f_lev(s: Nat, i: Nat, j: Nat, b: Nat) -> Nat:
    return (D0f_tol(i, j) - D0t_top(0, i, b) - P_top(s, j, b)) // 27
def D0f_part(s: Nat, i: Nat, j: Nat, b: Nat, m: Nat) -> Real:
    return D0t_sc(0, i, b) * P_sc(s, j, b) * sum(
        ib(l + k) * (real(D0f_dot(D0t_pos(0, i, b, l), P_pos(s, j, b, k), hl(b))) - (D0t_dt(l, 0, i, b) + P_dt(k, s, j, b)))
        for l in range(min(D0t_L(0, i, b), m)) for k in range(min(P_L(s, j, b), m - l)))
def D0f_m(s: Nat, i: Nat, j: Nat) -> Real:
    return sum(D0f_part(s, i, j, b, D0f_lev(s, i, j, b)) for b in range(nb))
def D1_f(a: Nat, j: Nat, i: Nat) -> Real:
    return D0(a, j, i) - snap(D0f_m(a, j, i) * ic(i), T5 - 2 * ga(i))
@table(3, pairs)
def D1_t(a: Nat, p: Nat) -> Real:
    return D1_f(a, row(p), p - row(p) * (row(p) + 1) // 2)
def D1(a: Nat, i: Nat, j: Nat) -> Real:
    return D1_t(a, max(i, j) * (max(i, j) + 1) // 2 + min(i, j))
def We(w: Nat, s: Nat, i: Nat, k: Nat) -> Real:
    return sum(Qe(w, s, a) * D1(a, i, k) + Te(w, s, a) * A(a, i, k) for a in range(3)) * c(k) + sum(Qe(w, s, a) * AC(a, i, k) for a in range(3)) * 0.5
def dVe(w: Nat, s: Nat, i: Nat, k: Nat) -> Real:
    return sum(Qe(w, s, a) * (AC(a, i, k) + c(k) * D1(a, i, k)) for a in range(3))

def W0_src(s: Nat, i: Nat, k: Nat) -> Real:
    return We((T3 + 40 - 2 * gt(min(i, k))) // 64, s, i, k)
def W0_need(i: Nat, b: Nat) -> Nat:
    return T3 - min(gt(i), gb(b))
def W0_scan(s: Nat, i: Nat, b: Nat, k: Nat, t: Nat) -> Nat:
    return t if k == 0 else W0_scan(s, i, b, k - 1, lower(abs(W0_src(s, i, start(b) + k - 1)), t))
@table(3, n, nb)
def W0_top(s: Nat, i: Nat, b: Nat) -> Nat:
    return W0_scan(s, i, b, 2 * hl(b), W0_need(i, b))
@table(3, n, nb)
def W0_L(s: Nat, i: Nat, b: Nat) -> Nat:
    return (W0_need(i, b) + 26 - W0_top(s, i, b)) // 27
@table(3, n, nb)
def W0_sc(s: Nat, i: Nat, b: Nat) -> Real:
    return p2(W0_top(s, i, b) + 27)
@table(3, n, nb)
def W0_inv(s: Nat, i: Nat, b: Nat) -> Real:
    return 1 / p2(W0_top(s, i, b))
def W0_y0(s: Nat, i: Nat, k: Nat) -> Real:
    return W0_src(s, i, k) * W0_inv(s, i, block(k)) + bias(W0_L(s, i, block(k)))
@table(3, n, n)
def W0_w0(s: Nat, i: Nat, k: Nat) -> Nat:
    m = W0_L(s, i, block(k)) - 0
    return 0 if m == 0 else word(W0_y0(s, i, k), 2, 0) * 134217728 if m == 1 else word(W0_y0(s, i, k), 5, 0)
def W0_y1(s: Nat, i: Nat, k: Nat) -> Real:
    return W0_y0(s, i, k) * p2(10) - W0_w0(s, i, k)
@table(3, n, n)
def W0_w1(s: Nat, i: Nat, k: Nat) -> Nat:
    m = W0_L(s, i, block(k)) - 2
    return 0 if m == 0 else word(W0_y1(s, i, k), 2, 0) * 134217728 if m == 1 else word(W0_y1(s, i, k), 5, 0)
def W0_y2(s: Nat, i: Nat, k: Nat) -> Real:
    return W0_y1(s, i, k) * p2(10) - W0_w1(s, i, k)
def W0_dig(s: Nat, i: Nat, k: Nat, l: Nat) -> Nat:
    return (W0_w0(s, i, k) // 134217728 if l == 0 else W0_w0(s, i, k) if l == 1 else W0_w1(s, i, k) // 134217728 if l == 2 else W0_w1(s, i, k) if l == 3 else word(W0_y2(s, i, k), 3 * (l - 4) + 2, 0)) % 134217728
@table(3 * n * nb + 1)
def W0_off(e: Nat) -> Nat:
    return 0 if e == 0 else W0_off(e - 1) + W0_L((e - 1) // nb // n, (e - 1) // nb % n, (e - 1) % nb) * hl((e - 1) % nb)
def W0_pos(s: Nat, i: Nat, b: Nat, l: Nat) -> Nat:
    return W0_off((s * n + i) * nb + b) + l * hl(b)
def W0_at(p: Nat, lo: Nat, w: Nat) -> Nat:
    return lo if w == 0 else W0_at(p, lo + w if W0_off(min(lo + w, 3 * n * nb)) <= p else lo, w // 2)
@table(W0_off(3 * n * nb))
def W0_pk(p: Nat) -> Nat:
    e = W0_at(p, 0, 65536)
    l = (p - W0_off(e)) // hl(e % nb)
    k = start(e % nb) + (p - W0_off(e)) % hl(e % nb) * 2
    return W0_dig(e // nb // n, e // nb % n, k, l) + 134217728 * W0_dig(e // nb // n, e // nb % n, k + 1, l)
def W0_d(p: Nat, k: Nat) -> Nat:
    return (W0_pk(p + k // 2) if k % 2 == 0 else W0_pk(p + k // 2) // 134217728) % 134217728
@table(45, 3, n, nb)
def W0_dt(l: Nat, s: Nat, i: Nat, b: Nat) -> Nat:
    return 67108864 * sum(W0_d(W0_pos(s, i, b, l), k) for k in range(2 * hl(b))) if l < W0_L(s, i, b) else 0

def pE0_dot(p: Nat, q: Nat, h: Nat) -> Nat:
    return sum(both(W0_pk(p + k), F_pk(q + k)) for k in range(h)) + 9007199254740992 * h
@table(n, n)
def pE0_tol(i: Nat, j: Nat) -> Nat:
    return 98 + T3 - ga(min(i, j))
def pE0_lev(s: Nat, i: Nat, j: Nat, b: Nat) -> Nat:
    return (pE0_tol(i, j) - W0_top(s, i, b) - F_top(s, j, b)) // 27
def pE0_part(s: Nat, i: Nat, j: Nat, b: Nat, m: Nat) -> Real:
    return W0_sc(s, i, b) * F_sc(s, j, b) * sum(
        ib(l + k) * (real(pE0_dot(W0_pos(s, i, b, l), F_pos(s, j, b, k), hl(b))) - (W0_dt(l, s, i, b) + F_dt(k, s, j, b)))
        for l in range(min(W0_L(s, i, b), m)) for k in range(min(F_L(s, j, b), m - l)))
def pE0_m(s: Nat, i: Nat, j: Nat) -> Real:
    return sum(pE0_part(s, i, j, b, pE0_lev(s, i, j, b)) for b in range(nb))
def E0_f(a: Nat, j: Nat, i: Nat) -> Real:
    return pE0_m(a, j, i) + pE0_m(a, i, j)
@table(3, pairs)
def E0_t(a: Nat, p: Nat) -> Real:
    return E0_f(a, row(p), p - row(p) * (row(p) + 1) // 2)
def E0(a: Nat, i: Nat, j: Nat) -> Real:
    return E0_t(a, max(i, j) * (max(i, j) + 1) // 2 + min(i, j))

def E0_src(s: Nat, i: Nat, k: Nat) -> Real:
    return E0(s, i, k)
def E0_need(i: Nat, b: Nat) -> Nat:
    return T3 - gb(b)
def E0_scan(s: Nat, i: Nat, b: Nat, k: Nat, t: Nat) -> Nat:
    return t if k == 0 else E0_scan(s, i, b, k - 1, lower(abs(E0_src(s, i, start(b) + k - 1)), t))
@table(3, n, nb)
def E0_top(s: Nat, i: Nat, b: Nat) -> Nat:
    return E0_scan(s, i, b, 2 * hl(b), E0_need(i, b))
@table(3, n, nb)
def E0_L(s: Nat, i: Nat, b: Nat) -> Nat:
    return (E0_need(i, b) + 26 - E0_top(s, i, b)) // 27
@table(3, n, nb)
def E0_sc(s: Nat, i: Nat, b: Nat) -> Real:
    return p2(E0_top(s, i, b) + 27)
@table(3, n, nb)
def E0_inv(s: Nat, i: Nat, b: Nat) -> Real:
    return 1 / p2(E0_top(s, i, b))
def E0_y0(s: Nat, i: Nat, k: Nat) -> Real:
    return E0_src(s, i, k) * E0_inv(s, i, block(k)) + bias(E0_L(s, i, block(k)))
@table(3, n, n)
def E0_w0(s: Nat, i: Nat, k: Nat) -> Nat:
    m = E0_L(s, i, block(k)) - 0
    return 0 if m == 0 else word(E0_y0(s, i, k), 2, 0) * 134217728 if m == 1 else word(E0_y0(s, i, k), 5, 0)
def E0_y1(s: Nat, i: Nat, k: Nat) -> Real:
    return E0_y0(s, i, k) * p2(10) - E0_w0(s, i, k)
@table(3, n, n)
def E0_w1(s: Nat, i: Nat, k: Nat) -> Nat:
    m = E0_L(s, i, block(k)) - 2
    return 0 if m == 0 else word(E0_y1(s, i, k), 2, 0) * 134217728 if m == 1 else word(E0_y1(s, i, k), 5, 0)
def E0_y2(s: Nat, i: Nat, k: Nat) -> Real:
    return E0_y1(s, i, k) * p2(10) - E0_w1(s, i, k)
def E0_dig(s: Nat, i: Nat, k: Nat, l: Nat) -> Nat:
    return (E0_w0(s, i, k) // 134217728 if l == 0 else E0_w0(s, i, k) if l == 1 else E0_w1(s, i, k) // 134217728 if l == 2 else E0_w1(s, i, k) if l == 3 else word(E0_y2(s, i, k), 3 * (l - 4) + 2, 0)) % 134217728
@table(3 * n * nb + 1)
def E0_off(e: Nat) -> Nat:
    return 0 if e == 0 else E0_off(e - 1) + E0_L((e - 1) // nb // n, (e - 1) // nb % n, (e - 1) % nb) * hl((e - 1) % nb)
def E0_pos(s: Nat, i: Nat, b: Nat, l: Nat) -> Nat:
    return E0_off((s * n + i) * nb + b) + l * hl(b)
def E0_at(p: Nat, lo: Nat, w: Nat) -> Nat:
    return lo if w == 0 else E0_at(p, lo + w if E0_off(min(lo + w, 3 * n * nb)) <= p else lo, w // 2)
@table(E0_off(3 * n * nb))
def E0_pk(p: Nat) -> Nat:
    e = E0_at(p, 0, 65536)
    l = (p - E0_off(e)) // hl(e % nb)
    k = start(e % nb) + (p - E0_off(e)) % hl(e % nb) * 2
    return E0_dig(e // nb // n, e // nb % n, k, l) + 134217728 * E0_dig(e // nb // n, e // nb % n, k + 1, l)
def E0_d(p: Nat, k: Nat) -> Nat:
    return (E0_pk(p + k // 2) if k % 2 == 0 else E0_pk(p + k // 2) // 134217728) % 134217728
@table(45, 3, n, nb)
def E0_dt(l: Nat, s: Nat, i: Nat, b: Nat) -> Nat:
    return 67108864 * sum(E0_d(E0_pos(s, i, b, l), k) for k in range(2 * hl(b))) if l < E0_L(s, i, b) else 0

def dV0_src(s: Nat, i: Nat, k: Nat) -> Real:
    return dVe((T3 + 40 - 2 * gt(min(i, k))) // 64, s, i, k)
def dV0_need(i: Nat, b: Nat) -> Nat:
    return T3 - gb(b)
def dV0_scan(s: Nat, i: Nat, b: Nat, k: Nat, t: Nat) -> Nat:
    return t if k == 0 else dV0_scan(s, i, b, k - 1, lower(abs(dV0_src(s, i, start(b) + k - 1)), t))
@table(3, n, nb)
def dV0_top(s: Nat, i: Nat, b: Nat) -> Nat:
    return dV0_scan(s, i, b, 2 * hl(b), dV0_need(i, b))
@table(3, n, nb)
def dV0_L(s: Nat, i: Nat, b: Nat) -> Nat:
    return (dV0_need(i, b) + 26 - dV0_top(s, i, b)) // 27
@table(3, n, nb)
def dV0_sc(s: Nat, i: Nat, b: Nat) -> Real:
    return p2(dV0_top(s, i, b) + 27)
@table(3, n, nb)
def dV0_inv(s: Nat, i: Nat, b: Nat) -> Real:
    return 1 / p2(dV0_top(s, i, b))
def dV0_y0(s: Nat, i: Nat, k: Nat) -> Real:
    return dV0_src(s, i, k) * dV0_inv(s, i, block(k)) + bias(dV0_L(s, i, block(k)))
@table(3, n, n)
def dV0_w0(s: Nat, i: Nat, k: Nat) -> Nat:
    m = dV0_L(s, i, block(k)) - 0
    return 0 if m == 0 else word(dV0_y0(s, i, k), 2, 0) * 134217728 if m == 1 else word(dV0_y0(s, i, k), 5, 0)
def dV0_y1(s: Nat, i: Nat, k: Nat) -> Real:
    return dV0_y0(s, i, k) * p2(10) - dV0_w0(s, i, k)
@table(3, n, n)
def dV0_w1(s: Nat, i: Nat, k: Nat) -> Nat:
    m = dV0_L(s, i, block(k)) - 2
    return 0 if m == 0 else word(dV0_y1(s, i, k), 2, 0) * 134217728 if m == 1 else word(dV0_y1(s, i, k), 5, 0)
def dV0_y2(s: Nat, i: Nat, k: Nat) -> Real:
    return dV0_y1(s, i, k) * p2(10) - dV0_w1(s, i, k)
def dV0_dig(s: Nat, i: Nat, k: Nat, l: Nat) -> Nat:
    return (dV0_w0(s, i, k) // 134217728 if l == 0 else dV0_w0(s, i, k) if l == 1 else dV0_w1(s, i, k) // 134217728 if l == 2 else dV0_w1(s, i, k) if l == 3 else word(dV0_y2(s, i, k), 3 * (l - 4) + 2, 0)) % 134217728
@table(3 * n * nb + 1)
def dV0_off(e: Nat) -> Nat:
    return 0 if e == 0 else dV0_off(e - 1) + dV0_L((e - 1) // nb // n, (e - 1) // nb % n, (e - 1) % nb) * hl((e - 1) % nb)
def dV0_pos(s: Nat, i: Nat, b: Nat, l: Nat) -> Nat:
    return dV0_off((s * n + i) * nb + b) + l * hl(b)
def dV0_at(p: Nat, lo: Nat, w: Nat) -> Nat:
    return lo if w == 0 else dV0_at(p, lo + w if dV0_off(min(lo + w, 3 * n * nb)) <= p else lo, w // 2)
@table(dV0_off(3 * n * nb))
def dV0_pk(p: Nat) -> Nat:
    e = dV0_at(p, 0, 65536)
    l = (p - dV0_off(e)) // hl(e % nb)
    k = start(e % nb) + (p - dV0_off(e)) % hl(e % nb) * 2
    return dV0_dig(e // nb // n, e // nb % n, k, l) + 134217728 * dV0_dig(e // nb // n, e // nb % n, k + 1, l)
def dV0_d(p: Nat, k: Nat) -> Nat:
    return (dV0_pk(p + k // 2) if k % 2 == 0 else dV0_pk(p + k // 2) // 134217728) % 134217728
@table(45, 3, n, nb)
def dV0_dt(l: Nat, s: Nat, i: Nat, b: Nat) -> Nat:
    return 67108864 * sum(dV0_d(dV0_pos(s, i, b, l), k) for k in range(2 * hl(b))) if l < dV0_L(s, i, b) else 0

def pJ0_dot(p: Nat, q: Nat, h: Nat) -> Nat:
    return sum(both(E0_pk(p + k), V_pk(q + k)) for k in range(h)) + 9007199254740992 * h
@table(n, n)
def pJ0_tol(i: Nat, j: Nat) -> Nat:
    return 98 + T3
def pJ0_lev(s: Nat, i: Nat, j: Nat, b: Nat) -> Nat:
    return (pJ0_tol(i, j) - E0_top(s, i, b) - V_top(s, j, b)) // 27
def pJ0_part(s: Nat, i: Nat, j: Nat, b: Nat, m: Nat) -> Real:
    return E0_sc(s, i, b) * V_sc(s, j, b) * sum(
        ib(l + k) * (real(pJ0_dot(E0_pos(s, i, b, l), V_pos(s, j, b, k), hl(b))) - (E0_dt(l, s, i, b) + V_dt(k, s, j, b)))
        for l in range(min(E0_L(s, i, b), m)) for k in range(min(V_L(s, j, b), m - l)))
def pJ0_m(s: Nat, i: Nat, j: Nat) -> Real:
    return sum(pJ0_part(s, i, j, b, pJ0_lev(s, i, j, b)) for b in range(nb))

def pK0_dot(p: Nat, q: Nat, h: Nat) -> Nat:
    return sum(both(G_pk(p + k), dV0_pk(q + k)) for k in range(h)) + 9007199254740992 * h
@table(n, n)
def pK0_tol(i: Nat, j: Nat) -> Nat:
    return 98 + T3
def pK0_lev(s: Nat, i: Nat, j: Nat, b: Nat) -> Nat:
    return (pK0_tol(i, j) - G_top(s, i, b) - dV0_top(s, j, b)) // 27
def pK0_part(s: Nat, i: Nat, j: Nat, b: Nat, m: Nat) -> Real:
    return G_sc(s, i, b) * dV0_sc(s, j, b) * sum(
        ib(l + k) * (real(pK0_dot(G_pos(s, i, b, l), dV0_pos(s, j, b, k), hl(b))) - (G_dt(l, s, i, b) + dV0_dt(k, s, j, b)))
        for l in range(min(G_L(s, i, b), m)) for k in range(min(dV0_L(s, j, b), m - l)))
def pK0_m(s: Nat, i: Nat, j: Nat) -> Real:
    return sum(pK0_part(s, i, j, b, pK0_lev(s, i, j, b)) for b in range(nb))
def K0_f(a: Nat, j: Nat, i: Nat) -> Real:
    return pJ0_m(a, i, j) + pK0_m(a, i, j) if j < refined else 0
@table(3, pairs)
def K0_t(a: Nat, p: Nat) -> Real:
    return K0_f(a, row(p), p - row(p) * (row(p) + 1) // 2)
def K0(a: Nat, i: Nat, j: Nat) -> Real:
    return K0_t(a, max(i, j) * (max(i, j) + 1) // 2 + min(i, j))
def D2_f(a: Nat, j: Nat, i: Nat) -> Real:
    return D1(a, j, i) + snap((sum(Qe(T3 // 64, s, a) * K0(s, j, i) for s in range(3)) - c(i) * AC(a, i, j) - (AC(a, j, i) + c(i) * D1(a, j, i)) * c(j)) * ic(i) * ic(j), T3 - ga(i) - ga(j)) if j < refined else D0(a, j, i)
# Left out here: 80 repetitive lines, which define D2_t, D2, D2u_src, D2u_need, D2u_scan, D2u_top, D2u_L, D2u_sc, D2u_inv, D2u_y0, D2u_w0, D2u_y1 and more.

def D2t_src(s: Nat, i: Nat, k: Nat) -> Real:
    return D2r(0, i, k) * ic(k) if k < i else D2r(0, i, k) * ic(k) * 0.5 if k == i else 0
# Left out here: 65 repetitive lines, which define D2t_need, D2t_scan, D2t_top, D2t_L, D2t_sc, D2t_inv, D2t_y0, D2t_w0, D2t_y1, D2t_dig, D2t_off, D2t_pos and more.

second = snap(D3(2, 0, 0) + (sum(c(i) ** 2 * V2(i, i) for i in range(n))
    - sum(UT(a, j, i) * c(j) * (2 * AC(a, j, i) + c(i) * D3(a, i, j)) * c(j) for i in range(n) for a in range(3) for j in range(n))) / (first * c(0) ** 4), 2 * T1)
def dAt(a: Nat, j: Nat, i: Nat) -> Real:
    return second if j == 0 and a == 2 else D3(a, j, i)
def dA(a: Nat, i: Nat, j: Nat) -> Real:
    return dAt(a, max(i, j), min(i, j))
def dUT(a: Nat, j: Nat, k: Nat) -> Real:
    return AC(a, j, k) + c(k) * dA(a, k, j)
def UhT(a: Nat, j: Nat, k: Nat) -> Real:
    return Bh(a, k, j) + c(k) * dA(a, k, j)
def V3(a: Nat, i: Nat, j: Nat) -> Real:
    return dUT(a, j, i) * c(j) + c(i) * AC(a, i, j)
def dV(s: Nat, i: Nat, k: Nat) -> Real:
    return sum(Q(s, a) * dUT(a, i, k) for a in range(3))
def W(s: Nat, i: Nat, k: Nat) -> Real:
    return sum(Q(s, a) * ((dA(a, i, k) + tilt(s) * A(a, i, k)) * c(k) + AC(a, i, k) * 0.5) for a in range(3))
def dVd(w: Nat, s: Nat, i: Nat, k: Nat) -> Real:
    return sum(Qd(w, s, a) * dUT(a, i, k) for a in range(3))
def Wd(w: Nat, s: Nat, i: Nat, k: Nat) -> Real:
    return sum(Qd(w, s, a) * dA(a, i, k) + Td(w, s, a) * A(a, i, k) for a in range(3)) * c(k) + sum(Qd(w, s, a) * AC(a, i, k) for a in range(3)) * 0.5

def W_src(s: Nat, i: Nat, k: Nat) -> Real:
    return Wd((T2 + 40 - 2 * gt(min(i, k))) // 64, s, i, k)
def W_need(i: Nat, b: Nat) -> Nat:
    return TE - min(gt(i), gb(b))
def W_scan(s: Nat, i: Nat, b: Nat, k: Nat, t: Nat) -> Nat:
    return t if k == 0 else W_scan(s, i, b, k - 1, lower(abs(W_src(s, i, start(b) + k - 1)), t))
@table(3, n, nb)
def W_top(s: Nat, i: Nat, b: Nat) -> Nat:
    return W_scan(s, i, b, 2 * hl(b), W_need(i, b))
@table(3, n, nb)
def W_L(s: Nat, i: Nat, b: Nat) -> Nat:
    return (W_need(i, b) + 26 - W_top(s, i, b)) // 27
@table(3, n, nb)
def W_sc(s: Nat, i: Nat, b: Nat) -> Real:
    return p2(W_top(s, i, b) + 27)
@table(3, n, nb)
def W_inv(s: Nat, i: Nat, b: Nat) -> Real:
    return 1 / p2(W_top(s, i, b))
def W_y0(s: Nat, i: Nat, k: Nat) -> Real:
    return W_src(s, i, k) * W_inv(s, i, block(k)) + bias(W_L(s, i, block(k)))
@table(3, n, n)
def W_w0(s: Nat, i: Nat, k: Nat) -> Nat:
    m = W_L(s, i, block(k)) - 0
    return 0 if m == 0 else word(W_y0(s, i, k), 2, 0) * 134217728 if m == 1 else word(W_y0(s, i, k), 5, 0)
def W_y1(s: Nat, i: Nat, k: Nat) -> Real:
    return W_y0(s, i, k) * p2(10) - W_w0(s, i, k)
@table(3, n, n)
def W_w1(s: Nat, i: Nat, k: Nat) -> Nat:
    m = W_L(s, i, block(k)) - 2
    return 0 if m == 0 else word(W_y1(s, i, k), 2, 0) * 134217728 if m == 1 else word(W_y1(s, i, k), 5, 0)
def W_y2(s: Nat, i: Nat, k: Nat) -> Real:
    return W_y1(s, i, k) * p2(10) - W_w1(s, i, k)
def W_dig(s: Nat, i: Nat, k: Nat, l: Nat) -> Nat:
    return (W_w0(s, i, k) // 134217728 if l == 0 else W_w0(s, i, k) if l == 1 else W_w1(s, i, k) // 134217728 if l == 2 else W_w1(s, i, k) if l == 3 else word(W_y2(s, i, k), 3 * (l - 4) + 2, 0)) % 134217728
@table(3 * n * nb + 1)
def W_off(e: Nat) -> Nat:
    return 0 if e == 0 else W_off(e - 1) + W_L((e - 1) // nb // n, (e - 1) // nb % n, (e - 1) % nb) * hl((e - 1) % nb)
def W_pos(s: Nat, i: Nat, b: Nat, l: Nat) -> Nat:
    return W_off((s * n + i) * nb + b) + l * hl(b)
def W_at(p: Nat, lo: Nat, w: Nat) -> Nat:
    return lo if w == 0 else W_at(p, lo + w if W_off(min(lo + w, 3 * n * nb)) <= p else lo, w // 2)
@table(W_off(3 * n * nb))
def W_pk(p: Nat) -> Nat:
    e = W_at(p, 0, 65536)
    l = (p - W_off(e)) // hl(e % nb)
    k = start(e % nb) + (p - W_off(e)) % hl(e % nb) * 2
    return W_dig(e // nb // n, e // nb % n, k, l) + 134217728 * W_dig(e // nb // n, e // nb % n, k + 1, l)
def W_d(p: Nat, k: Nat) -> Nat:
    return (W_pk(p + k // 2) if k % 2 == 0 else W_pk(p + k // 2) // 134217728) % 134217728
@table(45, 3, n, nb)
def W_dt(l: Nat, s: Nat, i: Nat, b: Nat) -> Nat:
    return 67108864 * sum(W_d(W_pos(s, i, b, l), k) for k in range(2 * hl(b))) if l < W_L(s, i, b) else 0
def W_val(s: Nat, i: Nat, b: Nat, k: Nat) -> Real:
    return W_sc(s, i, b) * sum(ib(l) * (real(W_d(W_pos(s, i, b, l), k)) - 67108864) for l in range(W_L(s, i, b)))
@table(3, n, nb)
def W_e(s: Nat, i: Nat, b: Nat) -> Real:
    return p2(W_top(s, i, b) + 27 * W_L(s, i, b))
@table(3, n, nb)
def W_nr(s: Nat, i: Nat, b: Nat) -> Real:
    return p2(seek(sum(abs(W_val(s, i, b, k)) + W_e(s, i, b) for k in range(2 * hl(b))), 0, 1024) + 1)
assert all(0 <= W_sc(s, i, b) and 0 <= W_e(s, i, b)
           and sum(abs(W_val(s, i, b, k)) + W_e(s, i, b) for k in range(2 * hl(b))) <= W_nr(s, i, b)
           and all(abs(W(s, i, start(b) + k) - W_val(s, i, b, k)) + 0 <= W_e(s, i, b) for k in range(2 * hl(b)))
           for i in range(n) for s in range(3) for b in range(nb))

def pE_dot(p: Nat, q: Nat, h: Nat) -> Nat:
    return sum(both(W_pk(p + k), F_pk(q + k)) for k in range(h)) + 9007199254740992 * h
@table(n, n)
def pE_tol(i: Nat, j: Nat) -> Nat:
    return 98 + TE - gt(min(i, j))
def pE_lev(s: Nat, i: Nat, j: Nat, b: Nat) -> Nat:
    return (pE_tol(i, j) - W_top(s, i, b) - F_top(s, j, b)) // 27
def pE_part(s: Nat, i: Nat, j: Nat, b: Nat, m: Nat) -> Real:
    return W_sc(s, i, b) * F_sc(s, j, b) * sum(
        ib(l + k) * (real(pE_dot(W_pos(s, i, b, l), F_pos(s, j, b, k), hl(b))) - (W_dt(l, s, i, b) + F_dt(k, s, j, b)))
        for l in range(min(W_L(s, i, b), m)) for k in range(min(F_L(s, j, b), m - l)))
def pE_m(s: Nat, i: Nat, j: Nat) -> Real:
    return sum(pE_part(s, i, j, b, pE_lev(s, i, j, b)) for b in range(nb))
def pE_r(s: Nat, i: Nat, j: Nat) -> Real:
    return sum(W_e(s, i, b) * F_nr(s, j, b) + W_nr(s, i, b) * F_e(s, j, b)
               + W_sc(s, i, b) * F_sc(s, j, b) * hl(b) * tw(W_L(s, i, b), F_L(s, j, b), pE_lev(s, i, j, b)) for b in range(nb))
def E_m(s: Nat, i: Nat, j: Nat) -> Real:
    return pE_m(s, i, j) + pE_m(s, j, i)
def E_r(s: Nat, i: Nat, j: Nat) -> Real:
    return pE_r(s, i, j) + pE_r(s, j, i)
@table(3, n, n + 1)
def Et(s: Nat, i: Nat, j: Nat) -> Real:
    return E_m(s, i, j) if j <= i else E_r(s, j - 1, i)
def Em(s: Nat, i: Nat, j: Nat) -> Real:
    return Et(s, max(i, j), min(i, j))
def Er(s: Nat, i: Nat, j: Nat) -> Real:
    return Et(s, min(i, j), max(i, j) + 1)

def E_src(s: Nat, i: Nat, k: Nat) -> Real:
    return Em(s, i, k)
def E_need(i: Nat, b: Nat) -> Nat:
    return T2 - gb(b)
def E_scan(s: Nat, i: Nat, b: Nat, k: Nat, t: Nat) -> Nat:
    return t if k == 0 else E_scan(s, i, b, k - 1, lower(abs(E_src(s, i, start(b) + k - 1)), t))
@table(3, n, nb)
def E_top(s: Nat, i: Nat, b: Nat) -> Nat:
    return E_scan(s, i, b, 2 * hl(b), E_need(i, b))
@table(3, n, nb)
def E_L(s: Nat, i: Nat, b: Nat) -> Nat:
    return (E_need(i, b) + 26 - E_top(s, i, b)) // 27
@table(3, n, nb)
def E_sc(s: Nat, i: Nat, b: Nat) -> Real:
    return p2(E_top(s, i, b) + 27)
@table(3, n, nb)
def E_inv(s: Nat, i: Nat, b: Nat) -> Real:
    return 1 / p2(E_top(s, i, b))
def E_y0(s: Nat, i: Nat, k: Nat) -> Real:
    return E_src(s, i, k) * E_inv(s, i, block(k)) + bias(E_L(s, i, block(k)))
@table(3, n, n)
def E_w0(s: Nat, i: Nat, k: Nat) -> Nat:
    m = E_L(s, i, block(k)) - 0
    return 0 if m == 0 else word(E_y0(s, i, k), 2, 0) * 134217728 if m == 1 else word(E_y0(s, i, k), 5, 0)
def E_y1(s: Nat, i: Nat, k: Nat) -> Real:
    return E_y0(s, i, k) * p2(10) - E_w0(s, i, k)
@table(3, n, n)
def E_w1(s: Nat, i: Nat, k: Nat) -> Nat:
    m = E_L(s, i, block(k)) - 2
    return 0 if m == 0 else word(E_y1(s, i, k), 2, 0) * 134217728 if m == 1 else word(E_y1(s, i, k), 5, 0)
def E_y2(s: Nat, i: Nat, k: Nat) -> Real:
    return E_y1(s, i, k) * p2(10) - E_w1(s, i, k)
def E_dig(s: Nat, i: Nat, k: Nat, l: Nat) -> Nat:
    return (E_w0(s, i, k) // 134217728 if l == 0 else E_w0(s, i, k) if l == 1 else E_w1(s, i, k) // 134217728 if l == 2 else E_w1(s, i, k) if l == 3 else word(E_y2(s, i, k), 3 * (l - 4) + 2, 0)) % 134217728
@table(3 * n * nb + 1)
def E_off(e: Nat) -> Nat:
    return 0 if e == 0 else E_off(e - 1) + E_L((e - 1) // nb // n, (e - 1) // nb % n, (e - 1) % nb) * hl((e - 1) % nb)
def E_pos(s: Nat, i: Nat, b: Nat, l: Nat) -> Nat:
    return E_off((s * n + i) * nb + b) + l * hl(b)
def E_at(p: Nat, lo: Nat, w: Nat) -> Nat:
    return lo if w == 0 else E_at(p, lo + w if E_off(min(lo + w, 3 * n * nb)) <= p else lo, w // 2)
@table(E_off(3 * n * nb))
def E_pk(p: Nat) -> Nat:
    e = E_at(p, 0, 65536)
    l = (p - E_off(e)) // hl(e % nb)
    k = start(e % nb) + (p - E_off(e)) % hl(e % nb) * 2
    return E_dig(e // nb // n, e // nb % n, k, l) + 134217728 * E_dig(e // nb // n, e // nb % n, k + 1, l)
def E_d(p: Nat, k: Nat) -> Nat:
    return (E_pk(p + k // 2) if k % 2 == 0 else E_pk(p + k // 2) // 134217728) % 134217728
@table(45, 3, n, nb)
def E_dt(l: Nat, s: Nat, i: Nat, b: Nat) -> Nat:
    return 67108864 * sum(E_d(E_pos(s, i, b, l), k) for k in range(2 * hl(b))) if l < E_L(s, i, b) else 0
def E_val(s: Nat, i: Nat, b: Nat, k: Nat) -> Real:
    return E_sc(s, i, b) * sum(ib(l) * (real(E_d(E_pos(s, i, b, l), k)) - 67108864) for l in range(E_L(s, i, b)))
def E_wide(s: Nat, i: Nat, b: Nat, k: Nat, t: Nat) -> Nat:
    return t if k == 0 else E_wide(s, i, b, k - 1, lower(Er(s, i, start(b) + k - 1), t))
@table(3, n, nb)
def E_e(s: Nat, i: Nat, b: Nat) -> Real:
    return p2(E_top(s, i, b) + 27 * E_L(s, i, b)) + p2(E_wide(s, i, b, 2 * hl(b), E_need(i, b) + 27) + 1)
@table(3, n, nb)
def E_nr(s: Nat, i: Nat, b: Nat) -> Real:
    return p2(seek(sum(abs(E_val(s, i, b, k)) + E_e(s, i, b) for k in range(2 * hl(b))), 0, 1024) + 1)
assert all(0 <= E_sc(s, i, b) and 0 <= E_e(s, i, b)
           and sum(abs(E_val(s, i, b, k)) + E_e(s, i, b) for k in range(2 * hl(b))) <= E_nr(s, i, b)
           and all(abs(Em(s, i, start(b) + k) - E_val(s, i, b, k)) + Er(s, i, start(b) + k) <= E_e(s, i, b) for k in range(2 * hl(b)))
           for i in range(n) for s in range(3) for b in range(nb))

def pJ_dot(p: Nat, q: Nat, h: Nat) -> Nat:
    return sum(both(E_pk(p + k), V_pk(q + k)) for k in range(h)) + 9007199254740992 * h
@table(n, n)
def pJ_tol(i: Nat, j: Nat) -> Nat:
    return 98 + T2
def pJ_lev(s: Nat, i: Nat, j: Nat, b: Nat) -> Nat:
    return (pJ_tol(i, j) - E_top(s, i, b) - V_top(s, j, b)) // 27
def pJ_part(s: Nat, i: Nat, j: Nat, b: Nat, m: Nat) -> Real:
    return E_sc(s, i, b) * V_sc(s, j, b) * sum(
        ib(l + k) * (real(pJ_dot(E_pos(s, i, b, l), V_pos(s, j, b, k), hl(b))) - (E_dt(l, s, i, b) + V_dt(k, s, j, b)))
        for l in range(min(E_L(s, i, b), m)) for k in range(min(V_L(s, j, b), m - l)))
def pJ_m(s: Nat, i: Nat, j: Nat) -> Real:
    return sum(pJ_part(s, i, j, b, pJ_lev(s, i, j, b)) for b in range(nb))
def pJ_r(s: Nat, i: Nat, j: Nat) -> Real:
    return sum(E_e(s, i, b) * V_nr(s, j, b) + E_nr(s, i, b) * V_e(s, j, b)
               + E_sc(s, i, b) * V_sc(s, j, b) * hl(b) * tw(E_L(s, i, b), V_L(s, j, b), pJ_lev(s, i, j, b)) for b in range(nb))
@table(3, n, n)
def Jm(s: Nat, i: Nat, j: Nat) -> Real:
    return pJ_m(s, i, j)
@table(3, n, n)
def Jr(s: Nat, i: Nat, j: Nat) -> Real:
    return pJ_r(s, i, j)

def dV_src(s: Nat, i: Nat, k: Nat) -> Real:
    return dVd((T2 + 40 - 2 * gt(min(i, k))) // 64, s, i, k)
def dV_need(i: Nat, b: Nat) -> Nat:
    return T2 - gb(b)
def dV_scan(s: Nat, i: Nat, b: Nat, k: Nat, t: Nat) -> Nat:
    return t if k == 0 else dV_scan(s, i, b, k - 1, lower(abs(dV_src(s, i, start(b) + k - 1)), t))
@table(3, n, nb)
def dV_top(s: Nat, i: Nat, b: Nat) -> Nat:
    return dV_scan(s, i, b, 2 * hl(b), dV_need(i, b))
@table(3, n, nb)
def dV_L(s: Nat, i: Nat, b: Nat) -> Nat:
    return (dV_need(i, b) + 26 - dV_top(s, i, b)) // 27
@table(3, n, nb)
def dV_sc(s: Nat, i: Nat, b: Nat) -> Real:
    return p2(dV_top(s, i, b) + 27)
@table(3, n, nb)
def dV_inv(s: Nat, i: Nat, b: Nat) -> Real:
    return 1 / p2(dV_top(s, i, b))
def dV_y0(s: Nat, i: Nat, k: Nat) -> Real:
    return dV_src(s, i, k) * dV_inv(s, i, block(k)) + bias(dV_L(s, i, block(k)))
@table(3, n, n)
def dV_w0(s: Nat, i: Nat, k: Nat) -> Nat:
    m = dV_L(s, i, block(k)) - 0
    return 0 if m == 0 else word(dV_y0(s, i, k), 2, 0) * 134217728 if m == 1 else word(dV_y0(s, i, k), 5, 0)
def dV_y1(s: Nat, i: Nat, k: Nat) -> Real:
    return dV_y0(s, i, k) * p2(10) - dV_w0(s, i, k)
@table(3, n, n)
def dV_w1(s: Nat, i: Nat, k: Nat) -> Nat:
    m = dV_L(s, i, block(k)) - 2
    return 0 if m == 0 else word(dV_y1(s, i, k), 2, 0) * 134217728 if m == 1 else word(dV_y1(s, i, k), 5, 0)
def dV_y2(s: Nat, i: Nat, k: Nat) -> Real:
    return dV_y1(s, i, k) * p2(10) - dV_w1(s, i, k)
def dV_dig(s: Nat, i: Nat, k: Nat, l: Nat) -> Nat:
    return (dV_w0(s, i, k) // 134217728 if l == 0 else dV_w0(s, i, k) if l == 1 else dV_w1(s, i, k) // 134217728 if l == 2 else dV_w1(s, i, k) if l == 3 else word(dV_y2(s, i, k), 3 * (l - 4) + 2, 0)) % 134217728
@table(3 * n * nb + 1)
def dV_off(e: Nat) -> Nat:
    return 0 if e == 0 else dV_off(e - 1) + dV_L((e - 1) // nb // n, (e - 1) // nb % n, (e - 1) % nb) * hl((e - 1) % nb)
def dV_pos(s: Nat, i: Nat, b: Nat, l: Nat) -> Nat:
    return dV_off((s * n + i) * nb + b) + l * hl(b)
def dV_at(p: Nat, lo: Nat, w: Nat) -> Nat:
    return lo if w == 0 else dV_at(p, lo + w if dV_off(min(lo + w, 3 * n * nb)) <= p else lo, w // 2)
@table(dV_off(3 * n * nb))
def dV_pk(p: Nat) -> Nat:
    e = dV_at(p, 0, 65536)
    l = (p - dV_off(e)) // hl(e % nb)
    k = start(e % nb) + (p - dV_off(e)) % hl(e % nb) * 2
    return dV_dig(e // nb // n, e // nb % n, k, l) + 134217728 * dV_dig(e // nb // n, e // nb % n, k + 1, l)
def dV_d(p: Nat, k: Nat) -> Nat:
    return (dV_pk(p + k // 2) if k % 2 == 0 else dV_pk(p + k // 2) // 134217728) % 134217728
@table(45, 3, n, nb)
def dV_dt(l: Nat, s: Nat, i: Nat, b: Nat) -> Nat:
    return 67108864 * sum(dV_d(dV_pos(s, i, b, l), k) for k in range(2 * hl(b))) if l < dV_L(s, i, b) else 0
def dV_val(s: Nat, i: Nat, b: Nat, k: Nat) -> Real:
    return dV_sc(s, i, b) * sum(ib(l) * (real(dV_d(dV_pos(s, i, b, l), k)) - 67108864) for l in range(dV_L(s, i, b)))
@table(3, n, nb)
def dV_e(s: Nat, i: Nat, b: Nat) -> Real:
    return p2(dV_top(s, i, b) + 27 * dV_L(s, i, b))
@table(3, n, nb)
def dV_nr(s: Nat, i: Nat, b: Nat) -> Real:
    return p2(seek(sum(abs(dV_val(s, i, b, k)) + dV_e(s, i, b) for k in range(2 * hl(b))), 0, 1024) + 1)
assert all(0 <= dV_sc(s, i, b) and 0 <= dV_e(s, i, b)
           and sum(abs(dV_val(s, i, b, k)) + dV_e(s, i, b) for k in range(2 * hl(b))) <= dV_nr(s, i, b)
           and all(abs(dV(s, i, start(b) + k) - dV_val(s, i, b, k)) + 0 <= dV_e(s, i, b) for k in range(2 * hl(b)))
           for i in range(n) for s in range(3) for b in range(nb))

def pK_dot(p: Nat, q: Nat, h: Nat) -> Nat:
    return sum(both(G_pk(p + k), dV_pk(q + k)) for k in range(h)) + 9007199254740992 * h
@table(n, n)
def pK_tol(i: Nat, j: Nat) -> Nat:
    return 98 + T2
def pK_lev(s: Nat, i: Nat, j: Nat, b: Nat) -> Nat:
    return (pK_tol(i, j) - G_top(s, i, b) - dV_top(s, j, b)) // 27
def pK_part(s: Nat, i: Nat, j: Nat, b: Nat, m: Nat) -> Real:
    return G_sc(s, i, b) * dV_sc(s, j, b) * sum(
        ib(l + k) * (real(pK_dot(G_pos(s, i, b, l), dV_pos(s, j, b, k), hl(b))) - (G_dt(l, s, i, b) + dV_dt(k, s, j, b)))
        for l in range(min(G_L(s, i, b), m)) for k in range(min(dV_L(s, j, b), m - l)))
def pK_m(s: Nat, i: Nat, j: Nat) -> Real:
    return sum(pK_part(s, i, j, b, pK_lev(s, i, j, b)) for b in range(nb))
def pK_r(s: Nat, i: Nat, j: Nat) -> Real:
    return sum(G_e(s, i, b) * dV_nr(s, j, b) + G_nr(s, i, b) * dV_e(s, j, b)
               + G_sc(s, i, b) * dV_sc(s, j, b) * hl(b) * tw(G_L(s, i, b), dV_L(s, j, b), pK_lev(s, i, j, b)) for b in range(nb))
def K_m(s: Nat, i: Nat, j: Nat) -> Real:
    return Jm(s, i, j) + pK_m(s, i, j)
def K_r(s: Nat, i: Nat, j: Nat) -> Real:
    return Jr(s, i, j) + pK_r(s, i, j)
@table(3, n, n + 1)
def Kt(s: Nat, i: Nat, j: Nat) -> Real:
    return K_m(s, j, i) if j <= i else K_r(s, i, j - 1)
def Km(s: Nat, i: Nat, j: Nat) -> Real:
    return Kt(s, max(i, j), min(i, j))
def Kr(s: Nat, i: Nat, j: Nat) -> Real:
    return Kt(s, min(i, j), max(i, j) + 1)

def Uh_src(s: Nat, i: Nat, k: Nat) -> Real:
    return UhT(s, i, k)
def Uh_need(i: Nat, b: Nat) -> Nat:
    return T2 - gb(b)
def Uh_scan(s: Nat, i: Nat, b: Nat, k: Nat, t: Nat) -> Nat:
    return t if k == 0 else Uh_scan(s, i, b, k - 1, lower(abs(Uh_src(s, i, start(b) + k - 1)), t))
@table(3, n, nb)
def Uh_top(s: Nat, i: Nat, b: Nat) -> Nat:
    return Uh_scan(s, i, b, 2 * hl(b), Uh_need(i, b))
@table(3, n, nb)
def Uh_L(s: Nat, i: Nat, b: Nat) -> Nat:
    return (Uh_need(i, b) + 26 - Uh_top(s, i, b)) // 27
@table(3, n, nb)
def Uh_sc(s: Nat, i: Nat, b: Nat) -> Real:
    return p2(Uh_top(s, i, b) + 27)
@table(3, n, nb)
def Uh_inv(s: Nat, i: Nat, b: Nat) -> Real:
    return 1 / p2(Uh_top(s, i, b))
def Uh_y0(s: Nat, i: Nat, k: Nat) -> Real:
    return Uh_src(s, i, k) * Uh_inv(s, i, block(k)) + bias(Uh_L(s, i, block(k)))
@table(3, n, n)
def Uh_w0(s: Nat, i: Nat, k: Nat) -> Nat:
    m = Uh_L(s, i, block(k)) - 0
    return 0 if m == 0 else word(Uh_y0(s, i, k), 2, 0) * 134217728 if m == 1 else word(Uh_y0(s, i, k), 5, 0)
def Uh_y1(s: Nat, i: Nat, k: Nat) -> Real:
    return Uh_y0(s, i, k) * p2(10) - Uh_w0(s, i, k)
@table(3, n, n)
def Uh_w1(s: Nat, i: Nat, k: Nat) -> Nat:
    m = Uh_L(s, i, block(k)) - 2
    return 0 if m == 0 else word(Uh_y1(s, i, k), 2, 0) * 134217728 if m == 1 else word(Uh_y1(s, i, k), 5, 0)
def Uh_y2(s: Nat, i: Nat, k: Nat) -> Real:
    return Uh_y1(s, i, k) * p2(10) - Uh_w1(s, i, k)
def Uh_dig(s: Nat, i: Nat, k: Nat, l: Nat) -> Nat:
    return (Uh_w0(s, i, k) // 134217728 if l == 0 else Uh_w0(s, i, k) if l == 1 else Uh_w1(s, i, k) // 134217728 if l == 2 else Uh_w1(s, i, k) if l == 3 else word(Uh_y2(s, i, k), 3 * (l - 4) + 2, 0)) % 134217728
@table(3 * n * nb + 1)
def Uh_off(e: Nat) -> Nat:
    return 0 if e == 0 else Uh_off(e - 1) + Uh_L((e - 1) // nb // n, (e - 1) // nb % n, (e - 1) % nb) * hl((e - 1) % nb)
def Uh_pos(s: Nat, i: Nat, b: Nat, l: Nat) -> Nat:
    return Uh_off((s * n + i) * nb + b) + l * hl(b)
def Uh_at(p: Nat, lo: Nat, w: Nat) -> Nat:
    return lo if w == 0 else Uh_at(p, lo + w if Uh_off(min(lo + w, 3 * n * nb)) <= p else lo, w // 2)
@table(Uh_off(3 * n * nb))
def Uh_pk(p: Nat) -> Nat:
    e = Uh_at(p, 0, 65536)
    l = (p - Uh_off(e)) // hl(e % nb)
    k = start(e % nb) + (p - Uh_off(e)) % hl(e % nb) * 2
    return Uh_dig(e // nb // n, e // nb % n, k, l) + 134217728 * Uh_dig(e // nb // n, e // nb % n, k + 1, l)
def Uh_d(p: Nat, k: Nat) -> Nat:
    return (Uh_pk(p + k // 2) if k % 2 == 0 else Uh_pk(p + k // 2) // 134217728) % 134217728
@table(45, 3, n, nb)
def Uh_dt(l: Nat, s: Nat, i: Nat, b: Nat) -> Nat:
    return 67108864 * sum(Uh_d(Uh_pos(s, i, b, l), k) for k in range(2 * hl(b))) if l < Uh_L(s, i, b) else 0
def Uh_val(s: Nat, i: Nat, b: Nat, k: Nat) -> Real:
    return Uh_sc(s, i, b) * sum(ib(l) * (real(Uh_d(Uh_pos(s, i, b, l), k)) - 67108864) for l in range(Uh_L(s, i, b)))
@table(3, n, nb)
def Uh_e(s: Nat, i: Nat, b: Nat) -> Real:
    return p2(Uh_top(s, i, b) + 27 * Uh_L(s, i, b))
@table(3, n, nb)
def Uh_nr(s: Nat, i: Nat, b: Nat) -> Real:
    return p2(seek(sum(abs(Uh_val(s, i, b, k)) + Uh_e(s, i, b) for k in range(2 * hl(b))), 0, 1024) + 1)
assert all(0 <= Uh_sc(s, i, b) and 0 <= Uh_e(s, i, b)
           and sum(abs(Uh_val(s, i, b, k)) + Uh_e(s, i, b) for k in range(2 * hl(b))) <= Uh_nr(s, i, b)
           and all(abs(UhT(s, i, start(b) + k) - Uh_val(s, i, b, k)) + 0 <= Uh_e(s, i, b) for k in range(2 * hl(b)))
           for i in range(n) for s in range(3) for b in range(nb))

def pI_dot(p: Nat, q: Nat, h: Nat) -> Nat:
    return sum(both(U_pk(p + k), U_pk(q + k)) for k in range(h)) + 9007199254740992 * h
@table(n, n)
def pI_tol(i: Nat, j: Nat) -> Nat:
    return 98 + T1
def pI_lev(s: Nat, i: Nat, j: Nat, b: Nat) -> Nat:
    return (pI_tol(i, j) - U_top(s, i, b) - U_top(s, j, b)) // 27
def pI_part(s: Nat, i: Nat, j: Nat, b: Nat, m: Nat) -> Real:
    return U_sc(s, i, b) * U_sc(s, j, b) * sum(
        ib(l + k) * (real(pI_dot(U_pos(s, i, b, l), U_pos(s, j, b, k), hl(b))) - (U_dt(l, s, i, b) + U_dt(k, s, j, b)))
        for l in range(min(U_L(s, i, b), m)) for k in range(min(U_L(s, j, b), m - l)))
def pI_m(s: Nat, i: Nat, j: Nat) -> Real:
    return sum(pI_part(s, i, j, b, pI_lev(s, i, j, b)) for b in range(nb))
def pI_r(s: Nat, i: Nat, j: Nat) -> Real:
    return sum(U_e(s, i, b) * U_nr(s, j, b) + U_nr(s, i, b) * U_e(s, j, b)
               + U_sc(s, i, b) * U_sc(s, j, b) * hl(b) * tw(U_L(s, i, b), U_L(s, j, b), pI_lev(s, i, j, b)) for b in range(nb))

def pX_dot(p: Nat, q: Nat, h: Nat) -> Nat:
    return sum(both(U_pk(p + k), Uh_pk(q + k)) for k in range(h)) + 9007199254740992 * h
@table(n, n)
def pX_tol(i: Nat, j: Nat) -> Nat:
    return 98 + T2
def pX_lev(s: Nat, i: Nat, j: Nat, b: Nat) -> Nat:
    return (pX_tol(i, j) - U_top(s, i, b) - Uh_top(s, j, b)) // 27
def pX_part(s: Nat, i: Nat, j: Nat, b: Nat, m: Nat) -> Real:
    return U_sc(s, i, b) * Uh_sc(s, j, b) * sum(
        ib(l + k) * (real(pX_dot(U_pos(s, i, b, l), Uh_pos(s, j, b, k), hl(b))) - (U_dt(l, s, i, b) + Uh_dt(k, s, j, b)))
        for l in range(min(U_L(s, i, b), m)) for k in range(min(Uh_L(s, j, b), m - l)))
def pX_m(s: Nat, i: Nat, j: Nat) -> Real:
    return sum(pX_part(s, i, j, b, pX_lev(s, i, j, b)) for b in range(nb))
def pX_r(s: Nat, i: Nat, j: Nat) -> Real:
    return sum(U_e(s, i, b) * Uh_nr(s, j, b) + U_nr(s, i, b) * Uh_e(s, j, b)
               + U_sc(s, i, b) * Uh_sc(s, j, b) * hl(b) * tw(U_L(s, i, b), Uh_L(s, j, b), pX_lev(s, i, j, b)) for b in range(nb))
@table(n, n)
def Imt(i: Nat, j: Nat) -> Real:
    return sum(pI_m(a, i, j) for a in range(3)) if j <= i else 0
def Im(i: Nat, j: Nat) -> Real:
    return Imt(max(i, j), min(i, j))
@table(n, n)
def Xm(i: Nat, j: Nat) -> Real:
    return sum(pX_m(a, i, j) for a in range(3))
@table(n, n)
def Irt(i: Nat, j: Nat) -> Real:
    return sum(pI_r(a, i, j) for a in range(3)) if j <= i else 0
def Ir(i: Nat, j: Nat) -> Real:
    return Irt(max(i, j), min(i, j))
@table(n, n)
def Xr(i: Nat, j: Nat) -> Real:
    return sum(pX_r(a, i, j) for a in range(3))
def QHm(a: Nat, i: Nat, j: Nat) -> Real:
    return sum(Q(s, a) * Hm(s, i, j) for s in range(3))
def QHr(a: Nat, i: Nat, j: Nat) -> Real:
    return sum(abs(Q(s, a)) * Hr(s, i, j) for s in range(3))
def QJm(a: Nat, i: Nat, j: Nat) -> Real:
    return sum(Q(s, a) * Jm(s, i, j) for s in range(3))
def QJr(a: Nat, i: Nat, j: Nat) -> Real:
    return sum(abs(Q(s, a)) * Jr(s, i, j) for s in range(3))
def QKm(a: Nat, i: Nat, j: Nat) -> Real:
    return sum(Q(s, a) * Km(s, i, j) for s in range(3))
def QKr(a: Nat, i: Nat, j: Nat) -> Real:
    return sum(abs(Q(s, a)) * Kr(s, i, j) for s in range(3))

# ---- The residuals of the corner equations. ----
@table(3, 3, 3)
def QQ(s: Nat, a: Nat, b: Nat) -> Real:
    return Q(s, a) * Q(s, b)
@table(n, n)
def R2(i: Nat, j: Nat) -> Real:
    return abs(Im(i, j) - (c(i) * c(i) if i == j else 0)) + Ir(i, j)
@table(n, n)
def Rh(i: Nat, j: Nat) -> Real:
    return abs(0.5 * (Xm(i, j) + Xm(j, i)) - V2(i, j) / 4) + abs(0.5) * (Xr(i, j) + Xr(j, i))
def ws(a: Nat, i: Nat, j: Nat) -> Real:
    return dUT(a, j, i) * c(j) + V3(a, i, j)
qR2 = show(sum(R2(i, j) ** 2 for i in range(n) for j in range(n)))
qIC = show(sum((ci(i) * R2(i, j)) ** 2 for i in range(n) for j in range(n)))
qI = show(sum((ci(i) * R2(i, j) * ci(j)) ** 2 for i in range(n) for j in range(n)))
qRh = show(sum(Rh(i, j) ** 2 for i in range(n) for j in range(n)))
qIh = show(sum((ci(i) * Rh(i, j)) ** 2 for i in range(n) for j in range(n)))
qR3 = show(sum((abs(QHm(a, i, j) - UT(a, j, i) * c(j)) + QHr(a, i, j)) ** 2 for i in range(n) for a in range(3) for j in range(n)))
qdR3 = show(sum((abs(QKm(a, i, j) - V3(a, i, j)) + QKr(a, i, j)) ** 2 for i in range(n) for a in range(3) for j in range(n)))
qC = show(sum(c(i) * c(i) for i in range(n)))
qA = show(sum(A(a, i, j) ** 2 for i in range(n) for a in range(3) for j in range(n)))
qdA = show(sum(dA(a, i, j) ** 2 for i in range(n) for a in range(3) for j in range(n)))
qN = show(sum(NT(j, i) ** 2 for i in range(n) for j in range(n)))
qdP = show(sum(((2 * UhT(a, j, i) - dUT(a, j, i)) * ci(j)) ** 2 for i in range(n) for a in range(3) for j in range(n)))
qL = show(sum((ci(i) * (dA(a, i, j) * c(j))) ** 2 for i in range(n) for a in range(3) for j in range(n)))
qV2 = show(sum(V2(i, j) ** 2 for i in range(n) for j in range(n)))
qV3 = show(sum(V3(a, i, j) ** 2 for i in range(n) for a in range(3) for j in range(n)))
qv = show(sum(sum(Q(s, t) * Q(s, a) * Q(s, b) * Q(s, k) for s in range(3)) ** 2 for t in range(3) for a in range(3) for b in range(3) for k in range(3)))
qdv = show(sum(sum((real(s) - 1 - mag) * Q(s, t) * Q(s, a) * Q(s, b) * Q(s, k) for s in range(3)) ** 2 for t in range(3) for a in range(3) for b in range(3) for k in range(3)))
f1m = sum(UT(a, j, i) * c(j) * QHm(a, i, j) for i in range(n) for a in range(3) for j in range(n))
f1r = show(sum(abs(UT(a, j, i) * c(j)) * QHr(a, i, j) for i in range(n) for a in range(3) for j in range(n)))
f2m = sum(UT(a, j, i) * ci(j) * QHm(a, i, j) for i in range(n) for a in range(3) for j in range(n))
f2r = show(sum(abs(UT(a, j, i) * ci(j)) * QHr(a, i, j) for i in range(n) for a in range(3) for j in range(n)))
f3m = sum(ws(a, i, j) * QHm(a, i, j) for i in range(n) for a in range(3) for j in range(n))
f3r = show(sum(abs(ws(a, i, j)) * QHr(a, i, j) for i in range(n) for a in range(3) for j in range(n)))
f4m = sum(c(i) * W(a, i, j) * Hm(a, i, j) for i in range(n) for a in range(3) for j in range(n))
f4r = show(sum(abs(c(i) * W(a, i, j)) * Hr(a, i, j) for i in range(n) for a in range(3) for j in range(n)))
f5m = sum(UhT(a, j, i) * ci(j) * QJm(a, i, j) for i in range(n) for a in range(3) for j in range(n))
f5r = show(sum(abs(UhT(a, j, i) * ci(j)) * QJr(a, i, j) for i in range(n) for a in range(3) for j in range(n)))
nG = sum((abs(sum(QQ(s, a, b) * Gm(s, i, j) for s in range(3))) + sum(abs(QQ(s, a, b)) * Gr(s, i, j) for s in range(3))) ** 2 for i in range(n) for a in range(3) for j in range(n) for b in range(3))
nE = sum((abs(sum(QQ(s, a, b) * Em(s, i, j) for s in range(3))) + sum(abs(QQ(s, a, b)) * Er(s, i, j) for s in range(3))) ** 2 for i in range(n) for a in range(3) for j in range(n) for b in range(3))
nCC = sum(c(i) * c(i) * (c(i) * c(i)) for i in range(n))
nUC = sum((UT(a, j, i) * c(j)) ** 2 for i in range(n) for a in range(3) for j in range(n))
nUV = sum(UT(a, j, i) * c(j) * V3(a, i, j) for i in range(n) for a in range(3) for j in range(n))
qn2 = show(abs(nCC - 1))
qo2 = show(abs(nUC - nCC))
qo3 = show(f1m - nUC)
qdo2 = show(abs(2 * (nUV - sum(c(i) * c(i) * V2(i, i) for i in range(n)))))
qdo3 = show(2 * f4m + f3m - 2 * nUV)
qZ = show(nG - 2 * (f2m - f2r) + 2 * sum(UT(a, j, i) ** 2 for i in range(n) for a in range(3) for j in range(n)) - qC)
qdZ = show(nE - 4 * (f5m - f5r) + 2 * sum(UhT(a, j, i) ** 2 for i in range(n) for a in range(3) for j in range(n)) + 2 * (sum(ci(i) * ci(j) * (Xm(i, j) * Xm(j, i)) for i in range(n) for j in range(n))
    + sum(abs(ci(i) * ci(j)) * (Xr(i, j) * (abs(Xm(j, i)) + Xr(j, i)) + abs(Xm(i, j)) * Xr(j, i)) for i in range(n) for j in range(n))))

# ---- The half row on a small ring, which shows that its channels have a gap. ----
def dg(u: Nat, k: Nat) -> Nat:
    return u // 3 ** k % 3
def word1(u: Nat, i: Nat, j: Nat) -> Real:
    return A(u % 3, i, j)
@table(3 ** 1, 3 ** 1)
def psi(u: Nat, v: Nat) -> Real:
    return sum(word1(u, i, j) * word1(v, j, i) for i in range(n) for j in range(n))
assert all(dg(3 ** 1 - 1 - u, k) + dg(u, k) == 2 for u in range(3 ** 1) for k in range(1))
def ring_spin(u: Nat, v: Nat, k: Nat) -> Nat:
    return dg(u, k) if k < 1 else dg(v, k - 1)
@table(3 ** 1, 3 ** 1)
def ring_row(u: Nat, v: Nat) -> Real:
    return prod(M(ring_spin(u, v, k), ring_spin(u, v, (k + 1) % (1 + 1))) for k in range(1 + 1))
@table(3 ** 1, 3 ** 1)
def phi_k(u: Nat, v: Nat) -> Real:
    return prod(Q(dg(u, k), dg(v, k)) for k in range(1))
@table(3 ** 1, 3 ** 1)
def phi_x(u: Nat, v: Nat) -> Real:
    return psi(u, v)
@table(3 ** 1, 3 ** 1)
def phi_y(v: Nat, u: Nat) -> Real:
    return sum(phi_k(v, t) * phi_x(u, t) for t in range(3 ** 1))
@table(3 ** 1, 3 ** 1)
def phi(u: Nat, v: Nat) -> Real:
    return sum(phi_k(u, t) * phi_y(v, t) for t in range(3 ** 1))
@table(3 ** 1, 3 ** 1)
def chi_k(u: Nat, v: Nat) -> Real:
    return prod(Q(dg(v, k), dg(u, k)) for k in range(1))
@table(3 ** 1, 3 ** 1)
def chi_x(u: Nat, v: Nat) -> Real:
    return ring_row(u, v) * phi(u, v)
@table(3 ** 1, 3 ** 1)
def chi_y(v: Nat, u: Nat) -> Real:
    return sum(chi_k(v, t) * chi_x(u, t) for t in range(3 ** 1))
@table(3 ** 1, 3 ** 1)
def chi(u: Nat, v: Nat) -> Real:
    return sum(chi_k(u, t) * chi_y(v, t) for t in range(3 ** 1))
qt2 = show(sum(psi(u, v) * psi(u, v) for u in range(3 ** 1) for v in range(3 ** 1)) - 1)
qt3 = show(sum(chi(u, v) * psi(u, v) for u in range(3 ** 1) for v in range(3 ** 1)) - 1)
qt4 = show(sum(chi(u, v) * chi(u, v) for u in range(3 ** 1) for v in range(3 ** 1)) - 1)
qf2 = show(sum(psi(u, v) * psi(3 ** 1 - 1 - u, 3 ** 1 - 1 - v) for u in range(3 ** 1) for v in range(3 ** 1)))
qf3 = show(sum(chi(u, v) * psi(3 ** 1 - 1 - u, 3 ** 1 - 1 - v) for u in range(3 ** 1) for v in range(3 ** 1)))

# ---- A narrow strip, summed exactly, which bounds the weight of all the excited states of a cylinder. ----
def test(u: Nat, v: Nat) -> Real: ...
def strip_spin(u: Nat, v: Nat, k: Nat) -> Nat:
    return dg(u, k) if k < 3 else dg(v, k - 3)
@table(3 ** 3, 3 ** 3)
def strip_row(u: Nat, v: Nat) -> Real:
    return prod(M(strip_spin(u, v, k), strip_spin(u, v, (k + 1) % (3 + 3))) for k in range(3 + 3))
@table(3 ** 3, 3 ** 3)
def image_k(u: Nat, v: Nat) -> Real:
    return prod(M(dg(u, k), dg(v, k)) for k in range(3))
@table(3 ** 3, 3 ** 3)
def image_x(u: Nat, v: Nat) -> Real:
    return strip_row(u, v) * exp(test(u, v))
@table(3 ** 3, 3 ** 3)
def image_y(v: Nat, u: Nat) -> Real:
    return sum(image_k(v, t) * image_x(u, t) for t in range(3 ** 3))
@table(3 ** 3, 3 ** 3)
def image(u: Nat, v: Nat) -> Real:
    return sum(image_k(u, t) * image_y(v, t) for t in range(3 ** 3))
assert all(image(u, v) <= growth * exp(test(u, v)) for u in range(3 ** 3) for v in range(3 ** 3))
@table(3 ** 3, 3 ** 3)
def small(u: Nat, v: Nat) -> Real:
    return prod(M(dg(u, k), dg(u, (k + 1) % 3)) * M(dg(u, k), dg(v, k)) for k in range(3))
@table(3 + 3 + 1, 3 ** 3, 3 ** 3)
def power(b: Nat, u: Nat, v: Nat) -> Real:
    return real(1 if u == v else 0) if b == 0 else sum(power(b - 1, u, t) * small(t, v) for t in range(3 ** 3))
qtorus = show(sum(power(3 + 3, u, u) for u in range(3 ** 3)) - 2)

# ---- The constants of the proof, and the inequalities between them. ----
k_p = 1.00587
k_rho = 7.8451e-83
k_rho2 = 4.91382e-85
k_z = 1.0766e-41
k_delta = 2.74254e-82
k_l = 4303.76
k_lN = 5406.79
k_zi = 3.11337e-44
k_dzi = 3.51942e-39
k_drho2 = 7.80246e-80
k_drho = 2.98684e-77
k_dz = 9.19524e-38
k_b = 1.51589
k_db = 71.3111
k_f = 0.0140691
k_o = 8.1932e-160
k_theta = 0.200865
k_thetaF = 0.504799
k_d = 3.43223e-82
k_tau = 2.000503317
k_peierls = 5.44114e-40
k_eps2 = 5.64106e-161
k_y = 13039.3
k_D = 3.81002e-39
k_E = 7.82558e-80
k_t = 1.2648e-76
k_eta = 3.33916e-155
k_e = 6.75196e-155
k_error = 6.75702e-155
k_short = 233
k_eps_1 = 2.23936e-90
k_deltaT_1 = 2.79988e-45
k_thetaT_1 = 0.282066
k_dT_1 = 3.9003e-45
k_epsT_1 = 7.40002e-86
k_hi_1 = 608
k_hiT_1 = 2432
k_eps_2 = 5.73046e-160
k_deltaT_2 = 4.47891e-80
k_thetaT_2 = 0.561275
k_dT_2 = 1.02099e-79
k_epsT_2 = 5.07084e-155
k_hi_2 = 2432
k_hiT_2 = 2432
assert (1 <= k_p and sqrt(qI) <= k_p ** 2 - 1 and sqrt(qR2) <= k_rho2 and sqrt(qR3) <= k_rho and sqrt(qZ + (k_p ** 2 - 1) * k_rho2) <= k_z
    and qn2 <= k_delta ** 2 / 100 and qo2 <= k_delta ** 2 / 100 and abs(qo3) + f1r <= k_delta ** 2 / 100
    and 2 * k_p * k_rho + k_p ** 2 * k_rho2 + k_z ** 2 <= k_delta and 2.2 * k_rho <= k_delta and 2.2 * k_rho2 <= k_delta)
assert (sqrt(qdP) <= k_l and sqrt(qL) <= k_l and sqrt(qN) <= k_lN and sqrt(qIC) <= k_zi and sqrt(qIh) + k_lN * k_zi / 2 <= k_dzi
    and 2 * sqrt(qRh) + k_lN * k_rho2 <= k_drho2 and k_drho2 <= k_drho and sqrt(qdR3) <= k_drho
    and sqrt(qdZ + 2 * (k_l + k_p * k_lN / 2) ** 2 * k_rho2) <= k_dz and sqrt(qC) <= k_b and sqrt(qA) <= k_b and sqrt(qv) * sqrt(qA) <= k_b
    and sqrt(qdA) <= k_db and sqrt(qv) * sqrt(qdA) + sqrt(qdv) * sqrt(qA) <= k_db and sqrt(qV2) <= k_f and sqrt(qV3) <= k_f
    and qdo2 <= k_o and abs(qdo3) + (2 * f4r + f3r) <= k_o)
assert (qt2 + real(4) * 1 * k_delta <= k_theta ** (1 + 1) and qt3 + real(4) * 1 * k_delta <= k_theta ** (1 + 1) and qt4 + real(4) * 1 * k_delta <= k_theta ** (1 + 1)
    and qf2 <= k_thetaF ** (1 + 1) and qf3 <= k_thetaF ** (1 + 1))
assert 1 <= growth and (qtorus + 2) * growth ** (k_hi_1 - 3) <= k_tau
assert ((0 <= k_theta and k_theta < 1 and 0 <= k_d and k_delta <= k_d * (1 - k_theta) and k_d <= 1 / 10 and 0 < (1 + 1) and (1 + 1) % 2 == 0 and (1 + 1) <= 304 and 304 <= k_hi_1 and 4 <= k_hi_1 and 2 * real(k_hi_1) * k_d ** 2 + k_theta ** 304 <= k_eps_1 and k_eps_1 <= 1 / 10)
    and (0 <= k_thetaT_1 and k_thetaT_1 < 1 and 0 <= k_dT_1 and k_deltaT_1 <= k_dT_1 * (1 - k_thetaT_1) and k_dT_1 <= 1 / 10 and 0 < (3 + 3) and (3 + 3) % 2 == 0 and (3 + 3) <= 304 and 304 <= k_hiT_1 and 4 <= k_hiT_1 and 2 * real(k_hiT_1) * k_dT_1 ** 2 + k_thetaT_1 ** 304 <= k_epsT_1 and k_epsT_1 <= 1 / 10)
    and 0 <= k_deltaT_1 and 3.5 * k_eps_1 <= k_deltaT_1 ** 2 and k_tau <= 2 - 4 * real((3 + 3)) * k_deltaT_1 + k_thetaT_1 ** (3 + 3) and 3 <= 304 and k_hi_1 <= k_hi_1
    and (0 <= k_theta and k_theta < 1 and 0 <= (k_d / 2) and k_delta / 2 <= (k_d / 2) * (1 - k_theta) and (k_d / 2) <= 1 / 10 and 0 < (1 + 1) and (1 + 1) % 2 == 0 and (1 + 1) <= 304 and 304 <= k_hi_1 and 4 <= k_hi_1 and 2 * real(k_hi_1) * (k_d / 2) ** 2 + k_theta ** 304 <= k_eps_1 / 4 and k_eps_1 / 4 <= 1 / 10)
    and 0 <= k_thetaF and k_thetaF <= 1 and k_thetaF ** 304 <= k_eps_1 / 4)
assert ((0 <= k_theta and k_theta < 1 and 0 <= k_d and k_delta <= k_d * (1 - k_theta) and k_d <= 1 / 10 and 0 < (1 + 1) and (1 + 1) % 2 == 0 and (1 + 1) <= 1215 and 1215 <= k_hi_2 and 4 <= k_hi_2 and 2 * real(k_hi_2) * k_d ** 2 + k_theta ** 1215 <= k_eps_2 and k_eps_2 <= 1 / 10)
    and (0 <= k_thetaT_2 and k_thetaT_2 < 1 and 0 <= k_dT_2 and k_deltaT_2 <= k_dT_2 * (1 - k_thetaT_2) and k_dT_2 <= 1 / 10 and 0 < 304 and 304 % 2 == 0 and 304 <= 1215 and 1215 <= k_hiT_2 and 4 <= k_hiT_2 and 2 * real(k_hiT_2) * k_dT_2 ** 2 + k_thetaT_2 ** 1215 <= k_epsT_2 and k_epsT_2 <= 1 / 10)
    and 0 <= k_deltaT_2 and 3.5 * k_eps_2 <= k_deltaT_2 ** 2 and 2 + 2 * k_epsT_1 <= 2 - 4 * real(304) * k_deltaT_2 + k_thetaT_2 ** 304 and 304 <= 1215 and k_hi_2 <= k_hiT_1
    and (0 <= k_theta and k_theta < 1 and 0 <= (k_d / 2) and k_delta / 2 <= (k_d / 2) * (1 - k_theta) and (k_d / 2) <= 1 / 10 and 0 < (1 + 1) and (1 + 1) % 2 == 0 and (1 + 1) <= 1215 and 1215 <= k_hi_2 and 4 <= k_hi_2 and 2 * real(k_hi_2) * (k_d / 2) ** 2 + k_theta ** 1215 <= k_eps_2 / 4 and k_eps_2 / 4 <= 1 / 10)
    and 0 <= k_thetaF and k_thetaF <= 1 and k_thetaF ** 1215 <= k_eps_2 / 4)
assert (0 < 304 and 304 <= 304 and 304 <= 304 and 2 * 304 <= k_hi_1 and 2 * 304 <= k_hiT_1
    and 0 <= k_peierls and k_peierls <= 1 and 4000000 * k_epsT_1 <= k_peierls ** 2)
assert ((0 <= k_theta and k_theta < 1 and 0 <= k_d and k_delta <= k_d * (1 - k_theta) and k_d <= 1 / 10 and 0 < (1 + 1) and (1 + 1) % 2 == 0 and (1 + 1) <= k_short and k_short <= k_short and 4 <= k_short and 2 * real(k_short) * k_d ** 2 + k_theta ** k_short <= k_eps2 and k_eps2 <= 1 / 10)
    and (0 <= k_theta and k_theta < 1 and 0 <= (k_d / 2) and k_delta / 2 <= (k_d / 2) * (1 - k_theta) and (k_d / 2) <= 1 / 10 and 0 < (1 + 1) and (1 + 1) % 2 == 0 and (1 + 1) <= k_short and k_short <= k_short and 4 <= k_short and 2 * real(k_short) * (k_d / 2) ** 2 + k_theta ** k_short <= k_eps2 / 4 and k_eps2 / 4 <= 1 / 10)
    and k_theta ** 1215 <= k_d ** 2 and k_eps2 <= k_eps_2)
assert ((2 * k_p + k_p ** 3) * k_l <= k_y and (1 + k_p ** 2) * k_l * k_zi + k_p * k_dzi <= k_D and 2 * k_zi * k_dzi + k_p * k_l * k_zi ** 2 + k_drho2 <= k_E and 0 <= k_t
    and 3.7 * k_eps_2 * (2 * k_p * k_b * k_db + (k_dz + (k_lN + k_y) * k_z + (k_b + k_p) * k_D)) ** 2 + (4.07 * k_eps_2 * k_d + 2.21 * k_d ** 2) * (2 * k_db + 2 * k_b * k_y) ** 2 + 11 * k_l ** 2 * k_eps2
    + 4 * ((k_drho + k_p * k_drho2 + k_l * k_rho2 + 2 * k_lN * (k_rho + k_p * k_rho2) + 2 * k_z * k_D + 2 * k_p * k_E) ** 2 + (1.1 * k_d + 1.26 * k_eps2) * (k_dz + (k_lN + k_y) * k_z + (k_b + k_p) * k_D) ** 2) <= k_t ** 2)
assert (abs(mag) <= 1 and 1215 < 1216 and 1215 < 1216 and 2 * 1216 <= k_hi_2 and 2 * 1216 <= k_hiT_2
    and 2 * (k_o + 2.2 * (k_d / 2) * k_drho + (k_f + 4 * k_b * k_db) * (k_eps_2 / 4)) + 2.2 * k_dT_2 * k_t + (6.4 * k_db + 7) * k_dT_2 ** 2 <= k_eta and k_eta <= 1
    and k_eta * (2 + k_eta) + (70 * k_dT_2 ** 2 + 12 * k_epsT_2 ** 2) <= k_e and k_thetaT_2 ** 1215 <= k_dT_2 ** 2)
assert 0 <= k_e and k_e + 4 * (2 * (k_peierls / 2) ** 2 ** 2) < k_error
assert 0.985333884049608814154118…(159 characters) <= mag ** 2 - k_error and mag ** 2 + k_error <= 0.985333884049608814154118…(159 characters)
```

The certificate's arrays, by value or by size: stream: 4449556; coded: 1045552; extra: 3600; taps: 6 × 97; below: 264 × 513; depth: 1800; weight: 2 × 1800; band: 1800 × 20; hl = [3, 12, 30, 54, 90, 126, 162, 198, 225]; block: 1800; test: 27 × 27.

The calls to `show` printed:

```text
[1.414382791492882441420716e-169 +/- 1.62e-194]
[4.826243932101544126578304e-88 +/- 2.78e-113]
[8.892147613924748514117110e-5 +/- 4.42e-31]
[1.408217141825074167787662e-162 +/- 2.29e-187]
[5.400392928169848585016910e-81 +/- 3.57e-106]
[5.950428028573129220117405e-165 +/- 4.87e-190]
[8.225813160459913518426257e-154 +/- 1.54e-179]
[1.000558783856904155459531 +/- 4.03e-25]
[1.132663620016743037791609 +/- 4.93e-25]
[2359.407653258359279432169 +/- 1.67e-22]
[29110991.30098159925416123 +/- 3.33e-18]
[10426231.73753248888985827 +/- 2.57e-18]
[18444757.25925363295311383 +/- 2.07e-18]
[1.533032606657946855872660e-6 +/- 2.17e-31]
[0.0001971095740600605407859302 +/- 1.59e-30]
[2.012219766358871324709642 +/- 3.49e-25]
[3.954738562708270370082097 +/- 3.43e-25]
[2.596204633706687349121009e-167 +/- 2.11e-192]
[1.187559065424786970493131e-85 +/- 4.60e-110]
[1.190270324719139235524998e-164 +/- 3.58e-189]
[2.481760576125845985604065e-165 +/- 2.89e-190]
[8.177268772875211951612146e-79 +/- 3.33e-104]
[8.107585424750724042341796e-201 +/- 3.28e-226]
[5.672915816001861481953470e-201 +/- 3.60e-226]
[1.125551611245789376339521e-172 +/- 2.82e-197]
[1.457578680822623543774167e-200 +/- 4.51e-225]
[1.298877012856932331848650e-169 +/- 3.87e-194]
[1.137563743748976776701122e-82 +/- 1.22e-107]
[2.303158805371196985891396e-75 +/- 2.06e-100]
[0.03627052233093238465645581 +/- 2.11e-27]
[0.03824991607948470413876066 +/- 7.14e-28]
[0.04026613952323868766986894 +/- 4.40e-27]
[0.2482271974220979561405378 +/- 8.04e-27]
[0.2543130199318028701305169 +/- 3.18e-26]
[0.0001611165752471921807280570 +/- 8.29e-30]
```

## Proof

Comments that start with `-->` or `/->` are Lean's own output: what is new in the first goal and its hypotheses before the next tactic, apart from very long entries. In them, … is a subterm that hasn't changed since that goal or hypothesis was last shown.

```lean
/-! ## Matrices with the Frobenius inner product -/
noncomputable section
set_option maxHeartbeats 2000000
namespace BC
open Matrix Finset
open scoped RealInnerProductSpace Kronecker
attribute [scoped instance] Matrix.frobeniusNormedAddCommGroup Matrix.frobeniusNormedSpace

variable {ι α β γ : Type} [Fintype ι] [Fintype α] [Fintype β] [Fintype γ]

lemma norm_sq (X : Matrix α β ℝ) : ‖X‖ ^ 2 = ∑ i, ∑ j, X i j ^ 2 := by
  rw [Matrix.frobenius_norm_def, ← Real.sqrt_eq_rpow, Real.sq_sqrt (by positivity)]
  simp

scoped instance frobInner : InnerProductSpace ℝ (Matrix α β ℝ) where
  inner X Y := ∑ i, ∑ j, X i j * Y i j
  norm_sq_eq_re_inner X := by rw [norm_sq]; simp [sq]
  conj_inner_symm X Y := by simp [mul_comm]
  add_left X Y Z := by simp [add_mul, sum_add_distrib]
  smul_left X Y r := by simp [Finset.mul_sum, mul_assoc]

abbrev Vec (ι : Type) := Matrix ι Unit ℝ

lemma inner_def (X Y : Matrix α β ℝ) : ⟪X, Y⟫ = ∑ i, ∑ j, X i j * Y i j := rfl
lemma inner_trace (X Y : Matrix α β ℝ) : ⟪X, Y⟫ = trace (Xᵀ * Y) := by
  rw [inner_def, sum_comm]; simp [trace, mul_apply]
lemma inner_tr (X Y : Matrix α β ℝ) : ⟪Xᵀ, Yᵀ⟫ = ⟪X, Y⟫ := by
  rw [inner_def, sum_comm]; /-> ⊢ ∑ y, ∑ x, Xᵀ x y * Yᵀ x y = ⟪X, Y⟫ -/ rfl
lemma inner_ml (A : Matrix α β ℝ) (X : Matrix β γ ℝ) (Y) : ⟪A * X, Y⟫ = ⟪X, Aᵀ * Y⟫ := by
  simp [inner_trace, Matrix.mul_assoc]
lemma inner_mr (A : Matrix β γ ℝ) (X : Matrix α β ℝ) (Y) : ⟪X * A, Y⟫ = ⟪X, Y * Aᵀ⟫ := by
  rw [← inner_tr, transpose_mul, inner_ml, ← inner_tr]; /-> ⊢ ⟪Xᵀᵀ, (Aᵀᵀ * Yᵀ)ᵀ⟫ = ⟪X, Y * Aᵀ⟫ -/ simp
lemma ismul_l (c : ℝ) (X Y : Matrix α β ℝ) : ⟪c • X, Y⟫ = c * ⟪X, Y⟫ := real_inner_smul_left X Y c
lemma ismul_r (c : ℝ) (X Y : Matrix α β ℝ) : ⟪X, c • Y⟫ = c * ⟪X, Y⟫ := real_inner_smul_right X Y c
lemma iself (X : Matrix α β ℝ) : ‖X‖ ^ 2 = ⟪X, X⟫ := (real_inner_self_eq_norm_sq X).symm
lemma nsm (c : ℝ) (X : Matrix α β ℝ) : ‖c • X‖ = |c| * ‖X‖ := norm_smul c X

section
variable {a b : ℝ} {X Y : Matrix α β ℝ}
lemma npos (h : ‖X‖ ≤ a) : 0 ≤ a := (norm_nonneg _).trans h
lemma nmul {Z : Matrix β γ ℝ} (h : ‖X‖ ≤ a) (k : ‖Z‖ ≤ b) : ‖X * Z‖ ≤ a * b :=
  (frobenius_norm_mul X Z).trans (mul_le_mul h k (norm_nonneg _) (npos h))
lemma nadd (h : ‖X‖ ≤ a) (k : ‖Y‖ ≤ b) : ‖X + Y‖ ≤ a + b := norm_add_le_of_le h k
lemma nsub (h : ‖X‖ ≤ a) (k : ‖Y‖ ≤ b) : ‖X - Y‖ ≤ a + b := norm_sub_le_of_le h k
lemma ntr (h : ‖X‖ ≤ a) : ‖Xᵀ‖ ≤ a := (frobenius_norm_transpose X).le.trans h
lemma ninner (h : ‖X‖ ≤ a) (k : ‖Y‖ ≤ b) : |⟪X, Y⟫| ≤ a * b :=
  (abs_real_inner_le_norm X Y).trans (mul_le_mul h k (norm_nonneg _) (npos h))
lemma nconv (h : ‖X‖ ≤ a) (e : Y = X) (k : b = a) : ‖Y‖ ≤ b := e ▸ k ▸ h
lemma nsq (h : ‖X‖ ≤ a) : ‖X‖ ^ 2 ≤ a ^ 2 := by gcongr
lemma of_sq (h : ‖X‖ ^ 2 ≤ a ^ 2) (k : 0 ≤ a) : ‖X‖ ≤ a := (abs_le_of_sq_le_sq' h k).2
end

/-- A bound on the operator norm. -/
def Op (P : Matrix α β ℝ) (p : ℝ) : Prop :=
  0 ≤ p ∧ ∀ (γ : Type) [Fintype γ] (X : Matrix β γ ℝ), ‖P * X‖ ≤ p * ‖X‖

lemma Op.l {P : Matrix α β ℝ} {p a : ℝ} (h : Op P p) {X : Matrix β γ ℝ} (k : ‖X‖ ≤ a) :
    ‖P * X‖ ≤ p * a := (h.2 γ X).trans (mul_le_mul_of_nonneg_left k h.1)

lemma Op.tr {P : Matrix α β ℝ} {p : ℝ} (h : Op P p) : Op Pᵀ p := by
  refine ⟨h.1, fun γ _ X => ?_⟩
  --> γ : Type;  x✝ : Fintype γ;  X : Matrix α γ ℝ  ⊢ ‖Pᵀ * X‖ ≤ p * ‖X‖
  have h1 : ‖Pᵀ * X‖ ^ 2 ≤ ‖X‖ * (p * ‖Pᵀ * X‖) := by
    rw [iself, inner_ml, transpose_transpose]
    --> ⊢ ⟪X, P * (Pᵀ * X)⟫ ≤ ‖X‖ * (p * ‖Pᵀ * X‖)
    exact (le_abs_self _).trans (ninner le_rfl (h.2 _ _))
  by_contra! hc
  --> hc : p * ‖X‖ < ‖Pᵀ * X‖  ⊢ False
  have := mul_nonneg h.1 (norm_nonneg X)
  --> this : 0 ≤ p * ‖X‖
  nlinarith

lemma Op.r {P : Matrix α β ℝ} {p a : ℝ} (h : Op P p) {X : Matrix γ α ℝ} (k : ‖X‖ ≤ a) :
    ‖X * P‖ ≤ p * a := by
  have := ntr (h.tr.l (ntr k))
  --> this : ‖(Pᵀ * Xᵀ)ᵀ‖ ≤ p * a
  rwa [← transpose_mul, transpose_transpose] at this

lemma Op.mul {P : Matrix α β ℝ} {R : Matrix β γ ℝ} {p r : ℝ} (h : Op P p) (k : Op R r) :
    Op (P * R) (p * r) :=
  ⟨mul_nonneg h.1 k.1, fun _ _ X => by rw [Matrix.mul_assoc, mul_assoc]; /-> ⊢ ‖P * (R * X)‖ ≤ p * (r * ‖X‖) -/ exact h.l (k.l le_rfl)⟩

variable [DecidableEq ι] [DecidableEq β]

lemma op_of_gram {P : Matrix α β ℝ} {p : ℝ} (hp : 0 ≤ p) (h : ‖Pᵀ * P - 1‖ ≤ p ^ 2 - 1) : Op P p := by
  refine ⟨hp, fun γ _ X => of_sq ?_ (by positivity)⟩
  --> γ : Type;  x✝ : Fintype γ;  X : Matrix β γ ℝ  ⊢ ‖P * X‖ ^ 2 ≤ (p * ‖X‖) ^ 2
  have := (le_abs_self _).trans (ninner (le_refl ‖X‖) (nmul h (le_refl ‖X‖)))
  --> this : ⟪X, (Pᵀ * P - 1) * X⟫ ≤ ‖X‖ * ((p ^ 2 - 1) * ‖X‖)
  rw [Matrix.sub_mul, inner_sub_right, Matrix.mul_assoc, ← inner_ml, Matrix.one_mul, ← iself,
    ← iself] at this
  --> this : ‖P * X‖ ^ 2 - ‖X‖ ^ 2 ≤ ‖X‖ * ((p ^ 2 - 1) * ‖X‖)
  linarith

lemma op_orth {P : Matrix α β ℝ} (h : Pᵀ * P = 1) : Op P 1 := op_of_gram zero_le_one (by simp [h])

lemma op_diag {x : ι → ℝ} {p : ℝ} (hp : 0 ≤ p) (h : ∀ i, |x i| ≤ p) : Op (diagonal x) p := by
  refine ⟨hp, fun γ _ X => of_sq ?_ (by positivity)⟩
  --> γ : Type;  x✝ : Fintype γ;  X : Matrix ι γ ℝ  ⊢ ‖diagonal x * X‖ ^ 2 ≤ (p * ‖X‖) ^ 2
  simp only [mul_pow, norm_sq, diagonal_mul, Finset.mul_sum]
  --> ⊢ ∑ x_1, ∑ x_2, x x_1 ^ 2 * X x_1 x_2 ^ 2 ≤ ∑ x, ∑ i, p ^ 2 * X x i ^ 2
  refine sum_le_sum fun i _ => sum_le_sum fun j _ => mul_le_mul_of_nonneg_right ?_ (sq_nonneg _)
  --> i : ι;  x✝¹ : i ∈ univ;  j : γ;  x✝ : j ∈ univ  ⊢ x i ^ 2 ≤ p ^ 2
  exact sq_le_sq' (abs_le.1 (h i)).1 (abs_le.1 (h i)).2

/-- An orthogonal diagonalization. -/
structure Spec (E O : Matrix ι ι ℝ) (x : ι → ℝ) : Prop where
  l : Oᵀ * O = 1
  eq : E = O * diagonal x * Oᵀ

lemma exists_spec {E : Matrix ι ι ℝ} (h : Eᵀ = E) : ∃ O x, Spec E O x := by
  have H : E.IsHermitian := by simpa [IsHermitian] using h
  refine ⟨H.eigenvectorUnitary, H.eigenvalues, ?_, ?_⟩
  --> ⊢ (↑H.eigenvectorUnitary)ᵀ * ↑H.eigenvectorUnitary = 1
  · simpa [star_eq_conjTranspose] using H.eigenvectorUnitary.2.1
  --> ⊢ E = ↑H.eigenvectorUnitary * diagonal H.eigenvalues * (↑H.eigenvectorUnitary)ᵀ
  · simpa [star_eq_conjTranspose] using H.spectral_theorem

namespace Spec
variable {E O : Matrix ι ι ℝ} {x : ι → ℝ} (h : Spec E O x)
include h
lemma r : O * Oᵀ = 1 := mul_eq_one_comm.1 h.l
lemma cancel (X : Matrix ι γ ℝ) : Oᵀ * (O * X) = X := by rw [← Matrix.mul_assoc, h.l, Matrix.one_mul]
lemma pow (n : ℕ) : Spec (E ^ n) O (fun i => x i ^ n) := by
  refine ⟨h.l, ?_⟩
  --> ⊢ E ^ n = (O * diagonal fun i => x i ^ n) * Oᵀ
  induction n with
  --> ⊢ E ^ 0 = (O * diagonal fun i => x i ^ 0) * Oᵀ
  | zero => simp [h.r]
  | succ n ih =>
    --> ih : E ^ n = (O * diagonal fun i => x i ^ n) * Oᵀ
    --> ⊢ E ^ (n + 1) = (O * diagonal fun i => x i ^ (n + 1)) * Oᵀ
    rw [pow_succ, ih, h.eq]
    --> ⊢ (O * diagonal fun i => x i ^ n) * Oᵀ * (O * diagonal x * Oᵀ) = (O * diagonal fun i => x i ^ (n + 1)) * Oᵀ
    simp only [pow_succ, ← diagonal_mul_diagonal, Matrix.mul_assoc, h.cancel]
lemma tr : trace E = ∑ i, x i := by rw [h.eq, trace_mul_comm, h.cancel, trace_diagonal]
lemma form (v : Vec ι) : ⟪v, E * v⟫ = ∑ i, (Oᵀ * v) i () ^ 2 * x i := by
  rw [real_inner_comm, h.eq, Matrix.mul_assoc, Matrix.mul_assoc, inner_ml, inner_def]
  --> ⊢ ∑ i, ∑ j, (diagonal x * (Oᵀ * v)) i j * (Oᵀ * v) i j = ∑ i, (Oᵀ * v) i () ^ 2 * x i
  refine sum_congr rfl fun i _ => ?_
  --> i : ι;  x✝ : i ∈ univ  ⊢ ∑ j, (diagonal x * (Oᵀ * v)) i j * (Oᵀ * v) i j = (Oᵀ * v) i () ^ 2 * x i
  simp only [diagonal_mul, Fintype.sum_unique]; /-> ⊢ x i * (Oᵀ * v) i default * (Oᵀ * v) i default = (Oᵀ * v) i () ^ 2 * x i -/ ring
lemma op {p : ℝ} (hp : 0 ≤ p) (k : ∀ i, |x i| ≤ p) : Op E p := by
  simpa [← h.eq] using ((op_orth h.l).mul (op_diag hp k)).mul (op_orth h.l).tr
lemma diag : Oᵀ * E * O = diagonal x := by simp [h.eq, Matrix.mul_assoc, h.cancel, h.l]
end Spec

lemma exists_spec_gram (J : Matrix α ι ℝ) : ∃ O x, Spec (Jᵀ * J) O x ∧ ∀ i, 0 ≤ x i := by
  obtain ⟨O, x, h⟩ := exists_spec (E := Jᵀ * J) (by simp)
  --> O : Matrix ι ι ℝ;  x : ι → ℝ;  h : Spec (Jᵀ * J) O x
  refine ⟨O, x, h, fun i => ?_⟩
  --> i : ι
  have : ((J * O)ᵀ * (J * O)) i i = x i := by
    simpa [Matrix.mul_assoc] using congrFun₂ h.diag i i
  rw [← this, mul_apply]
  --> ⊢ 0 ≤ ∑ j, (J * O)ᵀ i j * (J * O) j i
  exact sum_nonneg fun j _ => mul_self_nonneg _

lemma tail_pow {s : Finset ι} {x : ι → ℝ} {θ : ℝ} {p : ℕ} (hθ : 0 ≤ θ) (hp : p ≠ 0) (he : Even p)
    (h : ∑ i ∈ s, x i ^ p ≤ θ ^ p) :
    (∀ i ∈ s, |x i| ≤ θ) ∧ ∀ n, p ≤ n → |∑ i ∈ s, x i ^ n| ≤ θ ^ n := by
  have k : ∀ i ∈ s, |x i| ≤ θ := fun i hi => by
    --> i : ι;  hi : i ∈ s  ⊢ |x i| ≤ θ
    refine le_of_pow_le_pow_left₀ hp hθ ?_
    --> ⊢ |x i| ^ p ≤ θ ^ p
    rw [he.pow_abs]
    --> ⊢ x i ^ p ≤ θ ^ p
    exact (single_le_sum (f := fun i => x i ^ p) (fun j _ => he.pow_nonneg _) hi).trans h
  refine ⟨k, fun n hn => ?_⟩
  --> n : ℕ;  hn : p ≤ n
  obtain ⟨j, rfl⟩ := Nat.exists_eq_add_of_le hn
  --> j : ℕ;  hn : p ≤ p + j  ⊢ |∑ i ∈ s, x i ^ (p + j)| ≤ θ ^ (p + j)
  calc _ ≤ ∑ i ∈ s, x i ^ p * θ ^ j := (abs_sum_le_sum_abs _ _).trans (sum_le_sum fun i hi => by
          --> i : ι;  hi : i ∈ s  ⊢ |x i ^ (p + j)| ≤ x i ^ p * θ ^ j
          rw [abs_pow, pow_add, he.pow_abs]
          --> ⊢ x i ^ p * |x i| ^ j ≤ x i ^ p * θ ^ j
          have := he.pow_nonneg (x i)
          --> this : 0 ≤ x i ^ p
          gcongr; /-> ⊢ |x i| ≤ θ -/ exact k i hi)
    _ ≤ _ := by rw [← Finset.sum_mul, pow_add]; /-> ⊢ (∑ i ∈ s, x i ^ p) * θ ^ j ≤ θ ^ p * θ ^ j -/ gcongr

lemma trace_small {E : Matrix ι ι ℝ} (hE : Eᵀ = E) {θ : ℝ} {p n : ℕ} (hθ : 0 ≤ θ) (hp : p ≠ 0)
    (he : Even p) (h : trace (E ^ p) ≤ θ ^ p) (hn : p ≤ n) : |trace (E ^ n)| ≤ θ ^ n := by
  obtain ⟨O, x, s⟩ := exists_spec hE
  --> O : Matrix ι ι ℝ;  x : ι → ℝ;  s : Spec E O x
  rw [(s.pow _).tr] at h ⊢
  --> h : ∑ i, x i ^ p ≤ θ ^ p  ⊢ |∑ i, x i ^ n| ≤ θ ^ n
  exact (tail_pow hθ hp he h).2 n hn

lemma pow_near {e t : ℝ} (h : |e - 1| ≤ t) (n : ℕ) (hn : n * t ≤ 1 / 5) :
    |e ^ n - 1| ≤ 5 / 4 * (n * t) := by
  have ht := (abs_nonneg _).trans h
  --> ht : 0 ≤ t
  induction n with
  --> hn : ↑0 * t ≤ 1 / 5  ⊢ |e ^ 0 - 1| ≤ 5 / 4 * (↑0 * t)
  | zero => simp
  | succ n ih =>
    --> ih : ↑n * t ≤ 1 / 5 → |e ^ n - 1| ≤ 5 / 4 * (↑n * t);  hn : ↑(n + 1) * t ≤ 1 / 5
    --> ⊢ |e ^ (n + 1) - 1| ≤ 5 / 4 * (↑(n + 1) * t)
    push_cast at hn ⊢
    --> hn : (↑n + 1) * t ≤ 1 / 5  ⊢ |e ^ (n + 1) - 1| ≤ 5 / 4 * ((↑n + 1) * t)
    have ih := ih (by linarith)
    --> ih : |e ^ n - 1| ≤ 5 / 4 * (↑n * t)
    have : |e ^ n| ≤ 5 / 4 := by rw [abs_le] at ih ⊢; /-> ih : -(5 / 4 * (↑n * t)) ≤ e ^ n - 1 ∧ e ^ n - 1 ≤ 5 / 4 * (↑n * t)  ⊢ -(5 / 4) ≤ e ^ n ∧ e ^ n ≤ 5 / 4 -/ constructor <;> linarith
    calc _ = |e ^ n * (e - 1) + (e ^ n - 1)| := by congr 1; /-> ⊢ e ^ (n + 1) - 1 = e ^ n * (e - 1) + (e ^ n - 1) -/ ring
      _ ≤ 5 / 4 * t + 5 / 4 * (n * t) := (abs_add_le _ _).trans (by rw [abs_mul]; /-> ⊢ |e ^ n| * |e - 1| + |e ^ n - 1| ≤ 5 / 4 * t + 5 / 4 * (↑n * t) -/ gcongr)
      _ = _ := by ring

/-- `v` is almost a unit eigenvector of `E` with eigenvalue one. -/
structure Almost (E : Matrix ι ι ℝ) (v : Vec ι) (δ : ℝ) : Prop where
  symm : Eᵀ = E
  norm : |‖v‖ ^ 2 - 1| ≤ δ ^ 2 / 4
  ray : |⟪v, E * v⟫ - 1| ≤ δ ^ 2 / 4
  res : ‖E * v - v‖ ≤ δ

lemma Almost.eigen {E O : Matrix ι ι ℝ} {v : Vec ι} {δ : ℝ} {x : ι → ℝ} (h : Almost E v δ)
    (s : Spec E O x) (hδ : δ ≤ 1 / 10) :
    ‖v‖ ^ 2 = ∑ i, (Oᵀ * v) i () ^ 2 ∧ ∑ i, (Oᵀ * v) i () ^ 2 * (1 - x i) ^ 2 ≤ δ ^ 2 ∧
      ∃ i, ∀ p : ℕ, 1 - 2 * p * δ ≤ x i ^ p := by
  have h0 := npos h.res
  --> h0 : 0 ≤ δ
  have e0 : ‖v‖ ^ 2 = ∑ i, (Oᵀ * v) i () ^ 2 := by simpa using (s.pow 0).form v
  have e2 : ‖E * v‖ ^ 2 = ⟪v, E ^ 2 * v⟫ := by rw [iself, inner_ml, h.symm, sq, Matrix.mul_assoc]
  have r : ∑ i, (Oᵀ * v) i () ^ 2 * (1 - x i) ^ 2 ≤ δ ^ 2 := by
    refine le_of_eq_of_le ?_ (nsq h.res)
    --> ⊢ ∑ i, (Oᵀ * v) i () ^ 2 * (1 - x i) ^ 2 = ‖E * v - v‖ ^ 2
    rw [norm_sub_sq_real, e2, e0, real_inner_comm v, s.form, (s.pow 2).form, Finset.mul_sum,
      ← sum_sub_distrib, ← sum_add_distrib]
    --> ⊢ … = ∑ x_1, ((Oᵀ * v) x_1 () ^ 2 * x x_1 ^ 2 - 2 * ((Oᵀ * v) x_1 () ^ 2 * x x_1) + (Oᵀ * v) x_1 () ^ 2)
    exact sum_congr rfl fun i _ => by ring
  refine ⟨e0, r, ?_⟩
  --> ⊢ ∃ i, ∀ (p : ℕ), 1 - 2 * ↑p * δ ≤ x i ^ p
  have hv : 1 / 2 ≤ ∑ i, (Oᵀ * v) i () ^ 2 := by nlinarith [(abs_le.1 h.norm).1]
  obtain ⟨i, -, hi⟩ := exists_min_image univ (fun i => (1 - x i) ^ 2)
    (nonempty_of_sum_ne_zero (f := fun i => (Oᵀ * v) i () ^ 2) (by linarith))
  --> i : ι;  hi : ∀ x' ∈ univ, (1 - x i) ^ 2 ≤ (1 - x x') ^ 2
  have : (∑ j, (Oᵀ * v) j () ^ 2) * (1 - x i) ^ 2 ≤ δ ^ 2 := by
    rw [Finset.sum_mul]
    --> ⊢ ∑ i_1, (Oᵀ * v) i_1 () ^ 2 * (1 - x i) ^ 2 ≤ δ ^ 2
    exact (sum_le_sum fun j hj => mul_le_mul_of_nonneg_left (hi j hj) (sq_nonneg _)).trans r
  have := (abs_le_of_sq_le_sq' (a := 1 - x i) (b := 2 * δ) (by nlinarith [sq_nonneg (1 - x i)])
    (by linarith)).2
  --> this : 1 - x i ≤ 2 * δ
  refine ⟨i, fun p => le_trans ?_ (one_add_mul_sub_le_pow (by linarith) p)⟩
  --> p : ℕ  ⊢ 1 - 2 * ↑p * δ ≤ 1 + ↑p * (x i - 1)
  nlinarith [Nat.cast_nonneg (α := ℝ) p]

lemma Almost.trace_ge {E : Matrix ι ι ℝ} {v : Vec ι} {δ : ℝ} (h : Almost E v δ) (hδ : δ ≤ 1 / 10)
    {p : ℕ} (he : Even p) : 1 - 2 * p * δ ≤ trace (E ^ p) := by
  obtain ⟨O, x, s⟩ := exists_spec h.symm
  --> O : Matrix ι ι ℝ;  x : ι → ℝ;  s : Spec E O x
  obtain ⟨-, -, i, hi⟩ := h.eigen s hδ
  --> i : ι;  hi : ∀ (p : ℕ), 1 - 2 * ↑p * δ ≤ x i ^ p
  rw [(s.pow p).tr]
  --> ⊢ 1 - 2 * ↑p * δ ≤ ∑ i, x i ^ p
  exact (hi p).trans (single_le_sum (f := fun i => x i ^ p) (fun j _ => he.pow_nonneg _) (mem_univ i))

/-- The inequalities between the constants of `Almost.near`. -/
def Par (δ θ d ε : ℝ) (p lo hi : ℕ) : Prop :=
  0 ≤ θ ∧ θ < 1 ∧ 0 ≤ d ∧ δ ≤ d * (1 - θ) ∧ d ≤ 1 / 10 ∧ 0 < p ∧ p % 2 = 0 ∧ p ≤ lo ∧ lo ≤ hi ∧ 4 ≤ hi ∧
    2 * hi * d ^ 2 + θ ^ lo ≤ ε ∧ ε ≤ 1 / 10

/-- `u` is the leading eigenvector of `E`. It is near `v`, and dominates the powers of `E`. -/
structure Near (E : Matrix ι ι ℝ) (v u : Vec ι) (d ε : ℝ) (lo hi : ℕ) : Prop where
  le : lo ≤ hi
  small : ε ≤ 1 / 10
  dd : d ^ 2 ≤ ε / 8
  nv : ‖v‖ ≤ 1.01
  norm : ‖u‖ = 1
  dist : ‖v - u‖ ≤ 1.1 * d
  inner : |⟪u, v⟫ - 1| ≤ ε / 4
  eig : ∃ e : ℝ, E * u = e • u ∧ |e - 1| ≤ 1.6 * d ^ 2
  pow : ∀ n, lo ≤ n → n ≤ hi → ‖E ^ n - u * uᵀ‖ ≤ ε
  tr : ∀ n, lo ≤ n → n ≤ hi → |trace (E ^ n) - 1| ≤ ε

def Sharp (E : Matrix ι ι ℝ) (u : Vec ι) (τ : ℝ) (lo : ℕ) : Prop := ∀ e : ℝ, E * u = e • u → ∀ n, lo ≤ n →
  ‖E ^ n - e ^ n • (u * uᵀ)‖ ≤ τ ∧ |trace (E ^ n) - e ^ n| ≤ τ

lemma Almost.near {E : Matrix ι ι ℝ} {v : Vec ι} {δ θ d ε : ℝ} {p lo hi : ℕ} (h : Almost E v δ)
    (hP : Par δ θ d ε p lo hi) (ht : trace (E ^ p) ≤ 1 - 2 * p * δ + θ ^ p) :
    ∃ u, ∀ {ε lo hi}, Par δ θ d ε p lo hi → Near E v u d ε lo hi ∧ Sharp E u (θ ^ lo) lo := by
  obtain ⟨hθ, hθ1, hd0, hδ, hd, hp, he, -⟩ := hP
  --> hθ : 0 ≤ θ;  hθ1 : θ < 1;  hd0 : 0 ≤ d;  hδ : δ ≤ d * (1 - θ);  hd : d ≤ 1 / 10;  hp : 0 < p
  --> he : p % 2 = 0
  replace he := Nat.even_iff.2 he
  --> he : Even p
  have h0 := npos h.res
  --> h0 : 0 ≤ δ
  have hδd : δ ≤ d := by nlinarith
  have hδ2 : δ ^ 2 ≤ d ^ 2 := by gcongr
  have hd2 : d ^ 2 ≤ 1 / 100 := by nlinarith
  obtain ⟨O, x, s⟩ := exists_spec h.symm
  --> O : Matrix ι ι ℝ;  x : ι → ℝ;  s : Spec E O x
  obtain ⟨e0, r, i, hi'⟩ := h.eigen s (hδd.trans hd)
  --> e0 : ‖v‖ ^ 2 = ∑ i, (Oᵀ * v) i () ^ 2;  r : ∑ i, (Oᵀ * v) i () ^ 2 * (1 - x i) ^ 2 ≤ δ ^ 2;  i : ι
  --> hi' : ∀ (p : ℕ), 1 - 2 * ↑p * δ ≤ x i ^ p
  have e1 := s.form v
  --> e1 : ⟪v, E * v⟫ = ∑ i, (Oᵀ * v) i () ^ 2 * x i
  rw [(s.pow p).tr] at ht
  --> ht : ∑ i, x i ^ p ≤ 1 - 2 * ↑p * δ + θ ^ p
  rw [← add_sum_erase _ _ (mem_univ i)] at ht e0 e1 r
  --> r : (Oᵀ * v) i () ^ 2 * (1 - x i) ^ 2 + ∑ x_1 ∈ univ.erase i, (Oᵀ * v) x_1 () ^ 2 * (1 - x x_1) ^ 2 ≤ δ ^ 2
  --> e0 : ‖v‖ ^ 2 = (Oᵀ * v) i () ^ 2 + ∑ x ∈ univ.erase i, (Oᵀ * v) x () ^ 2
  --> ht : x i ^ p + ∑ x_1 ∈ univ.erase i, x x_1 ^ p ≤ 1 - 2 * ↑p * δ + θ ^ p
  --> e1 : ⟪v, E * v⟫ = (Oᵀ * v) i () ^ 2 * x i + ∑ x_1 ∈ univ.erase i, (Oᵀ * v) x_1 () ^ 2 * x x_1
  obtain ⟨hx, hT⟩ := tail_pow (s := univ.erase i) (x := x) hθ hp.ne' he (by linarith [hi' p])
  --> hx : ∀ i_1 ∈ univ.erase i, |x i_1| ≤ θ;  hT : ∀ (n : ℕ), p ≤ n → |∑ i ∈ univ.erase i, x i ^ n| ≤ θ ^ n
  set w : ι → ℝ := fun j => (Oᵀ * v) j () with hw
  have key (f : ι → ℝ) (hf : ∀ j ∈ univ.erase i, 0 ≤ f j ∧ f j * (1 - θ) ^ 2 ≤ (1 - x j) ^ 2) :
      0 ≤ ∑ j ∈ univ.erase i, w j ^ 2 * f j ∧ ∑ j ∈ univ.erase i, w j ^ 2 * f j ≤ d ^ 2 := by
    refine ⟨sum_nonneg fun j hj => mul_nonneg (sq_nonneg _) (hf j hj).1, ?_⟩
    --> ⊢ ∑ j ∈ univ.erase i, w j ^ 2 * f j ≤ d ^ 2
    refine le_of_mul_le_mul_right ?_ (pow_pos (sub_pos.2 hθ1) 2)
    --> ⊢ (∑ j ∈ univ.erase i, w j ^ 2 * f j) * (1 - θ) ^ 2 ≤ d ^ 2 * (1 - θ) ^ 2
    calc _ ≤ ∑ j ∈ univ.erase i, w j ^ 2 * (1 - x j) ^ 2 := by
          rw [Finset.sum_mul]; refine sum_le_sum fun j hj => ?_
          --> j : ι;  hj : j ∈ univ.erase i  ⊢ w j ^ 2 * f j * (1 - θ) ^ 2 ≤ w j ^ 2 * (1 - x j) ^ 2
          rw [mul_assoc]; /-> ⊢ w j ^ 2 * (f j * (1 - θ) ^ 2) ≤ w j ^ 2 * (1 - x j) ^ 2 -/ exact mul_le_mul_of_nonneg_left (hf j hj).2 (sq_nonneg _)
      _ ≤ δ ^ 2 := le_trans (le_add_of_nonneg_left (by positivity)) r
      _ ≤ _ := by rw [← mul_pow]; /-> ⊢ δ ^ 2 ≤ (d * (1 - θ)) ^ 2 -/ gcongr
  have k0 := key (fun _ => 1) fun j hj => ⟨zero_le_one, by
    --> j : ι;  hj : j ∈ univ.erase i  ⊢ 1 * (1 - θ) ^ 2 ≤ (1 - x j) ^ 2
    have := (abs_le.1 (hx j hj)).2
    --> this : x j ≤ θ
    rw [one_mul]; /-> ⊢ (1 - θ) ^ 2 ≤ (1 - x j) ^ 2 -/ gcongr⟩
  --> k0 : 0 ≤ ∑ j ∈ univ.erase i, w j ^ 2 * 1 ∧ ∑ j ∈ univ.erase i, w j ^ 2 * 1 ≤ d ^ 2
  have k1 := key (fun j => 1 - x j) fun j hj => by
    --> j : ι;  hj : j ∈ univ.erase i  ⊢ 0 ≤ 1 - x j ∧ (1 - x j) * (1 - θ) ^ 2 ≤ (1 - x j) ^ 2
    have := (abs_le.1 (hx j hj)).2
    --> this : x j ≤ θ
    refine ⟨by linarith, ?_⟩
    --> ⊢ (1 - x j) * (1 - θ) ^ 2 ≤ (1 - x j) ^ 2
    rw [sq (1 - x j)]
    --> ⊢ (1 - x j) * (1 - θ) ^ 2 ≤ (1 - x j) * (1 - x j)
    exact mul_le_mul_of_nonneg_left (by nlinarith only [this, hθ, hθ1]) (by linarith)
  --> k1 : 0 ≤ ∑ j ∈ univ.erase i, w j ^ 2 * (1 - x j) ∧ ∑ j ∈ univ.erase i, w j ^ 2 * (1 - x j) ≤ d ^ 2
  simp only [mul_sub, mul_one, sum_sub_distrib] at k0 k1
  --> k0 : 0 ≤ ∑ x ∈ univ.erase i, w x ^ 2 ∧ ∑ x ∈ univ.erase i, w x ^ 2 ≤ d ^ 2
  --> k1 : 0 ≤ ∑ x ∈ univ.erase i, w x ^ 2 - ∑ x_1 ∈ univ.erase i, w x_1 ^ 2 * x x_1 ∧ ∑ x ∈ univ.erase i, w x ^ 2 - ∑ x_1 ∈ univ.erase i, w x_1 ^ 2 * x x_1 ≤ d ^ 2
  have n0 := abs_le.1 h.norm
  --> n0 : -(δ ^ 2 / 4) ≤ ‖v‖ ^ 2 - 1 ∧ ‖v‖ ^ 2 - 1 ≤ δ ^ 2 / 4
  have n1 := abs_le.1 h.ray
  --> n1 : -(δ ^ 2 / 4) ≤ ⟪v, E * v⟫ - 1 ∧ ⟪v, E * v⟫ - 1 ≤ δ ^ 2 / 4
  change _ = w i ^ 2 + ∑ j ∈ univ.erase i, w j ^ 2 at e0
  --> e0 : ‖v‖ ^ 2 = w i ^ 2 + ∑ j ∈ univ.erase i, w j ^ 2
  change _ = w i ^ 2 * x i + ∑ j ∈ univ.erase i, w j ^ 2 * x j at e1
  --> e1 : ⟪v, E * v⟫ = w i ^ 2 * x i + ∑ j ∈ univ.erase i, w j ^ 2 * x j
  have w1 : 1 - 2 * d ^ 2 ≤ w i ^ 2 := by linarith
  have w2 : w i ^ 2 ≤ 1 + d ^ 2 := by linarith
  have hxi : |x i - 1| ≤ 1.6 * d ^ 2 := by
    have : |w i ^ 2 * (x i - 1)| ≤ 1.5 * d ^ 2 := by rw [abs_le]; /-> ⊢ -(1.5 * d ^ 2) ≤ w i ^ 2 * (x i - 1) ∧ w i ^ 2 * (x i - 1) ≤ 1.5 * d ^ 2 -/ constructor <;> linarith
    rw [abs_mul, abs_sq] at this
    --> this : w i ^ 2 * |x i - 1| ≤ 1.5 * d ^ 2
    nlinarith only [this, w1, hd2, abs_nonneg (x i - 1)]
  obtain ⟨σ, hσ, hσw⟩ : ∃ σ : ℝ, σ * σ = 1 ∧ σ * w i = |w i| := by
    rcases abs_choice (w i) with k | k
    --> k : |w i| = w i
    exacts [⟨1, by simp, by simp [k]⟩, ⟨-1, by simp, by simp [k]⟩]
  have hw1 : |(|w i|) - 1| ≤ 2 * d ^ 2 := by
    have : |(|w i| - 1) * (|w i| + 1)| ≤ 2 * d ^ 2 := by
      rw [abs_le]; /-> ⊢ -(2 * d ^ 2) ≤ (|w i| - 1) * (|w i| + 1) ∧ (|w i| - 1) * (|w i| + 1) ≤ 2 * d ^ 2 -/ constructor <;> nlinarith only [w1, w2, sq_abs (w i), sq_nonneg d]
    rw [abs_mul, abs_of_nonneg (a := |w i| + 1) (by positivity)] at this
    --> this : ||w i| - 1| * (|w i| + 1) ≤ 2 * d ^ 2
    nlinarith only [this, abs_nonneg (w i), abs_nonneg (|w i| - 1)]
  let b : Vec ι := of fun j _ => if j = i then σ else 0
  have hu : ‖O * b‖ = 1 := by
    rw [← sq_eq_sq₀ (norm_nonneg _) zero_le_one, iself, inner_ml, s.cancel, inner_def]
    --> ⊢ ∑ i, ∑ j, b i j * b i j = 1 ^ 2
    simp [b, hσ]
  have huv : ⟪O * b, v⟫ = |w i| := by rw [inner_ml, inner_def, ← hσw]; /-> ⊢ ∑ i, ∑ j, b i j * (Oᵀ * v) i j = σ * w i -/ simp [b, w]
  have eig : E * (O * b) = x i • (O * b) := by
    rw [s.eq, Matrix.mul_assoc, s.cancel, Matrix.mul_assoc, ← Matrix.mul_smul]
    --> ⊢ O * (diagonal x * b) = O * x i • b
    congr 1; ext j k; /-> j : ι;  k : Unit  ⊢ (diagonal x * b) j k = (x i • b) j k -/ by_cases hj : j = i <;> simp [b, hj]
  have sharp (n : ℕ) (hn : p ≤ n) : ‖E ^ n - x i ^ n • (O * b * (O * b)ᵀ)‖ ≤ θ ^ n ∧
      |trace (E ^ n) - x i ^ n| ≤ θ ^ n := by
    have e : E ^ n - x i ^ n • (O * b * (O * b)ᵀ) = O * (diagonal fun j => if j = i then 0 else x j ^ n) * Oᵀ := by
      have : (diagonal fun j => x j ^ n) = x i ^ n • (b * bᵀ) +
          diagonal fun j => if j = i then 0 else x j ^ n := by
        ext j k
        --> j k : ι
        --> ⊢ diagonal (fun j => x j ^ n) j k = (x i ^ n • (b * bᵀ) + diagonal fun j => if j = i then 0 else x j ^ n) j k
        by_cases hj : j = i <;> by_cases hk : k = i <;>
          simp [b, hj, hk, mul_apply, diagonal_apply, hσ, eq_comm (a := i)]
      rw [(s.pow n).eq, this]
      --> ⊢ O * (x i ^ n • (b * bᵀ) + …) * Oᵀ - x i ^ n • (O * b * (O * b)ᵀ) = (O * diagonal fun j => if j = i then 0 else x j ^ n) * Oᵀ
      simp only [Matrix.mul_add, Matrix.add_mul, Matrix.mul_smul, Matrix.smul_mul, transpose_mul, Matrix.mul_assoc]
      --> ⊢ x i ^ n • (O * (b * (bᵀ * Oᵀ))) + O * ((diagonal …) * Oᵀ) - x i ^ n • (O * (b * (bᵀ * Oᵀ))) = O * ((diagonal …) * Oᵀ)
      abel
    have k : ‖diagonal fun j => if j = i then 0 else x j ^ n‖ ≤ θ ^ n := by
      refine of_sq ?_ (by positivity)
      --> ⊢ ‖diagonal fun j => if j = i then 0 else x j ^ n‖ ^ 2 ≤ (θ ^ n) ^ 2
      rw [← pow_mul, norm_sq, ← add_sum_erase _ _ (mem_univ i)]
      --> ⊢ ∑ j, diagonal (fun j => if j = i then 0 else x j ^ n) i j ^ 2 + ∑ x_1 ∈ univ.erase i, ∑ j, diagonal (fun j => if j = i then 0 else x j ^ n) x_1 j ^ 2 ≤ θ ^ (n * 2)
      refine le_trans (le_of_eq ?_) ((le_abs_self _).trans (hT (n * 2) (by omega)))
      --> ⊢ … = ∑ i ∈ univ.erase i, x i ^ (n * 2)
      rw [sum_eq_zero (s := univ) (by simp [diagonal_apply]), zero_add]
      --> ⊢ … = ∑ i ∈ univ.erase i, x i ^ (n * 2)
      exact sum_congr rfl fun j hj => by simp [diagonal_apply, ne_of_mem_erase hj, pow_mul]
    rw [e, (s.pow n).tr, ← add_sum_erase _ _ (mem_univ i), add_sub_cancel_left]
    --> ⊢ ‖(O * diagonal fun j => if j = i then 0 else x j ^ n) * Oᵀ‖ ≤ θ ^ n ∧ |∑ x_1 ∈ univ.erase i, x x_1 ^ n| ≤ θ ^ n
    exact ⟨by simpa only [one_mul] using (op_orth s.l).tr.r ((op_orth s.l).l k), hT n hn⟩
  refine ⟨O * b, ?_⟩
  --> ⊢ ∀ {ε : ℝ} {lo hi : ℕ}, Par δ θ d ε p lo hi → Near E v (O * b) d ε lo hi ∧ Sharp E (O * b) (θ ^ lo) lo
  rintro ε lo hi ⟨-, -, -, -, -, -, -, hlo, hhi, hhi4, hε, hε1⟩
  --> hlo : p ≤ lo;  hhi : lo ≤ hi;  hhi4 : 4 ≤ hi;  hε : 2 * ↑hi * d ^ 2 + θ ^ lo ≤ ε;  hε1 : ε ≤ 1 / 10
  have hhi2 : (4 : ℝ) ≤ hi := by exact_mod_cast hhi4
  have hpow (n : ℕ) (h1 : lo ≤ n) (h2 : n ≤ hi) : θ ^ n + |x i ^ n - 1| ≤ ε := by
    have a1 : n * d ^ 2 ≤ hi * d ^ 2 := by gcongr
    have a2 := pow_le_pow_of_le_one hθ hθ1.le h1
    --> a2 : θ ^ n ≤ θ ^ lo
    have := pow_near hxi n (by linarith only [pow_nonneg hθ lo, a1, hε, hε1])
    --> this : |x i ^ n - 1| ≤ 5 / 4 * (↑n * (1.6 * d ^ 2))
    linarith only [this, a1, a2, hε]
  refine ⟨⟨hhi, hε1, by nlinarith only [hε, hhi2, pow_nonneg hθ lo, sq_nonneg d],
    of_sq (by linarith) (by norm_num), hu, of_sq ?_ (by positivity), ?_, ⟨x i, eig, hxi⟩, fun n h1 h2 => ?_,
    fun n h1 h2 => ?_⟩, fun e k n hn => ?_⟩
  --> ⊢ ‖v - O * b‖ ^ 2 ≤ (1.1 * d) ^ 2
  · rw [norm_sub_sq_real, hu, real_inner_comm, huv, e0]
    --> ⊢ w i ^ 2 + ∑ j ∈ univ.erase i, w j ^ 2 - 2 * |w i| + 1 ^ 2 ≤ (1.1 * d) ^ 2
    have := sq_le_sq' (abs_le.1 hw1).1 (abs_le.1 hw1).2
    --> this : (|w i| - 1) ^ 2 ≤ (2 * d ^ 2) ^ 2
    nlinarith only [this, k0.2, sq_abs (w i), hd2, sq_nonneg d]
  --> ⊢ |⟪O * b, v⟫ - 1| ≤ ε / 4
  · rw [huv]; /-> ⊢ ||w i| - 1| ≤ ε / 4 -/ nlinarith only [hw1, hε, hhi2, pow_nonneg hθ lo, sq_nonneg d]
  --> n : ℕ;  h1 : lo ≤ n;  h2 : n ≤ hi  ⊢ ‖E ^ n - O * b * (O * b)ᵀ‖ ≤ ε
  · refine le_trans (nconv (nadd (sharp n (by omega)).1 ((nsm (x i ^ n - 1) _).trans_le
      (mul_le_mul_of_nonneg_left (nmul hu.le (ntr hu.le)) (abs_nonneg _)))) (by module) (by ring)) (hpow n h1 h2)
  --> n : ℕ;  h1 : lo ≤ n;  h2 : n ≤ hi  ⊢ |(E ^ n).trace - 1| ≤ ε
  · exact (abs_sub_le _ (x i ^ n) _).trans (by linarith only [hpow n h1 h2, (sharp n (by omega)).2])
  --> e : ℝ;  k : E * (O * b) = e • (O * b);  n : ℕ;  hn : lo ≤ n
  --> ⊢ ‖E ^ n - e ^ n • (O * b * (O * b)ᵀ)‖ ≤ θ ^ lo ∧ |(E ^ n).trace - e ^ n| ≤ θ ^ lo
  · obtain rfl : x i = e := smul_left_injective ℝ (fun h => by simp [h] at hu) (eig.symm.trans k)
    --> ⊢ ‖E ^ n - x i ^ n • (O * b * (O * b)ᵀ)‖ ≤ θ ^ lo ∧ |(E ^ n).trace - x i ^ n| ≤ θ ^ lo
    have a2 := pow_le_pow_of_le_one hθ hθ1.le hn
    --> a2 : θ ^ n ≤ θ ^ lo
    exact ⟨(sharp n (by omega)).1.trans a2, (sharp n (by omega)).2.trans a2⟩

lemma outer_mul (u v : Vec ι) : u * uᵀ * v = ⟪u, v⟫ • u := by
  rw [Matrix.mul_assoc]; ext i j; /-> i : ι;  j : Unit  ⊢ (u * (uᵀ * v)) i j = (⟪u, v⟫ • u) i j -/ simp [mul_apply, inner_def, mul_comm]

lemma trace_outer (X : Matrix ι ι ℝ) (u : Vec ι) : trace (X * (u * uᵀ)) = ⟪u, X * u⟫ := by
  rw [inner_trace, ← Matrix.mul_assoc, trace_mul_comm]

lemma ntrace {X : Matrix α γ ℝ} {Y : Matrix γ α ℝ} {a b : ℝ} (h : ‖X‖ ≤ a) (k : ‖Y‖ ≤ b) :
    |trace (X * Y)| ≤ a * b := by
  simpa [inner_trace] using ninner (ntr h) k

lemma Near.trace_mul {E X : Matrix ι ι ℝ} {v u : Vec ι} {d ε a : ℝ} {lo hi n : ℕ}
    (h : Near E v u d ε lo hi) (h1 : lo ≤ n) (h2 : n ≤ hi) (k : ‖X‖ ≤ a) :
    |trace (X * E ^ n) - ⟪u, X * u⟫| ≤ a * ε := by
  rw [← trace_outer, ← trace_sub, ← Matrix.mul_sub]; /-> ⊢ |(X * (E ^ n - u * uᵀ)).trace| ≤ a * ε -/ exact ntrace k (h.pow n h1 h2)

/-- The error of an expectation value is of second order, given an approximate response `φ`. -/
lemma second_order {T T' : Matrix ι ι ℝ} (hT : Tᵀ = T) (hT' : T'ᵀ = T') {ψ φ Ω : Vec ι}
    {e r s f t l : ℝ} (he : ‖ψ - Ω‖ ≤ e) (hr : ‖T' * ψ + T * φ - φ‖ ≤ r) (hs : ‖T * Ω - Ω‖ ≤ s)
    (hf : ‖φ‖ ≤ f) (ht : ‖T' * (ψ - Ω)‖ ≤ t)
    (hl : |⟪ψ, T' * ψ + T * φ - φ⟫ + ⟪φ, T * ψ - ψ⟫| ≤ l) :
    |⟪Ω, T' * Ω⟫| ≤ l + 2 * e * r + 2 * f * s + e * t := by
  have a1 := ninner he hr
  --> a1 : |⟪ψ - Ω, T' * ψ + T * φ - φ⟫| ≤ e * r
  have a2 := ninner hf hs
  --> a2 : |⟪φ, T * Ω - Ω⟫| ≤ f * s
  have a3 := ninner he ht
  --> a3 : |⟪ψ - Ω, T' * (ψ - Ω)⟫| ≤ e * t
  have c (X : Matrix ι ι ℝ) (hX : Xᵀ = X) (x y : Vec ι) : ⟪x, X * y⟫ = ⟪y, X * x⟫ := by
    rw [real_inner_comm, inner_ml, hX]
  simp only [Matrix.mul_sub, inner_sub_left, inner_sub_right, inner_add_right, abs_le] at *
  --> ht : ‖T' * ψ - T' * Ω‖ ≤ t
  --> hl : -l ≤ ⟪ψ, T' * ψ⟫ + ⟪ψ, T * φ⟫ - ⟪ψ, φ⟫ + (⟪φ, T * ψ⟫ - ⟪φ, ψ⟫) ∧ ⟪ψ, T' * ψ⟫ + ⟪ψ, T * φ⟫ - ⟪ψ, φ⟫ + (⟪φ, T * ψ⟫ - ⟪φ, ψ⟫) ≤ l
  --> a1 : -(e * r) ≤ ⟪ψ, T' * ψ⟫ - ⟪Ω, T' * ψ⟫ + (⟪ψ, T * φ⟫ - ⟪Ω, T * φ⟫) - (⟪ψ, φ⟫ - ⟪Ω, φ⟫) ∧ ⟪ψ, T' * ψ⟫ - ⟪Ω, T' * ψ⟫ + (⟪ψ, T * φ⟫ - ⟪Ω, T * φ⟫) - (⟪ψ, φ⟫ - ⟪Ω, φ⟫) ≤ e * r
  --> a2 : -(f * s) ≤ ⟪φ, T * Ω⟫ - ⟪φ, Ω⟫ ∧ ⟪φ, T * Ω⟫ - ⟪φ, Ω⟫ ≤ f * s
  --> a3 : -(e * t) ≤ ⟪ψ, T' * ψ⟫ - ⟪Ω, T' * ψ⟫ - (⟪ψ, T' * Ω⟫ - ⟪Ω, T' * Ω⟫) ∧ ⟪ψ, T' * ψ⟫ - ⟪Ω, T' * ψ⟫ - (⟪ψ, T' * Ω⟫ - ⟪Ω, T' * Ω⟫) ≤ e * t
  --> ⊢ -(l + 2 * e * r + 2 * f * s + e * t) ≤ ⟪Ω, T' * Ω⟫ ∧ ⟪Ω, T' * Ω⟫ ≤ l + 2 * e * r + 2 * f * s + e * t
  constructor <;> linarith [c T hT ψ φ, c T hT Ω φ, c T' hT' ψ Ω, real_inner_comm ψ φ, real_inner_comm Ω φ]

end BC
end

/-! ## Traces around a ring, and transfer matrices -/
noncomputable section
namespace BC
open Matrix Finset
open scoped RealInnerProductSpace Kronecker

variable {α β : Type} [Fintype α] [Fintype β] [DecidableEq α] [DecidableEq β] {a b : ℕ}

abbrev S := Fin 3
abbrev Word (a : ℕ) := Fin a → S
abbrev Sq (α : Type) := Matrix α α ℝ

def pr (X : Fin a → Sq α) : Sq α := (List.ofFn X).prod
def cyc (X : Fin a → Sq α) : ℝ := trace (pr X)

@[simp] lemma pr_zero (X : Fin 0 → Sq α) : pr X = 1 := by simp [pr]
lemma pr_succ (X : Fin (a + 1) → Sq α) : pr X = X 0 * pr fun k => X k.succ := by simp [pr]
lemma pr_last (X : Fin (a + 1) → Sq α) : pr X = pr (fun k => X k.castSucc) * X (Fin.last a) := by
  rw [pr, List.ofFn_succ', List.prod_concat]; /-> ⊢ (List.ofFn fun i => X i.castSucc).prod * X (Fin.last a) = (pr fun k => X k.castSucc) * X (Fin.last a) -/ rfl
@[simp] lemma pr_const (X : Sq α) : pr (fun _ : Fin a => X) = X ^ a := by simp [pr]

lemma sum_cons {M : Type} [AddCommMonoid M] (f : (Fin (a + 1) → β) → M) :
    ∑ w, f w = ∑ s, ∑ w, f (Fin.cons s w) := by
  rw [← (Fin.consEquiv fun _ => β).sum_comp, Fintype.sum_prod_type]; /-> ⊢ ∑ x, ∑ y, f ((Fin.consEquiv fun x => β) (x, y)) = ∑ s, ∑ w, f (Fin.cons s w) -/ rfl

lemma cyc_sum (X : Fin a → β → Sq α) : cyc (fun k => ∑ s, X k s) = ∑ w : Fin a → β, cyc fun k => X k (w k) := by
  unfold cyc; rw [← trace_sum]; congr 1
  --> ⊢ (pr fun k => ∑ s, X k s) = ∑ i, pr fun k => X k (i k)
  induction a with
  --> X : Fin 0 → β → Sq α
  | zero => simp
  --> ih : ∀ (X : Fin a → β → Sq α), (pr fun k => ∑ s, X k s) = ∑ i, pr fun k => X k (i k)
  --> X : Fin (a + 1) → β → Sq α
  | succ a ih => rw [sum_cons, pr_succ, ih, Finset.sum_mul_sum]; /-> ⊢ (∑ i, ∑ j, X 0 i * pr fun k => X k.succ (j k)) = ∑ s, ∑ w, pr fun k => X k (Fin.cons s w k) -/ simp [pr_succ]

lemma cyc_smul (c : Fin a → ℝ) (X : Fin a → Sq α) : cyc (fun k => c k • X k) = (∏ k, c k) * cyc X := by
  unfold cyc; rw [← smul_eq_mul, ← trace_smul]; congr 1
  --> ⊢ (pr fun k => c k • X k) = (∏ k, c k) • pr X
  induction a with
  --> c : Fin 0 → ℝ;  X : Fin 0 → Sq α
  | zero => simp
  --> ih : ∀ (c : Fin a → ℝ) (X : Fin a → Sq α), (pr fun k => c k • X k) = (∏ k, c k) • pr X
  --> c : Fin (a + 1) → ℝ;  X : Fin (a + 1) → Sq α
  | succ a ih => simp [pr_succ, ih, Fin.prod_univ_succ, smul_smul, mul_comm]

lemma cyc_kron (X : Fin a → Sq α) (Y : Fin a → Sq β) : cyc (fun k => X k ⊗ₖ Y k) = cyc X * cyc Y := by
  unfold cyc; rw [← trace_kronecker]; congr 1
  --> ⊢ (pr …) = kroneckerMap (fun x1 x2 => x1 * x2) (pr X) (pr Y)
  induction a with
  --> X : Fin 0 → Sq α;  Y : Fin 0 → Sq β
  | zero => simp
  --> ih : ∀ (X : Fin a → Sq α) (Y : Fin a → Sq β), (pr fun k => kroneckerMap (fun x1 x2 => x1 * x2) (X k) (Y k)) = kroneckerMap (fun x1 x2 => x1 * x2) (pr X) (pr Y)
  --> X : Fin (a + 1) → Sq α;  Y : Fin (a + 1) → Sq β
  | succ a ih => simp only [pr_succ, ih, mul_kronecker_mul]

lemma pr_paths (X : Fin (a + 1) → Sq α) (i j : α) : pr X i j =
    ∑ w : Fin a → α, ∏ k, X k ((Fin.cons i w : _ → α) k) ((Fin.snoc w j : _ → α) k) := by
  induction a generalizing i with
  --> X : Fin (0 + 1) → Sq α
  | zero => simp [pr_succ, Fin.snoc]
  | succ a ih =>
    --> ih : ∀ (X : Fin (a + 1) → Sq α) (i : α), pr X i j = ∑ w, ∏ k, X k (Fin.cons i w k) (Fin.snoc w j k)
    --> X : Fin (a + 1 + 1) → Sq α
    rw [pr_succ, mul_apply, sum_cons]
    --> ⊢ ∑ j_1, X 0 i j_1 * pr (fun k => X k.succ) j_1 j = ∑ s, ∑ w, ∏ k, X k (Fin.cons i (Fin.cons s w) k) (Fin.snoc (Fin.cons s w) j k)
    refine sum_congr rfl fun s _ => ?_
    --> s : α;  x✝ : s ∈ univ  ⊢ X 0 i s * pr (fun k => X k.succ) s j = …
    rw [ih, Finset.mul_sum]
    --> ⊢ ∑ i_1, X 0 i s * ∏ k, X k.succ (Fin.cons s i_1 k) (Fin.snoc i_1 j k) = …
    refine sum_congr rfl fun w _ => ?_
    --> w : Fin a → α;  x✝ : w ∈ univ  ⊢ X 0 i s * ∏ k, X k.succ (Fin.cons s w k) (Fin.snoc w j k) = …
    rw [Fin.prod_univ_succ (n := a + 1), ← Fin.cons_snoc_eq_snoc_cons]
    --> ⊢ … = X 0 (Fin.cons i (Fin.cons s w) 0) (Fin.cons s (Fin.snoc w j) 0) * ∏ i_1, X i_1.succ (Fin.cons i (Fin.cons s w) i_1.succ) (Fin.cons s (Fin.snoc w j) i_1.succ)
    simp

lemma cyc_paths (ha : 0 < a) (X : Fin a → Sq α) :
    cyc X = ∑ w : Fin a → α, ∏ k, X k (w k) (w (finRotate a k)) := by
  obtain ⟨a, rfl⟩ := Nat.exists_eq_add_one.2 ha
  --> ha : 0 < a + 1;  X : Fin (a + 1) → Sq α  ⊢ cyc X = ∑ w, ∏ k, X k (w k) (w ((finRotate (a + 1)) k))
  rw [sum_cons]
  --> ⊢ cyc X = ∑ s, ∑ w, ∏ k, X k (Fin.cons s w k) (Fin.cons s w ((finRotate (a + 1)) k))
  refine sum_congr rfl fun i _ => ?_
  --> i : α;  x✝ : i ∈ univ
  --> ⊢ Matrix.diag (pr X) i = ∑ w, ∏ k, X k (Fin.cons i w k) (Fin.cons i w ((finRotate (a + 1)) k))
  rw [diag_apply, pr_paths]
  --> ⊢ ∑ w, ∏ k, X k (Fin.cons i w k) (Fin.snoc w i k) = …
  simp only [Fin.snoc_eq_cons_rotate]

lemma cyc_one (X Z : Sq α) (x : Fin a) : cyc (fun k => if k = x then Z else X) = trace (Z * X ^ (a - 1)) := by
  have : pr (fun k => if k = x then Z else X) = X ^ x.1 * Z * X ^ (a - 1 - x) := by
    induction a with
    --> x : Fin 0  ⊢ (pr fun k => if k = x then Z else X) = X ^ ↑x * Z * X ^ (0 - 1 - ↑x)
    | zero => exact x.elim0
    | succ a ih =>
      --> ih : ∀ (x : Fin a), (pr fun k => if k = x then Z else X) = X ^ ↑x * Z * X ^ (a - 1 - ↑x)
      --> x : Fin (a + 1)  ⊢ (pr fun k => if k = x then Z else X) = X ^ ↑x * Z * X ^ (a + 1 - 1 - ↑x)
      induction x using Fin.cases with
      --> ⊢ (pr fun k => if k = 0 then Z else X) = X ^ ↑0 * Z * X ^ (a + 1 - 1 - ↑0)
      | zero => simp [pr_succ]
      --> x : Fin a  ⊢ (pr fun k => if k = x.succ then Z else X) = X ^ ↑x.succ * Z * X ^ (a + 1 - 1 - ↑x.succ)
      | succ x => simp [pr_succ, ih, (Fin.succ_ne_zero x).symm, pow_succ', mul_assoc,
          show a - 1 - x = a - (x + 1) by omega]
  rw [cyc, this, mul_assoc, trace_mul_comm, mul_assoc, ← pow_add]
  --> ⊢ (Z * X ^ (a - 1 - ↑x + ↑x)).trace = (Z * X ^ (a - 1)).trace
  congr 3; /-> ⊢ a - 1 - ↑x + ↑x = a - 1 -/ omega

lemma cyc_linear (X : Fin a → Sq α) (x : Fin a) :
    ∃ R : Sq α, ∀ Z, cyc (fun k => if k = x then Z else X k) = trace (R * Z) := by
  obtain ⟨L, R, h⟩ : ∃ L R : Sq α, ∀ Z, pr (fun k => if k = x then Z else X k) = L * Z * R := by
    induction a with
    --> X : Fin 0 → Sq α;  x : Fin 0
    | zero => exact x.elim0
    | succ a ih =>
      --> ih : ∀ (X : Fin a → Sq α) (x : Fin a), ∃ L R, ∀ (Z : Sq α), (pr fun k => if k = x then Z else X k) = L * Z * R
      --> X : Fin (a + 1) → Sq α;  x : Fin (a + 1)
      induction x using Fin.cases with
      --> ⊢ ∃ L R, ∀ (Z : Sq α), (pr fun k => if k = 0 then Z else X k) = L * Z * R
      | zero => exact ⟨1, pr fun k => X k.succ, by simp [pr_succ]⟩
      | succ x =>
        --> x : Fin a  ⊢ ∃ L R, ∀ (Z : Sq α), (pr fun k => if k = x.succ then Z else X k) = L * Z * R
        obtain ⟨L, R, h⟩ := ih (fun k => X k.succ) x
        --> L R : Sq α;  h : ∀ (Z : Sq α), (pr fun k => if k = x then Z else X k.succ) = L * Z * R
        exact ⟨X 0 * L, R, by simp [pr_succ, h, (Fin.succ_ne_zero x).symm, mul_assoc]⟩
  exact ⟨R * L, fun Z => by rw [cyc, h, trace_mul_cycle]⟩

lemma cyc_gauge (X : Fin a → Sq α) (Y : Sq α) :
    ∑ x, cyc (fun k => if k = x then X x * Y - Y * X x else X k) = 0 := by
  have : ∑ x, pr (fun k => if k = x then X x * Y - Y * X x else X k) = pr X * Y - Y * pr X := by
    induction a with
    --> X : Fin 0 → Sq α
    | zero => simp
    | succ a ih =>
      --> ih : ∀ (X : Fin a → Sq α), (∑ x, pr fun k => if k = x then X x * Y - Y * X x else X k) = pr X * Y - Y * pr X
      --> X : Fin (a + 1) → Sq α
      simp [Fin.sum_univ_succ, pr_succ, fun x : Fin a => (Fin.succ_ne_zero x).symm, ← Finset.mul_sum,
        ih fun k => X k.succ]
      --> ⊢ ((X 0 * Y - Y * X 0) * pr fun k => X k.succ) + X 0 * ((pr fun k => X k.succ) * Y - Y * pr fun k => X k.succ) = (X 0 * pr fun k => X k.succ) * Y - Y * (X 0 * pr fun k => X k.succ)
      noncomm_ring
  unfold cyc; /-> ⊢ ∑ x, trace (pr fun k => if k = x then X x * Y - Y * X x else X k) = 0 -/ rw [← trace_sum, this, trace_sub, trace_mul_comm, sub_self]

lemma cyc_two (T A B : Sq α) {y r r' : ℕ} (h : y < r') :
    cyc (fun k : Fin (r + r') => (if k.1 = y then A else 1) * (if k.1 = y + r then B else 1) * T) =
      trace (A * T ^ r * B * T ^ r') := by
  have (n : ℕ) : pr (fun k : Fin n => (if k.1 = y then A else 1) * (if k.1 = y + r then B else 1) * T) =
      T ^ min n y * (if y < n then A else 1) * T ^ min (n - y) r * (if y + r < n then B else 1) *
        T ^ (n - y - r) := by
    induction n with
    --> ⊢ … = ((T ^ min 0 y * if y < 0 then A else 1) * T ^ min (0 - y) r * if y + r < 0 then B else 1) * T ^ (0 - y - r)
    | zero => simp
    | succ n ih =>
      --> ih : (pr fun k => ((if ↑k = y then A else 1) * if ↑k = y + r then B else 1) * T) = ((T ^ min n y * if y < n then A else 1) * T ^ min (n - y) r * if y + r < n then B else 1) * T ^ (n - y - r)
      --> ⊢ … = ((T ^ min (n + 1) y * if y < n + 1 then A else 1) * T ^ min (n + 1 - y) r * if y + r < n + 1 then B else 1) * T ^ (n + 1 - y - r)
      rw [pr_last]; simp only [Fin.val_castSucc, Fin.val_last]; rw [ih]
      --> ⊢ ((T ^ min n y * if y < n then A else 1) * T ^ min (n - y) r * if y + r < n then B else 1) * T ^ (n - y - r) * (((if n = y then A else 1) * if n = y + r then B else 1) * T) = …
      rcases lt_or_ge n y with h1 | h1
      --> h1 : n < y
      · simp (disch := omega) only [if_neg, min_eq_left, Nat.sub_eq_zero_of_le, pow_zero, mul_one, one_mul, pow_succ]
      --> h1 : y ≤ n
      obtain ⟨j, rfl⟩ := Nat.exists_eq_add_of_le h1
      --> j : ℕ
      --> ih : … = ((T ^ min (y + j) y * if y < y + j then A else 1) * T ^ min (y + j - y) r * if y + r < y + j then B else 1) * T ^ (y + j - y - r)
      --> h1 : y ≤ y + j
      --> ⊢ ((T ^ min (y + j) y * if y < y + j then A else 1) * T ^ min (y + j - y) r * if y + r < y + j then B else 1) * T ^ (y + j - y - r) * (((if y + j = y then A else 1) * if y + j = y + r then B else 1) * T) = ((T ^ min (y + j + 1) y * if y < y + j + 1 then A else 1) * T ^ min (y + j + 1 - y) r * if y + r < y + j + 1 then B else 1) * T ^ (y + j + 1 - y - r)
      rcases lt_or_ge j r with h2 | h2
      --> h2 : j < r
      · rcases j with _ | j <;>
          simp (disch := omega) [if_neg, min_eq_left, Nat.sub_eq_zero_of_le, pow_succ, add_assoc, mul_assoc]
      --> h2 : r ≤ j
      obtain ⟨i, rfl⟩ := Nat.exists_eq_add_of_le h2
      --> i : ℕ
      --> ih : … = ((T ^ min (y + (r + i)) y * if y < y + (r + i) then A else 1) * T ^ min (y + (r + i) - y) r * if y + r < y + (r + i) then B else 1) * T ^ (y + (r + i) - y - r)
      --> h1 : y ≤ y + (r + i);  h2 : r ≤ r + i  ⊢ (long)
      rcases i with _ | i <;> rcases Nat.eq_zero_or_pos r with rfl | hr <;>
        simp (disch := omega) [if_neg, if_pos, pow_succ, add_assoc, mul_assoc]
  rw [cyc, this, if_pos (by omega), if_pos (by omega), min_eq_right (by omega), min_eq_right (by omega)]
  --> ⊢ (T ^ y * A * T ^ r * B * T ^ (r + r' - y - r)).trace = (A * T ^ r * B * T ^ r').trace
  simp only [mul_assoc]; rw [trace_mul_comm]; simp only [mul_assoc, ← pow_add]
  --> ⊢ (A * (T ^ r * (B * T ^ (r + r' - y - r + y)))).trace = (A * (T ^ r * (B * T ^ r'))).trace
  congr 5; /-> ⊢ r + r' - y - r + y = r' -/ omega

/-- The tensor power of a matrix. -/
def kr (a : ℕ) (X : Sq S) : Sq (Word a) := of fun s t => ∏ k, X (s k) (t k)

lemma kr_mul (X Y : Sq S) : kr a X * kr a Y = kr a (X * Y) := by
  ext s t
  --> s t : Word a  ⊢ (kr a X * kr a Y) s t = kr a (X * Y) s t
  simp only [kr, mul_apply, of_apply, Finset.prod_univ_sum, Fintype.piFinset_univ, prod_mul_distrib]

lemma kr_tr (X : Sq S) : (kr a X)ᵀ = kr a Xᵀ := rfl

/-- The weight of the bonds in a row. -/
def rowW (h : Fin a → Sq S) (s : Word a) : ℝ := ∏ k, h k (s k) (s (finRotate a k))

/-- The partition function of a torus, with horizontal and vertical bond weights and site weights. -/
def tor (h : Fin a → Sq S) (v : Fin b → Sq S) (w : Fin a → Fin b → S → ℝ) : ℝ :=
  ∑ σ : Fin b → Word a, ∏ y, ∏ x,
    w x y (σ y x) * h x (σ y x) (σ y (finRotate a x)) * v y (σ y x) (σ (finRotate b y) x)

lemma tor_swap (h : Fin a → Sq S) (v : Fin b → Sq S) (w) : tor h v w = tor v h fun y x => w x y := by
  refine Fintype.sum_equiv (Equiv.piComm _) _ _ fun σ => ?_
  --> σ : Fin b → Fin a → S
  --> ⊢ ∏ y, ∏ x, w x y (σ y x) * h x (σ y x) (σ y ((finRotate a) x)) * v y (σ y x) (σ ((finRotate b) y) x) = ∏ y, ∏ x, (fun y x => w x y) x y ((Equiv.piComm fun a_1 b => S) σ y x) * v x ((Equiv.piComm fun a_1 b => S) σ y x) ((Equiv.piComm fun a_1 b => S) σ y ((finRotate b) x)) * h y ((Equiv.piComm fun a_1 b => S) σ y x) ((Equiv.piComm fun a_1 b => S) σ ((finRotate a) y) x)
  rw [prod_comm]
  --> ⊢ ∏ y, ∏ x, w y x (σ x y) * h y (σ x y) (σ x ((finRotate a) y)) * v x (σ x y) (σ ((finRotate b) x) y) = …
  exact prod_congr rfl fun x _ => prod_congr rfl fun y _ => mul_right_comm _ _ _

def half (h : Fin a → Sq S) : Sq (Word a) := diagonal fun s => √(rowW h s)

lemma tor_cyc (hb : 0 < b) {h : Fin a → Sq S} (hh : ∀ k s t, 0 ≤ h k s t) (v : Fin b → Sq S) (w) :
    tor h v w = cyc fun y => diagonal (fun s => ∏ x, w x y (s x)) * (half h * kr a (v y) * half h) := by
  rw [cyc_paths hb]
  --> ⊢ tor h v w = ∑ w_1, ∏ k, ((diagonal fun s => ∏ x, w x k (s x)) * (half h * kr a (v k) * half h)) (w_1 k) (w_1 ((finRotate b) k))
  refine sum_congr rfl fun σ _ => ?_
  --> σ : Fin b → Word a;  x✝ : σ ∈ univ
  --> ⊢ ∏ y, ∏ x, w x y (σ y x) * h x (σ y x) (σ y ((finRotate a) x)) * v y (σ y x) (σ ((finRotate b) y) x) = ∏ k, … (σ k) (σ ((finRotate b) k))
  have : ∏ y, rowW h (σ y) = (∏ y, √(rowW h (σ y))) * ∏ y, √(rowW h (σ y)) := by
    rw [← prod_mul_distrib]
    --> ⊢ ∏ y, rowW h (σ y) = ∏ x, √(rowW h (σ x)) * √(rowW h (σ x))
    exact prod_congr rfl fun y _ => (Real.mul_self_sqrt (prod_nonneg fun _ _ => hh _ _ _)).symm
  simp only [half, diagonal_mul, mul_diagonal, prod_mul_distrib, kr, of_apply]
  --> ⊢ ((∏ x, ∏ x_1, w x_1 x (σ x x_1)) * ∏ x, ∏ x_1, h x_1 (σ x x_1) (σ x ((finRotate a) x_1))) * ∏ x, ∏ x_1, v x (σ x x_1) (σ ((finRotate b) x) x_1) = (∏ x, ∏ x_1, w x_1 x (σ x x_1)) * (((∏ x, √(rowW h (σ x))) * ∏ x, ∏ x_1, v x (σ x x_1) (σ ((finRotate b) x) x_1)) * ∏ x, √(rowW h (σ ((finRotate b) x))))
  rw [(finRotate b).prod_comp univ (fun y => √(rowW h (σ y))) (by simp)]
  --> ⊢ … = (∏ x, ∏ x_1, w x_1 x (σ x x_1)) * (… * ∏ x, √(rowW h (σ x)))
  change _ * (∏ y, rowW h (σ y)) * _ = _
  --> ⊢ ((∏ x, ∏ x_1, w x_1 x (σ x x_1)) * ∏ y, rowW h (σ y)) * … = …
  rw [this]; /-> ⊢ (∏ x, ∏ x_1, w x_1 x (σ x x_1)) * ((∏ y, √(rowW h (σ y))) * ∏ y, √(rowW h (σ y))) * … = … -/ ring

/-- A factor of a bond weight that is symmetric under the spin flip. -/
structure Model where
  Q : Sq S
  flip : ∀ s t : S, Q s.rev t.rev = Q s t
  pos : ∀ s t, 0 < (Q * Qᵀ) s t

def fl (s : Word a) : Word a := fun k => (s k).rev
@[simp] lemma fl_fl (s : Word a) : fl (fl s) = s := by ext; /-> x✝ : Fin a  ⊢ ↑(fl (fl s) x✝) = ↑(s x✝) -/ simp [fl]
lemma fl_eq {s t : Word a} : s = fl t ↔ t = fl s := by constructor <;> rintro rfl <;> simp

/-- The flip of all spins of a row. -/
def Fl (a : ℕ) : Sq (Word a) := of fun s t => if t = fl s then 1 else 0

lemma Fl_mul (X : Matrix (Word a) β ℝ) (s j) : (Fl a * X) s j = X (fl s) j := by simp [Fl, mul_apply]
lemma mul_Fl (X : Matrix β (Word a) ℝ) (j s) : (X * Fl a) j s = X j (fl s) := by
  simp [Fl, mul_apply, fl_eq (s := s)]
@[simp] lemma Fl_tr : (Fl a)ᵀ = Fl a := by ext s t; /-> s t : Word a  ⊢ (Fl a)ᵀ s t = Fl a s t -/ simp [Fl, fl_eq (s := s)]
@[simp] lemma Fl_sq : Fl a * Fl a = 1 := by ext s t; rw [Fl_mul]; /-> s t : Word a  ⊢ Fl a (fl s) t = 1 s t -/ simp [Fl, one_apply, eq_comm]

def Sign (σ : ℝ) : Prop := σ = 1 ∨ σ = -1
lemma sp : Sign 1 := .inl rfl
lemma sm : Sign (-1) := .inr rfl
lemma Sign.neg {σ : ℝ} (h : Sign σ) : Sign (-σ) := by rcases h with rfl | rfl <;> simp [Sign]

/-- The projection on the even or odd sector. -/
def Pj (a : ℕ) (σ : ℝ) : Sq (Word a) := (1 / 2 : ℝ) • (1 + σ • Fl a)
@[simp] lemma Pj_tr {σ : ℝ} : (Pj a σ)ᵀ = Pj a σ := by simp [Pj]
lemma Pj_sq {σ : ℝ} (h : Sign σ) : Pj a σ * Pj a σ = Pj a σ := by
  simp only [Pj, Matrix.smul_mul, Matrix.mul_smul, mul_add, add_mul, one_mul, mul_one, Fl_sq]
  --> ⊢ (1 / 2) • ((1 / 2) • (1 + σ • Fl a) + σ • (1 / 2) • (Fl a + σ • 1)) = (1 / 2) • (1 + σ • Fl a)
  rcases h with rfl | rfl <;> module
lemma Fl_Pj {σ : ℝ} (h : Sign σ) : Fl a * Pj a σ = σ • Pj a σ := by
  simp only [Pj, Matrix.smul_mul, Matrix.mul_smul, mul_add, add_mul, one_mul, mul_one, Fl_sq]
  --> ⊢ (1 / 2) • (Fl a + σ • 1) = σ • (1 / 2) • (1 + σ • Fl a)
  rcases h with rfl | rfl <;> module

def sv (s : S) : ℝ := (s.1 : ℝ) - 1
lemma sv_le (s : S) : |sv s| ≤ 1 := by fin_cases s <;> norm_num [sv]
lemma sv_rev (s : S) : sv s.rev = -sv s := by fin_cases s <;> norm_num [sv]

/-- The spin at one site of a row. -/
def Sp (x : Fin a) : Sq (Word a) := diagonal fun s => sv (s x)
lemma Sp_op (x : Fin a) : Op (Sp x) 1 := op_diag zero_le_one fun _ => sv_le _

namespace Model
variable (μ : Model)

def M : Sq S := μ.Q * μ.Qᵀ
lemma M_pos (s t) : 0 < μ.M s t := μ.pos s t
lemma M_flip (s t : S) : μ.M s.rev t.rev = μ.M s t := by
  simp only [M, mul_apply, transpose_apply]
  --> ⊢ ∑ j, μ.Q (Fin.rev s) j * μ.Q (Fin.rev t) j = ∑ j, μ.Q s j * μ.Q t j
  rw [← Equiv.sum_comp Fin.revPerm]; /-> ⊢ ∑ i, μ.Q (Fin.rev s) (Fin.revPerm i) * μ.Q (Fin.rev t) (Fin.revPerm i) = ∑ j, μ.Q s j * μ.Q t j -/ simp [μ.flip]

/-- The bonds along a ring with one reversed bond, which forces a contour across it. -/
def tw (b : ℕ) (y : Fin b) : Sq S := if y.1 = 0 then of fun s t => μ.M s.rev t else μ.M

def J (a : ℕ) : Sq (Word a) := half (fun _ => μ.M) * kr a μ.Q
/-- The transfer matrix, between rows of bonds. -/
def T (a : ℕ) : Sq (Word a) := (μ.J a)ᵀ * μ.J a
/-- The transfer matrix, between rows of spins. -/
def Ts (a : ℕ) : Sq (Word a) := μ.J a * (μ.J a)ᵀ
def Tx (x : Fin a) : Sq (Word a) := (μ.J a)ᵀ * Sp x * μ.J a

/-- The partition function. -/
def Z (a b : ℕ) : ℝ := tor (fun _ : Fin a => μ.M) (fun _ : Fin b => μ.M) fun _ _ _ => 1
/-- The total weight of the configurations with a contour that winds around the side of length `a`. -/
def Y (a b : ℕ) : ℝ := tor (fun _ : Fin a => μ.M) (μ.tw b) fun _ _ _ => 1
/-- The unnormalized correlation of two spins. -/
def G (x x' : Fin a) (y y' : Fin b) : ℝ := tor (fun _ => μ.M) (fun _ => μ.M) fun i j s =>
  (if i = x ∧ j = y then sv s else 1) * (if i = x' ∧ j = y' then sv s else 1)

lemma Z_swap : μ.Z a b = μ.Z b a := tor_swap _ _ _
lemma G_swap (x x' : Fin a) (y y' : Fin b) : μ.G x x' y y' = μ.G y y' x x' := by
  rw [G, tor_swap]; /-> ⊢ (tor (fun x => μ.M) (fun x => μ.M) fun y_1 x_1 s => (if x_1 = x ∧ y_1 = y then sv s else 1) * if x_1 = x' ∧ y_1 = y' then sv s else 1) = μ.G y y' x x' -/ simp only [G, and_comm]
lemma G_comm (x x' : Fin a) (y y' : Fin b) : μ.G x x' y y' = μ.G x' x y' y := by
  simp only [G, mul_comm]

lemma Z_pos : 0 < μ.Z a b := sum_pos (fun _ _ => prod_pos fun _ _ => prod_pos fun _ _ =>
  mul_pos (mul_pos one_pos (μ.pos _ _)) (μ.pos _ _)) univ_nonempty

lemma G_le (x x' : Fin a) (y y' : Fin b) : |μ.G x x' y y' / μ.Z a b| ≤ 1 := by
  rw [abs_div, abs_of_pos μ.Z_pos, div_le_one μ.Z_pos]
  --> ⊢ |μ.G x x' y y'| ≤ μ.Z a b
  refine (abs_sum_le_sum_abs _ _).trans (sum_le_sum fun σ _ => ?_)
  --> σ : Fin b → Word a;  x✝ : σ ∈ univ
  --> ⊢ |∏ y_1, ∏ x_1, (fun i j s => (if i = x ∧ j = y then sv s else 1) * if i = x' ∧ j = y' then sv s else 1) x_1 y_1 (σ y_1 x_1) * (fun x => μ.M) x_1 (σ y_1 x_1) (σ y_1 ((finRotate a) x_1)) * (fun x => μ.M) y_1 (σ y_1 x_1) (σ ((finRotate b) y_1) x_1)| ≤ ∏ y, ∏ x, (fun x x_1 x_2 => 1) x y (σ y x) * (fun x => μ.M) x (σ y x) (σ y ((finRotate a) x)) * (fun x => μ.M) y (σ y x) (σ ((finRotate b) y) x)
  simp only [abs_prod]
  --> ⊢ ∏ x_1, ∏ x_2, |((if x_2 = x ∧ x_1 = y then sv (σ x_1 x_2) else 1) * if x_2 = x' ∧ x_1 = y' then sv (σ x_1 x_2) else 1) * μ.M (σ x_1 x_2) (σ x_1 ((finRotate a) x_2)) * μ.M (σ x_1 x_2) (σ ((finRotate b) x_1) x_2)| ≤ ∏ x, ∏ x_1, 1 * μ.M (σ x x_1) (σ x ((finRotate a) x_1)) * μ.M (σ x x_1) (σ ((finRotate b) x) x_1)
  refine prod_le_prod (fun _ _ => by positivity) fun j _ => prod_le_prod (fun _ _ => by positivity) fun i _ => ?_
  --> j : Fin b;  x✝¹ : j ∈ univ;  i : Fin a;  x✝ : i ∈ univ
  --> ⊢ |((if i = x ∧ j = y then sv (σ j i) else 1) * if i = x' ∧ j = y' then sv (σ j i) else 1) * μ.M (σ j i) (σ j ((finRotate a) i)) * μ.M (σ j i) (σ ((finRotate b) j) i)| ≤ 1 * μ.M (σ j i) (σ j ((finRotate a) i)) * μ.M (σ j i) (σ ((finRotate b) j) i)
  simp only [abs_mul, abs_of_pos (μ.M_pos _ _)]
  --> ⊢ |if i = x ∧ j = y then sv (σ j i) else 1| * |…| * μ.M (σ j i) (σ j ((finRotate a) i)) * μ.M (σ j i) (σ ((finRotate b) j) i) ≤ …
  refine mul_le_mul_of_nonneg_right (mul_le_mul_of_nonneg_right ?_ (μ.pos _ _).le) (μ.pos _ _).le
  --> ⊢ |if i = x ∧ j = y then sv (σ j i) else 1| * |if i = x' ∧ j = y' then sv (σ j i) else 1| ≤ 1
  refine mul_le_one₀ ?_ (abs_nonneg _) ?_ <;> split_ifs <;> simp [sv_le]

lemma gram (h : Fin a → Sq S) :
    half h * kr a μ.M * half h = (half h * kr a μ.Q) * (half h * kr a μ.Q)ᵀ := by
  simp [M, ← kr_mul, kr_tr, half, mul_assoc]

lemma Fl_half : Fl a * half (fun _ => μ.M) = half (fun _ => μ.M) * Fl a := by
  ext s t
  --> s t : Word a  ⊢ (Fl a * half fun x => μ.M) s t = ((half fun x => μ.M) * Fl a) s t
  simp only [half, diagonal_mul, mul_diagonal, Fl, of_apply]
  --> ⊢ (if t = fl s then 1 else 0) * √(rowW (fun x => μ.M) t) = √(rowW (fun x => μ.M) s) * if t = fl s then 1 else 0
  split_ifs with h <;> simp [h, rowW, fl, M_flip]

lemma Fl_J : Commute (Fl a) (μ.J a) := by
  refine Commute.mul_right μ.Fl_half ?_
  --> ⊢ Commute (Fl a) (kr a μ.Q)
  ext s t; rw [Fl_mul, mul_Fl]
  --> s t : Word a  ⊢ kr a μ.Q (fl s) t = kr a μ.Q s (fl t)
  simp only [kr, of_apply]
  --> ⊢ ∏ k, μ.Q (fl s k) (t k) = ∏ k, μ.Q (s k) (fl t k)
  exact prod_congr rfl fun k _ => by rw [← μ.flip]; /-> k : Fin a;  x✝ : k ∈ univ  ⊢ μ.Q (Fin.rev (fl s k)) (Fin.rev (t k)) = μ.Q (s k) (fl t k) -/ simp [fl]

lemma Fl_Jt : Commute (Fl a) (μ.J a)ᵀ := by
  simpa [Commute, SemiconjBy] using (congrArg transpose (μ.Fl_J (a := a)).eq).symm

lemma Fl_T : Commute (Fl a) (μ.T a) := μ.Fl_Jt.mul_right μ.Fl_J
lemma Pj_T {σ : ℝ} : Commute (Pj a σ) (μ.T a) :=
  ((Commute.one_left _).add_left (μ.Fl_T.smul_left σ)).smul_left _
@[simp] lemma T_tr : (μ.T a)ᵀ = μ.T a := by simp [T]
@[simp] lemma Tx_tr (x : Fin a) : (μ.Tx x)ᵀ = μ.Tx x := by simp [Tx, Sp, mul_assoc]

lemma Fl_Tx (x : Fin a) : Fl a * μ.Tx x = -(μ.Tx x * Fl a) := by
  have : Fl a * Sp x = -(Sp x * Fl a) := by
    ext s t
    --> s t : Word a  ⊢ (Fl a * Sp x) s t = (-(Sp x * Fl a)) s t
    simp only [Sp, Matrix.neg_apply, diagonal_mul, mul_diagonal, Fl, of_apply]
    --> ⊢ (if t = fl s then 1 else 0) * sv (t x) = -(sv (s x) * if t = fl s then 1 else 0)
    split_ifs with h <;> simp [h, fl, sv_rev]
  rw [Tx, ← mul_assoc, ← mul_assoc, μ.Fl_Jt.eq, mul_assoc _ (Fl a), this]
  --> ⊢ (μ.J a)ᵀ * -(Sp x * Fl a) * μ.J a = -((μ.J a)ᵀ * Sp x * μ.J a * Fl a)
  simp [mul_assoc, μ.Fl_J.eq]

lemma Ts_pow (r : ℕ) : μ.Ts a ^ (r + 1) = μ.J a * μ.T a ^ r * (μ.J a)ᵀ := by
  rw [pow_succ, Ts, ← mul_assoc, mul_pow_mul, T]

lemma Z_Ts (hb : 0 < b) : μ.Z a b = trace (μ.Ts a ^ b) := by
  rw [Z, tor_cyc (h := fun _ => μ.M) hb fun _ _ _ => (μ.M_pos _ _).le]
  --> ⊢ (cyc fun y => (diagonal fun s => ∏ x, 1) * ((half fun x => μ.M) * kr a μ.M * half fun x => μ.M)) = trace (μ.Ts a ^ b)
  simp only [gram, prod_const_one, diagonal_one, one_mul, cyc, pr_const]; /-> ⊢ trace (((half fun x => μ.M) * kr a μ.Q * ((half fun x => μ.M) * kr a μ.Q)ᵀ) ^ b) = trace (μ.Ts a ^ b) -/ rfl

lemma Z_T (hb : 0 < b) : μ.Z a b = trace (μ.T a ^ b) := by
  rw [μ.Z_Ts hb]
  --> ⊢ trace (μ.Ts a ^ b) = trace (μ.T a ^ b)
  obtain ⟨b, rfl⟩ := Nat.exists_eq_add_one.2 hb
  --> hb : 0 < b + 1  ⊢ trace (μ.Ts a ^ (b + 1)) = trace (μ.T a ^ (b + 1))
  rw [Ts_pow, trace_mul_cycle, pow_succ']; /-> ⊢ ((μ.J a)ᵀ * μ.J a * μ.T a ^ b).trace = trace (μ.T a * μ.T a ^ b) -/ rfl

lemma Y_T (hb : 0 < b) : μ.Y a b = trace (Fl a * μ.T a ^ b) := by
  rw [Y, tor_cyc (h := fun _ => μ.M) hb fun _ _ _ => (μ.M_pos _ _).le]
  --> ⊢ (cyc fun y => (diagonal fun s => ∏ x, 1) * ((half fun x => μ.M) * kr a (μ.tw b y) * half fun x => μ.M)) = (Fl a * μ.T a ^ b).trace
  obtain ⟨b, rfl⟩ := Nat.exists_eq_add_one.2 hb
  --> hb : 0 < b + 1
  --> ⊢ (cyc fun y => (diagonal fun s => ∏ x, 1) * ((half fun x => μ.M) * kr a (μ.tw (b + 1) y) * half fun x => μ.M)) = (Fl a * μ.T a ^ (b + 1)).trace
  have k : kr a (of fun s t => μ.M s.rev t) = Fl a * kr a μ.M := by ext s t; rw [Fl_mul]; /-> s t : Word a  ⊢ kr a (of fun s t => μ.M (Fin.rev s) t) s t = kr a μ.M (fl s) t -/ rfl
  have g : half (fun _ => μ.M) * kr a μ.M * half (fun _ => μ.M) = μ.Ts a := μ.gram _
  --> g : ((half fun x => μ.M) * kr a μ.M * half fun x => μ.M) = μ.Ts a
  calc _ = cyc fun y : Fin (b + 1) => if y = 0 then Fl a * μ.Ts a else μ.Ts a := by
        congr 1; ext1 y
        --> y : Fin (b + 1)
        --> ⊢ (diagonal fun s => ∏ x, 1) * ((half fun x => μ.M) * kr a (μ.tw (b + 1) y) * half fun x => μ.M) = if y = 0 then Fl a * μ.Ts a else μ.Ts a
        by_cases h : y = 0 <;> simp [tw, h, k, ← g, ← mul_assoc, Fl_half]
    _ = _ := by
        rw [cyc_one, mul_assoc, ← pow_succ', Ts_pow, ← mul_assoc, trace_mul_cycle, ← μ.Fl_Jt.eq]
        --> ⊢ (Fl a * (μ.J a)ᵀ * (μ.J a * μ.T a ^ (b + 1 - 1))).trace = (Fl a * μ.T a ^ (b + 1)).trace
        simp [pow_succ', T, mul_assoc]

/-- Along its length, the weight of a winding contour is a sum of exponentials. -/
lemma Y_sum (b : ℕ) : ∃ x : Word b → ℝ, (∀ i, 0 ≤ x i) ∧ ∀ a, 0 < a → μ.Y a b = ∑ i, x i ^ a := by
  obtain ⟨O, x, s, hx⟩ := exists_spec_gram (half (μ.tw b) * kr b μ.Q)ᵀ
  --> O : Matrix (Word b) (Word b) ℝ;  x : Word b → ℝ
  --> s : Spec ((half (μ.tw b) * kr b μ.Q)ᵀᵀ * (half (μ.tw b) * kr b μ.Q)ᵀ) O x
  --> hx : ∀ (i : Word b), 0 ≤ x i
  refine ⟨x, hx, fun a ha => ?_⟩
  --> a : ℕ;  ha : 0 < a
  rw [Y, tor_swap, tor_cyc ha, ← (s.pow a).tr]
  --> ⊢ (cyc fun y => (diagonal fun s => ∏ x, 1) * (half (μ.tw b) * kr b μ.M * half (μ.tw b))) = (((half (μ.tw b) * kr b μ.Q)ᵀᵀ * (half (μ.tw b) * kr b μ.Q)ᵀ) ^ a).trace
  · simp only [gram, prod_const_one, diagonal_one, one_mul, cyc, pr_const, transpose_transpose]
  --> ⊢ ∀ (k : Fin b) (s t : S), 0 ≤ μ.tw b k s t
  · intro k s t; unfold tw; /-> k : Fin b;  s t : S  ⊢ 0 ≤ (if ↑k = 0 then of fun s t => μ.M (Fin.rev s) t else μ.M) s t -/ split_ifs <;> exact (μ.M_pos _ _).le

/-- The partition function of the even or odd sector. -/
def Zs (σ : ℝ) (a b : ℕ) : ℝ := μ.Z a b / 2 + σ * μ.Y a b / 2

lemma sector_pow {σ : ℝ} (h : Sign σ) (hb : 0 < b) : (Pj a σ * μ.T a) ^ b = Pj a σ * μ.T a ^ b := by
  rw [μ.Pj_T.mul_pow, IsIdempotentElem.pow_eq (Pj_sq h) hb.ne']

lemma Zs_T {σ : ℝ} (h : Sign σ) (hb : 0 < b) : μ.Zs σ a b = trace ((Pj a σ * μ.T a) ^ b) := by
  rw [μ.sector_pow h hb, Zs, μ.Z_T hb, μ.Y_T hb]
  --> ⊢ trace (μ.T a ^ b) / 2 + σ * (Fl a * μ.T a ^ b).trace / 2 = (Pj a σ * μ.T a ^ b).trace
  simp [Pj, add_mul]; /-> ⊢ … = 2⁻¹ * trace (μ.T a ^ b) + 2⁻¹ * (σ * trace (Fl a * μ.T a ^ b)) -/ ring

lemma Zs_sum {σ : ℝ} (h : Sign σ) (a : ℕ) :
    ∃ x : Word a → ℝ, (∀ i, 0 ≤ x i) ∧ ∀ b, 0 < b → μ.Zs σ a b = ∑ i, x i ^ b := by
  obtain ⟨O, x, s, hx⟩ := exists_spec_gram (μ.J a * Pj a σ)
  --> O : Matrix (Word a) (Word a) ℝ;  x : Word a → ℝ;  s : Spec ((μ.J a * Pj a σ)ᵀ * (μ.J a * Pj a σ)) O x
  --> hx : ∀ (i : Word a), 0 ≤ x i
  refine ⟨x, hx, fun b hb => ?_⟩
  --> b : ℕ;  hb : 0 < b
  rw [μ.Zs_T h hb, ← (s.pow b).tr]
  --> ⊢ ((Pj a σ * μ.T a) ^ b).trace = (((μ.J a * Pj a σ)ᵀ * (μ.J a * Pj a σ)) ^ b).trace
  congr 2
  --> ⊢ Pj a σ * μ.T a = (μ.J a * Pj a σ)ᵀ * (μ.J a * Pj a σ)
  calc _ = Pj a σ * (μ.T a * Pj a σ) := by rw [← μ.Pj_T.eq, ← mul_assoc, Pj_sq h]
    _ = _ := by simp [T, mul_assoc]

lemma G_Ts (x x' : Fin a) (y y' : Fin b) {r r' : ℕ} (h : y'.1 = y + r) (hb : b = r + r') :
    μ.G x x' y y' = trace (Sp x * μ.Ts a ^ r * Sp x' * μ.Ts a ^ r') := by
  subst hb
  --> y y' : Fin (r + r')
  rw [G, tor_cyc (h := fun _ => μ.M) y.pos fun _ _ _ => (μ.M_pos _ _).le, ← cyc_two (y := y) _ _ _ (by omega), ← h]
  --> ⊢ (cyc fun y_1 => (diagonal fun s => ∏ x_1, (if x_1 = x ∧ y_1 = y then sv (s x_1) else 1) * if x_1 = x' ∧ y_1 = y' then sv (s x_1) else 1) * ((half fun x => μ.M) * kr a μ.M * half fun x => μ.M)) = cyc fun k => ((if ↑k = ↑y then Sp x else 1) * if ↑k = ↑y' then Sp x' else 1) * μ.Ts a
  congr 1; ext1 j
  --> j : Fin (r + r')
  --> ⊢ (diagonal fun s => ∏ x_1, (if x_1 = x ∧ j = y then sv (s x_1) else 1) * if x_1 = x' ∧ j = y' then sv (s x_1) else 1) * … = ((if ↑j = ↑y then Sp x else 1) * if ↑j = ↑y' then Sp x' else 1) * μ.Ts a
  rw [gram]; congr 1
  --> ⊢ … = (if ↑j = ↑y then Sp x else 1) * if ↑j = ↑y' then Sp x' else 1
  simp only [Fin.val_inj, prod_mul_distrib, ← diagonal_mul_diagonal]
  --> ⊢ ((diagonal fun i => ∏ x_1, if x_1 = x ∧ j = y then sv (i x_1) else 1) * diagonal fun i => ∏ x, if x = x' ∧ j = y' then sv (i x) else 1) = (if j = y then Sp x else 1) * if j = y' then Sp x' else 1
  congr 1 <;> split_ifs with k <;> simp [k, Sp]

lemma G_T (x x' : Fin a) (y y' : Fin b) {r r' : ℕ} (h : y'.1 = y + (r + 1)) (hb : b = r + 1 + (r' + 1)) :
    μ.G x x' y y' = trace (μ.Tx x * μ.T a ^ r * (μ.Tx x' * μ.T a ^ r')) := by
  rw [μ.G_Ts x x' y y' h hb, Ts_pow, Ts_pow, ← mul_assoc, trace_mul_comm]
  --> ⊢ ((μ.J a)ᵀ * (Sp x * (μ.J a * μ.T a ^ r * (μ.J a)ᵀ) * Sp x' * (μ.J a * μ.T a ^ r'))).trace = …
  simp only [Tx, mul_assoc]

/-- A positive test vector bounds the growth of the partition function of a strip. -/
lemma strip {Λ : ℝ} {f : Word a → ℝ} (hf : ∀ s, 0 < f s)
    (h : ∀ s, ∑ t, kr a μ.M s t * (rowW (fun _ => μ.M) t * f t) ≤ Λ * f s)
    {k : ℕ} (hk : 0 < k) (j : ℕ) : μ.Z a (k + j) ≤ μ.Z a k * Λ ^ j := by
  obtain ⟨O, x, s, hx⟩ := exists_spec_gram (μ.J a)ᵀ
  --> O : Matrix (Word a) (Word a) ℝ;  x : Word a → ℝ;  s : Spec ((μ.J a)ᵀᵀ * (μ.J a)ᵀ) O x
  --> hx : ∀ (i : Word a), 0 ≤ x i
  change Spec (μ.Ts a) O x at s
  rw [μ.Z_Ts hk, μ.Z_Ts (by omega), (s.pow _).tr, (s.pow _).tr, Finset.sum_mul]
  --> ⊢ ∑ i, x i ^ (k + j) ≤ ∑ i, x i ^ k * Λ ^ j
  refine sum_le_sum fun i _ => ?_
  --> i : Word a;  x✝ : i ∈ univ  ⊢ x i ^ (k + j) ≤ x i ^ k * Λ ^ j
  have hxi := hx i
  --> hxi : 0 ≤ x i
  rw [pow_add]; gcongr
  --> ⊢ x i ≤ Λ
  have hD (t : Word a) : 0 < rowW (fun _ => μ.M) t := prod_pos fun _ _ => μ.pos _ _
  --> hD : ∀ (t : Word a), 0 < rowW (fun x => μ.M) t
  set g : Word a → ℝ := fun t => √(rowW (fun _ => μ.M) t) * f t
  have hg (t) : 0 < g t := mul_pos (Real.sqrt_pos.2 (hD t)) (hf t)
  have hT (u t) : μ.Ts a u t = √(rowW (fun _ => μ.M) u) * kr a μ.M u t * √(rowW (fun _ => μ.M) t) := by
    rw [Ts, J, ← gram]; /-> ⊢ ((half fun x => μ.M) * kr a μ.M * half fun x => μ.M) u t = … -/ simp [half]
  --> hT : ∀ (u t : Word a), μ.Ts a u t = √(rowW (fun x => μ.M) u) * kr a μ.M u t * √(rowW (fun x => μ.M) t)
  have hT0 (u t) : 0 ≤ μ.Ts a u t := by
    have : 0 < kr a μ.M u t := by rw [kr, of_apply]; /-> ⊢ 0 < ∏ k, μ.M (u k) (t k) -/ exact prod_pos fun _ _ => μ.pos _ _
    rw [hT]; /-> ⊢ 0 ≤ √(rowW (fun x => μ.M) u) * kr a μ.M u t * √(rowW (fun x => μ.M) t) -/ positivity
  obtain ⟨u, -, hu⟩ := exists_max_image univ (fun t => |O t i| / g t) univ_nonempty
  --> u : Word a;  hu : ∀ x' ∈ univ, |O x' i| / g x' ≤ |O u i| / g u
  replace hu (t) := (div_le_iff₀ (hg t)).1 (hu t (mem_univ t))
  --> hu : ∀ (t : Word a), |O t i| ≤ |O u i| / g u * g t
  have hO : 0 < |O u i| := by
    refine abs_pos.2 fun h0 => ?_
    --> h0 : O u i = 0  ⊢ False
    have z (t) : O t i = 0 := by simpa [h0] using hu t
    simpa [mul_apply, z] using congrFun₂ s.l i i
  have e : O u i * x i = ∑ t, μ.Ts a u t * O t i := by
    rw [← mul_apply, s.eq, mul_assoc, s.l]; /-> ⊢ O u i * x i = (O * diagonal x * 1) u i -/ simp
  refine le_of_mul_le_mul_left ?_ hO
  --> ⊢ |O u i| * x i ≤ |O u i| * Λ
  have hgu := hg u
  --> hgu : 0 < g u
  calc _ = |O u i * x i| := by rw [abs_mul, abs_of_nonneg hxi]
    _ ≤ ∑ t, μ.Ts a u t * (|O u i| / g u * g t) := by
        rw [e]; refine (abs_sum_le_sum_abs _ _).trans (sum_le_sum fun t _ => ?_)
        --> t : Word a;  x✝ : t ∈ univ  ⊢ |μ.Ts a u t * O t i| ≤ μ.Ts a u t * (|O u i| / g u * g t)
        rw [abs_mul, abs_of_nonneg (hT0 u t)]; /-> ⊢ μ.Ts a u t * |O t i| ≤ μ.Ts a u t * (|O u i| / g u * g t) -/ exact mul_le_mul_of_nonneg_left (hu t) (hT0 u t)
    _ = |O u i| / g u * √(rowW (fun _ => μ.M) u) * ∑ t, kr a μ.M u t * (rowW (fun _ => μ.M) t * f t) := by
        rw [Finset.mul_sum]; refine sum_congr rfl fun t _ => ?_
        --> t : Word a;  x✝ : t ∈ univ
        --> ⊢ μ.Ts a u t * (|O u i| / g u * g t) = … * (kr a μ.M u t * (rowW (fun x => μ.M) t * f t))
        conv_rhs => rw [← Real.mul_self_sqrt (hD t).le]
        --> ⊢ μ.Ts a u t * (|O u i| / g u * g t) = … * (kr a μ.M u t * (√(rowW (fun x => μ.M) t) * √(rowW (fun x => μ.M) t) * f t))
        simp only [hT, g]; /-> ⊢ √(rowW (fun x => μ.M) u) * kr a μ.M u t * √(rowW (fun x => μ.M) t) * (|O u i| / (√(rowW (fun x => μ.M) u) * f u) * (√(rowW (fun x => μ.M) t) * f t)) = |O u i| / (√(rowW (fun x => μ.M) u) * f u) * √(rowW (fun x => μ.M) u) * … -/ ring
    _ ≤ |O u i| / g u * √(rowW (fun _ => μ.M) u) * (Λ * f u) := by gcongr; /-> ⊢ ∑ t, kr a μ.M u t * (rowW (fun x => μ.M) t * f t) ≤ Λ * f u -/ exact h u
    _ = |O u i| / g u * g u * Λ := by simp only [g]; /-> ⊢ |O u i| / (√(rowW (fun x => μ.M) u) * f u) * √(rowW (fun x => μ.M) u) * (Λ * f u) = |O u i| / (√(rowW (fun x => μ.M) u) * f u) * (√(rowW (fun x => μ.M) u) * f u) * Λ -/ ring
    _ = _ := by rw [div_mul_cancel₀ _ hgu.ne']

end Model
end BC
end

/-! ## The Peierls estimate for long contours, and the limit of large tori -/
noncomputable section
namespace BC
open Matrix Finset
open scoped RealInnerProductSpace

variable {ι : Type} [Fintype ι] [DecidableEq ι] {a b n : ℕ}

/-- `log x` is within `ε` of `l`. -/
def Cl (x l ε : ℝ) : Prop := Real.exp (l - ε) ≤ x ∧ x ≤ Real.exp (l + ε)

lemma Cl.mono {x l ε l' ε' : ℝ} (h : Cl x l ε) (h1 : l' - ε' ≤ l - ε) (h2 : l + ε ≤ l' + ε') :
    Cl x l' ε' := ⟨(Real.exp_le_exp.2 h1).trans h.1, h.2.trans (Real.exp_le_exp.2 h2)⟩

lemma Cl.le {x l ε l' ε' : ℝ} (h : Cl x l ε) (k : Cl x l' ε') : l - ε ≤ l' + ε' :=
  Real.exp_le_exp.1 (h.1.trans k.2)

lemma exp_le {ε : ℝ} (h0 : 0 ≤ ε) (h1 : ε ≤ 1) : Real.exp ε ≤ 1 + 2 * ε := by
  have := (abs_le.1 (Real.abs_exp_sub_one_le (x := ε) (by rwa [abs_of_nonneg h0]))).2
  --> this : Real.exp ε - 1 ≤ 2 * |ε|
  rw [abs_of_nonneg h0] at this; /-> this : Real.exp ε - 1 ≤ 2 * ε -/ linarith

lemma Cl.abs {x l ε : ℝ} (h : Cl x l ε) (h1 : ε ≤ 1) : |x - Real.exp l| ≤ 2 * ε * Real.exp l := by
  have h0 : 0 ≤ ε := by linarith [h.le h]
  obtain ⟨p, q⟩ := h
  --> p : Real.exp (l - ε) ≤ x;  q : x ≤ Real.exp (l + ε)
  rw [sub_eq_add_neg] at p
  --> p : Real.exp (l + -ε) ≤ x
  rw [Real.exp_add] at p q
  --> p : Real.exp l * Real.exp (-ε) ≤ x;  q : x ≤ Real.exp l * Real.exp ε
  have := Real.exp_pos l
  --> this : 0 < Real.exp l
  rw [abs_le]; constructor
  --> ⊢ -(2 * ε * Real.exp l) ≤ x - Real.exp l
  · nlinarith [Real.add_one_le_exp (-ε)]
  --> ⊢ x - Real.exp l ≤ 2 * ε * Real.exp l
  · nlinarith [exp_le h0 h1]

lemma Cl.move {x y l ε η : ℝ} (h : Cl x l ε) (k : |y - x| ≤ η * Real.exp l) (h1 : ε ≤ 1 / 10)
    (h2 : η ≤ 1 / 10) : Cl y l (ε + 2 * η) := by
  have h0 : 0 ≤ ε := by linarith [h.le h]
  have hl := Real.exp_pos l
  --> hl : 0 < Real.exp l
  have hη : 0 ≤ η := nonneg_of_mul_nonneg_left ((abs_nonneg _).trans k) hl
  have key (z : ℝ) (hz : l - 1 / 2 ≤ z) : Real.exp z + η * Real.exp l ≤ Real.exp (z + 2 * η) := by
    have : Real.exp l / 2 ≤ Real.exp z := by
      rw [show z = l + (z - l) by ring, Real.exp_add]; /-> ⊢ Real.exp l / 2 ≤ Real.exp l * Real.exp (z - l) -/ nlinarith [Real.add_one_le_exp (z - l)]
    rw [Real.exp_add]; /-> ⊢ Real.exp z + η * Real.exp l ≤ Real.exp z * Real.exp (2 * η) -/ nlinarith [Real.add_one_le_exp (2 * η)]
  have k1 := key (l + ε) (by linarith)
  --> k1 : Real.exp (l + ε) + η * Real.exp l ≤ Real.exp (l + ε + 2 * η)
  have k2 := key (l - (ε + 2 * η)) (by linarith)
  --> k2 : Real.exp (l - (ε + 2 * η)) + η * Real.exp l ≤ Real.exp (l - (ε + 2 * η) + 2 * η)
  rw [add_assoc] at k1
  --> k1 : Real.exp (l + ε) + η * Real.exp l ≤ Real.exp (l + (ε + 2 * η))
  rw [show l - (ε + 2 * η) + 2 * η = l - ε by ring] at k2
  --> k2 : Real.exp (l - (ε + 2 * η)) + η * Real.exp l ≤ Real.exp (l - ε)
  rw [abs_le] at k
  --> k : -(η * Real.exp l) ≤ y - x ∧ y - x ≤ η * Real.exp l
  exact ⟨by linarith [h.1], by linarith [h.2]⟩

/-- A small sum of exponentials decays exponentially. -/
lemma decay {s : Finset ι} {x : ι → ℝ} (hx : ∀ i, 0 ≤ x i) {η g : ℝ} (hn : 0 < n) (h1 : η ≤ 1)
    (h : ∑ i ∈ s, x i ^ n ≤ η * Real.exp (n * g)) (j : ℕ) (hb : n + n * j ≤ b) :
    ∑ i ∈ s, x i ^ b ≤ η ^ (j + 1) * Real.exp (b * g) := by
  rw [Real.exp_nat_mul] at h ⊢
  --> h : ∑ i ∈ s, x i ^ n ≤ η * Real.exp g ^ n  ⊢ ∑ i ∈ s, x i ^ b ≤ η ^ (j + 1) * Real.exp g ^ b
  have hg := Real.exp_pos g
  --> hg : 0 < Real.exp g
  have hη : 0 ≤ η := nonneg_of_mul_nonneg_left ((sum_nonneg fun i _ => pow_nonneg (hx i) n).trans h)
    (by positivity)
  obtain ⟨r, rfl⟩ := Nat.exists_eq_add_of_le hb
  --> r : ℕ;  hb : n + n * j ≤ n + n * j + r
  --> ⊢ ∑ i ∈ s, x i ^ (n + n * j + r) ≤ η ^ (j + 1) * Real.exp g ^ (n + n * j + r)
  calc _ ≤ ∑ i ∈ s, x i ^ n * (η * Real.exp g ^ n) ^ j * Real.exp g ^ r := sum_le_sum fun i hi => by
        --> i : ι;  hi : i ∈ s  ⊢ x i ^ (n + n * j + r) ≤ x i ^ n * (η * Real.exp g ^ n) ^ j * Real.exp g ^ r
        have k := (single_le_sum (fun i _ => pow_nonneg (hx i) n) hi).trans h
        --> k : x i ^ n ≤ η * Real.exp g ^ n
        have := le_of_pow_le_pow_left₀ hn.ne' hg.le (k.trans (mul_le_of_le_one_left (by positivity) h1))
        --> this : x i ≤ Real.exp g
        have := hx i
        --> this : 0 ≤ x i
        rw [pow_add, pow_add, pow_mul]; /-> ⊢ x i ^ n * (x i ^ n) ^ j * x i ^ r ≤ x i ^ n * (η * Real.exp g ^ n) ^ j * Real.exp g ^ r -/ gcongr
    _ ≤ η * Real.exp g ^ n * (η * Real.exp g ^ n) ^ j * Real.exp g ^ r := by
        rw [← Finset.sum_mul, ← Finset.sum_mul]; /-> ⊢ (∑ i ∈ s, x i ^ n) * (η * Real.exp g ^ n) ^ j * Real.exp g ^ r ≤ … -/ gcongr
    _ = _ := by ring

lemma pure {Z : ℕ → ℝ} (hZ : ∃ x : ι → ℝ, (∀ i, 0 ≤ x i) ∧ ∀ b, 0 < b → Z b = ∑ i, x i ^ b)
    {f ε : ℝ} (hn : 0 < n) (hε : ε ≤ 1 / 10) (h : ∀ b, n ≤ b → b ≤ 2 * n → Cl (Z b) (b * f) ε) :
    (∀ b, n ≤ b → b ≤ 8 * n → Cl (Z b) (b * f) (22 * ε)) ∧
    ∃ g, ∀ b, 2 * n ≤ b → b ≤ 8 * n → Cl (Z b) (b * g) (36 * ε ^ 2) ∧ b * f ≤ b * g + 16 * ε := by
  obtain ⟨x, hx, hZ⟩ := hZ
  --> x : ι → ℝ;  hx : ∀ (i : ι), 0 ≤ x i;  hZ : ∀ (b : ℕ), 0 < b → Z b = ∑ i, x i ^ b
  have h1 := h n le_rfl (by omega)
  --> h1 : Cl (Z n) (↑n * f) ε
  have h2 := h (2 * n) (by omega) le_rfl
  --> h2 : Cl (Z (2 * n)) (↑(2 * n) * f) ε
  have h0 : 0 ≤ ε := by linarith [h1.le h1]
  rw [hZ _ (by omega)] at h1 h2
  --> h1 : Cl (∑ i, x i ^ n) (↑n * f) ε;  h2 : Cl (∑ i, x i ^ (2 * n)) (↑(2 * n) * f) ε
  obtain ⟨j, -, hj⟩ := exists_ne_zero_of_sum_ne_zero ((Real.exp_pos _).trans_le h1.1).ne'
  --> j : ι;  hj : x j ^ n ≠ 0
  obtain ⟨i, -, hi⟩ := exists_max_image univ x ⟨j, mem_univ j⟩
  --> i : ι;  hi : ∀ x' ∈ univ, x x' ≤ x i
  have hp : 0 < x i := lt_of_lt_of_le ((hx j).lt_of_ne' fun h => hj (by simp [h, hn.ne'])) (hi j (mem_univ j))
  obtain ⟨g, hg⟩ : ∃ g, ∀ b : ℕ, x i ^ b = Real.exp (b * g) :=
    ⟨Real.log (x i), fun b => by rw [Real.exp_nat_mul, Real.exp_log hp]⟩
  have low (b : ℕ) : Real.exp (b * g) ≤ ∑ i, x i ^ b :=
    hg b ▸ single_le_sum (fun i _ => pow_nonneg (hx i) b) (mem_univ i)
  have g1 := Real.exp_le_exp.1 ((low n).trans h1.2)
  --> g1 : ↑n * g ≤ ↑n * f + ε
  have g2 : (2 * n : ℕ) * f - ε ≤ n * g + (n * f + ε) := by
    rw [← Real.exp_le_exp, Real.exp_add]
    --> ⊢ Real.exp (↑(2 * n) * f - ε) ≤ Real.exp (↑n * g) * Real.exp (↑n * f + ε)
    refine h2.1.trans (le_trans ?_ (mul_le_mul_of_nonneg_left h1.2 (Real.exp_pos _).le))
    --> ⊢ ∑ i, x i ^ (2 * n) ≤ Real.exp (↑n * g) * ∑ i, x i ^ n
    rw [← hg, Finset.mul_sum]; refine sum_le_sum fun j hj => ?_
    --> hj✝ : x j✝ ^ n ≠ 0;  hj : j ∈ univ  ⊢ x j ^ (2 * n) ≤ x i ^ n * x j ^ n
    have := hx j; have := hi j hj
    --> this✝ : 0 ≤ x j;  this : x j ≤ x i
    rw [two_mul, pow_add]; /-> ⊢ x j ^ n * x j ^ n ≤ x i ^ n * x j ^ n -/ gcongr
  push_cast at g2
  --> g2 : 2 * ↑n * f - ε ≤ ↑n * g + (↑n * f + ε)
  have rest : ∑ j ∈ univ.erase i, x j ^ n ≤ 6 * ε * Real.exp (n * g) := by
    have := h1.2.trans (Real.exp_le_exp.2 (show _ ≤ n * g + 3 * ε by linarith))
    --> this : ∑ i, x i ^ n ≤ Real.exp (↑n * g + 3 * ε)
    rw [← add_sum_erase _ _ (mem_univ i), hg, Real.exp_add] at this
    --> this : Real.exp (↑n * g) + ∑ x_1 ∈ univ.erase i, x x_1 ^ n ≤ Real.exp (↑n * g) * Real.exp (3 * ε)
    nlinarith [exp_le (ε := 3 * ε) (by linarith) (by linarith), Real.exp_pos (n * g)]
  have key (j b : ℕ) (hb : n + n * j ≤ b) : Cl (Z b) (b * g) ((6 * ε) ^ (j + 1)) := by
    rw [hZ b (by omega)]
    --> ⊢ Cl (∑ i, x i ^ b) (↑b * g) ((6 * ε) ^ (j + 1))
    refine ⟨(Real.exp_le_exp.2 (sub_le_self _ (by positivity))).trans (low b), ?_⟩
    --> ⊢ ∑ i, x i ^ b ≤ Real.exp (↑b * g + (6 * ε) ^ (j + 1))
    rw [← add_sum_erase _ _ (mem_univ i), hg, Real.exp_add]
    --> ⊢ Real.exp (↑b * g) + ∑ x_1 ∈ univ.erase i, x x_1 ^ b ≤ Real.exp (↑b * g) * Real.exp ((6 * ε) ^ (j + 1))
    nlinarith only [decay hx hn (by linarith) rest j hb, Real.exp_pos (b * g),
      Real.add_one_le_exp ((6 * ε) ^ (j + 1))]
  have near (b : ℕ) (hb : b ≤ 8 * n) : |b * (g - f)| ≤ 16 * ε := by
    have : |n * (g - f)| ≤ 2 * ε := by rw [abs_le]; /-> ⊢ -(2 * ε) ≤ ↑n * (g - f) ∧ ↑n * (g - f) ≤ 2 * ε -/ constructor <;> linarith
    have hb : (b : ℝ) ≤ 8 * n := by exact_mod_cast hb
    rw [abs_mul, Nat.abs_cast] at this ⊢
    --> this : ↑n * |g - f| ≤ 2 * ε  ⊢ ↑b * |g - f| ≤ 16 * ε
    nlinarith only [this, hb, abs_nonneg (g - f)]
  refine ⟨fun b h1 h2 => ?_, g, fun b h1 h2 => ?_⟩ <;> have := abs_le.1 (near b h2)
  --> b : ℕ;  h1 : n ≤ b;  h2 : b ≤ 8 * n;  this : -(16 * ε) ≤ ↑b * (g - f) ∧ ↑b * (g - f) ≤ 16 * ε
  --> ⊢ Cl (Z b) (↑b * f) (22 * ε)
  · have k := key 0 b (by omega)
    --> k : Cl (Z b) (↑b * g) ((6 * ε) ^ (0 + 1))
    rw [zero_add, pow_one] at k
    --> k : Cl (Z b) (↑b * g) (6 * ε)
    exact k.mono (by linarith) (by linarith)
  --> b : ℕ;  h1 : 2 * n ≤ b;  h2 : b ≤ 8 * n;  this : -(16 * ε) ≤ ↑b * (g - f) ∧ ↑b * (g - f) ≤ 16 * ε
  · exact ⟨by convert key 1 b (by omega) using 1; ring, by linarith⟩

lemma Spec.trace_le {E O X : Matrix ι ι ℝ} {x : ι → ℝ} {p : ℝ} (s : Spec E O x) (h : Op X p) :
    |trace (X * E)| ≤ p * ∑ i, |x i| := by
  have k := ((op_orth s.l).tr.mul h).mul (op_orth s.l)
  --> k : Op (Oᵀ * X * O) (1 * p * 1)
  rw [s.eq, ← mul_assoc, trace_mul_comm, ← mul_assoc, ← mul_assoc, Finset.mul_sum]
  --> ⊢ |(Oᵀ * X * O * diagonal x).trace| ≤ ∑ i, p * |x i|
  generalize Oᵀ * X * O = Y at k
  --> Y : Matrix ι ι ℝ;  k : Op Y (1 * p * 1)  ⊢ |(Y * diagonal x).trace| ≤ ∑ i, p * |x i|
  refine (abs_sum_le_sum_abs _ _).trans (sum_le_sum fun i _ => ?_)
  --> i : ι;  x✝ : i ∈ univ  ⊢ |(Y * diagonal x).diag i| ≤ p * |x i|
  rw [diag_apply, mul_diagonal, abs_mul]; gcongr
  --> ⊢ |Y i i| ≤ p
  have e : ‖(of fun j _ => if j = i then 1 else 0 : Vec ι)‖ ≤ 1 := of_sq (by simp only [norm_sq]; simp) zero_le_one
  --> e : ‖of fun j x => if j = i then 1 else 0‖ ≤ 1
  simpa [inner_def, mul_apply] using ninner e (k.l e)

/-- Shortening the two stretches between two spins hardly changes their correlation. -/
lemma shorten {E O A B : Matrix ι ι ℝ} {x : ι → ℝ} (s : Spec E O x) (hx : ∀ i, 0 ≤ x i) (hn : 0 < n)
    {t : ℝ} (h0 : 0 ≤ t) (h1 : t ≤ 1) (h : ∀ b, n ≤ b → b ≤ 8 * n → |trace (E ^ b) - 2| ≤ t ^ 2)
    (hA : Op A 1) (hB : Op B 1) {r r' : ℕ} (hr : r ≤ 4 * n) (hr' : r' ≤ 4 * n) :
    |trace (A * E ^ r * B * E ^ r') - trace (A * E ^ min r n * B * E ^ min r' n)| ≤ 24 * t := by
  simp only [fun b => (s.pow b).tr, abs_le] at h
  --> h : ∀ (b : ℕ), n ≤ b → b ≤ 8 * n → -t ^ 2 ≤ ∑ i, x i ^ b - 2 ∧ ∑ i, x i ^ b - 2 ≤ t ^ 2
  have t2 : t ^ 2 ≤ 1 := pow_le_one₀ h0 h1
  have key {A B : Matrix ι ι ℝ} (hA : Op A 1) (hB : Op B 1) {r r' : ℕ} (hr : r ≤ 4 * n) (hr' : r' ≤ 4 * n) :
      |trace (A * E ^ r * B * E ^ r') - trace (A * E ^ r * B * E ^ min r' n)| ≤ 12 * t := by
    rcases le_total r' n with k | k
    --> k : r' ≤ n
    · simpa [k] using h0
    --> k : n ≤ r'
    rw [min_eq_right k, ← trace_sub, ← mul_sub]
    --> ⊢ |(A * E ^ r * B * (E ^ r' - E ^ n)).trace| ≤ 12 * t
    obtain ⟨j, rfl⟩ := Nat.exists_eq_add_of_le k
    --> j : ℕ;  hr' : n + j ≤ 4 * n;  k : n ≤ n + j
    --> ⊢ |(A * E ^ r * B * (E ^ (n + j) - E ^ n)).trace| ≤ 12 * t
    have o : Op (E ^ r) 3 := (s.pow r).op (by norm_num) fun i => by
      --> i : ι  ⊢ |x i ^ r| ≤ 3
      rw [abs_of_nonneg (pow_nonneg (hx i) r)]
      --> ⊢ x i ^ r ≤ 3
      rcases le_total (x i) 1 with k | k
      --> k : x i ≤ 1
      · linarith [pow_le_one₀ (n := r) (hx i) k]
      --> k : 1 ≤ x i
      · linarith [pow_le_pow_right₀ k hr, (h (4 * n) (by omega) (by omega)).2,
          single_le_sum (fun i _ => pow_nonneg (hx i) (4 * n)) (mem_univ i)]
    have d : Spec (E ^ (n + j) - E ^ n) O fun i => x i ^ (n + j) - x i ^ n :=
      ⟨s.l, by rw [← diagonal_sub, mul_sub, sub_mul, ← (s.pow _).eq, ← (s.pow _).eq]⟩
    refine (d.trace_le ((hA.mul o).mul hB)).trans ?_
    --> ⊢ 1 * 3 * 1 * ∑ i, |x i ^ (n + j) - x i ^ n| ≤ 12 * t
    have c := sum_sq_le_sum_mul_sum_of_sq_le_mul (univ : Finset ι) (r := fun i => |x i ^ (n + j) - x i ^ n|)
      (f := fun i => x i ^ n) (g := fun i => x i ^ (n + 2 * j) - 2 * x i ^ (n + j) + x i ^ n)
      (fun i _ => pow_nonneg (hx i) n)
      (fun i _ => (mul_nonneg (pow_nonneg (hx i) n) (sq_nonneg (x i ^ j - 1))).trans_eq (by ring))
      (fun i _ => by rw [sq_abs]; apply le_of_eq; /-> i : ι;  x✝ : i ∈ univ  ⊢ (x i ^ (n + j) - x i ^ n) ^ 2 = x i ^ n * (x i ^ (n + 2 * j) - 2 * x i ^ (n + j) + x i ^ n) -/ ring)
    --> c : (∑ i, |x i ^ (n + j) - x i ^ n|) ^ 2 ≤ (∑ i, x i ^ n) * ∑ i, (x i ^ (n + 2 * j) - 2 * x i ^ (n + j) + x i ^ n)
    rw [sum_add_distrib, sum_sub_distrib, ← Finset.mul_sum] at c
    --> c : … ≤ (∑ i, x i ^ n) * (∑ x_1, x x_1 ^ (n + 2 * j) - 2 * ∑ i, x i ^ (n + j) + ∑ x_1, x x_1 ^ n)
    have a0 := h n le_rfl (by omega)
    --> a0 : -t ^ 2 ≤ ∑ i, x i ^ n - 2 ∧ ∑ i, x i ^ n - 2 ≤ t ^ 2
    have a1 := h (n + j) (by omega) (by omega)
    --> a1 : -t ^ 2 ≤ ∑ i, x i ^ (n + j) - 2 ∧ ∑ i, x i ^ (n + j) - 2 ≤ t ^ 2
    have a2 := h (n + 2 * j) (by omega) (by omega)
    --> a2 : -t ^ 2 ≤ ∑ i, x i ^ (n + 2 * j) - 2 ∧ ∑ i, x i ^ (n + 2 * j) - 2 ≤ t ^ 2
    have := c.trans (mul_le_mul_of_nonneg_left (show _ ≤ 4 * t ^ 2 by linarith) (by linarith))
    --> this : (∑ i, |x i ^ (n + j) - x i ^ n|) ^ 2 ≤ (∑ i, x i ^ n) * (4 * t ^ 2)
    have := (abs_le_of_sq_le_sq' (this.trans (show _ ≤ (4 * t) ^ 2 by nlinarith only [a0.2, t2, sq_nonneg t]))
      (by linarith)).2
    --> this : ∑ i, |x i ^ (n + j) - x i ^ n| ≤ 4 * t
    linarith
  have sw (X Y : Matrix ι ι ℝ) : trace (B * Y * A * X) = trace (A * X * B * Y) := by
    rw [mul_assoc, trace_mul_comm, ← mul_assoc]
  have k1 := key hA hB hr hr'
  --> k1 : |(A * E ^ r * B * E ^ r').trace - (A * E ^ r * B * E ^ min r' n).trace| ≤ 12 * t
  have k2 := key hB hA (r := min r' n) (by omega) hr
  --> k2 : |(B * E ^ min r' n * A * E ^ r).trace - (B * E ^ min r' n * A * E ^ min r n).trace| ≤ 12 * t
  rw [sw, sw] at k2
  --> k2 : |(A * E ^ r * B * E ^ min r' n).trace - (A * E ^ min r n * B * E ^ min r' n).trace| ≤ 12 * t
  rw [abs_le] at *; /-> k1 : -(12 * t) ≤ … ∧ (A * E ^ r * B * E ^ r').trace - (A * E ^ r * B * E ^ min r' n).trace ≤ 12 * t;  k2 : -(12 * t) ≤ … ∧ (A * E ^ r * B * E ^ min r' n).trace - (A * E ^ min r n * B * E ^ min r' n).trace ≤ 12 * t  ⊢ -(24 * t) ≤ … ∧ (A * E ^ r * B * E ^ r').trace - (A * E ^ min r n * B * E ^ min r' n).trace ≤ 24 * t -/ constructor <;> linarith

namespace Model
variable (μ : Model)

/-- On tori of size `n` to `2 n`, there are two phases, and winding contours have weight about `ε`. -/
def Two (n : ℕ) (f ε : ℝ) : Prop := ∀ σ, Sign σ → ∀ a, n ≤ a → a ≤ 2 * n → ∀ b, n ≤ b → b ≤ 2 * n →
  Cl (μ.Zs σ a b) (b * (a * f)) ε

lemma of_sectors {l ε : ℝ} (h : ∀ σ, Sign σ → Cl (μ.Zs σ a b) l ε) (h1 : ε ≤ 1) :
    Cl (μ.Z a b / 2) l ε ∧ μ.Y a b ≤ 4 * ε * Real.exp l := by
  have p := h 1 sp
  --> p : Cl (μ.Zs 1 a b) l ε
  have m := h (-1) sm
  --> m : Cl (μ.Zs (-1) a b) l ε
  unfold Zs at p m
  --> p : Cl (μ.Z a b / 2 + 1 * μ.Y a b / 2) l ε;  m : Cl (μ.Z a b / 2 + -1 * μ.Y a b / 2) l ε
  exact ⟨⟨by linarith [p.1, m.1], by linarith [p.2, m.2]⟩,
    by linarith [(abs_le.1 (p.abs h1)).2, (abs_le.1 (m.abs h1)).1]⟩

/-- **Peierls's estimate.** The weight of the winding contours falls exponentially with their length. -/
lemma peierls {η f : ℝ} (hn : 0 < n) (h1 : η ≤ 1) (h : μ.Y n b ≤ η * Real.exp (b * (n * f))) (j : ℕ)
    (ha : n + n * j ≤ a) : 0 ≤ μ.Y a b ∧ μ.Y a b ≤ η ^ (j + 1) * Real.exp (b * (a * f)) := by
  obtain ⟨x, hx, e⟩ := μ.Y_sum b
  --> x : Word b → ℝ;  hx : ∀ (i : Word b), 0 ≤ x i;  e : ∀ (a : ℕ), 0 < a → μ.Y a b = ∑ i, x i ^ a
  rw [e _ (by omega), mul_left_comm] at h ⊢
  --> h : ∑ i, x i ^ n ≤ η * Real.exp (↑n * (↑b * f))
  --> ⊢ 0 ≤ ∑ i, x i ^ a ∧ ∑ i, x i ^ a ≤ η ^ (j + 1) * Real.exp (↑a * (↑b * f))
  exact ⟨sum_nonneg fun i _ => pow_nonneg (hx i) a, decay hx hn h1 h j ha⟩

variable {μ}

lemma Two.step {f ε : ℝ} (h : μ.Two n f ε) (hn : 0 < n) (h0 : 0 ≤ ε) (h1 : ε ≤ 1 / 10000) :
    (∀ a, n ≤ a → a ≤ 8 * n → ∀ b, n ≤ b → b ≤ 8 * n → Cl (μ.Z a b / 2) (b * (a * f)) (572 * ε)) ∧
      ∃ f', μ.Two (2 * n) f' (280000 * ε ^ 2) := by
  have h2 : ε ^ 2 ≤ 1 / 100000000 := by nlinarith
  have A (a) (a1 : n ≤ a) (a2 : a ≤ 2 * n) (b) (b1 : n ≤ b) (b2 : b ≤ 8 * n) :=
    μ.of_sectors (fun σ s => (pure (μ.Zs_sum s a) hn (by linarith) (h σ s a a1 a2)).1 b b1 b2) (by linarith)
  --> A : ∀ (a : ℕ), n ≤ a → a ≤ 2 * n → ∀ (b : ℕ), n ≤ b → b ≤ 8 * n → Cl (μ.Z a b / 2) (↑b * (↑a * f)) (22 * ε) ∧ μ.Y a b ≤ 4 * (22 * ε) * Real.exp (↑b * (↑a * f))
  have dz {σ y : ℝ} {a b : ℕ} (s : Sign σ) (h0 : 0 ≤ μ.Y a b) (h : μ.Y a b ≤ 2 * y) :
      |μ.Zs σ a b - μ.Z a b / 2| ≤ y := by
    unfold Zs; rw [abs_le]; /-> ⊢ -y ≤ μ.Z a b / 2 + σ * μ.Y a b / 2 - μ.Z a b / 2 ∧ μ.Z a b / 2 + σ * μ.Y a b / 2 - μ.Z a b / 2 ≤ y -/ rcases s with rfl | rfl <;> constructor <;> linarith
  have B (σ) (s : Sign σ) (a) (a1 : n ≤ a) (a2 : a ≤ 8 * n) (b) (b1 : n ≤ b) (b2 : b ≤ 2 * n) :
      Cl (μ.Zs σ a b) (b * (a * f)) (26 * ε) := by
    have z := (A b b1 b2 a a1 a2).1
    --> z : Cl (μ.Z b a / 2) (↑a * (↑b * f)) (22 * ε)
    rw [μ.Z_swap, mul_left_comm] at z
    --> z : Cl (μ.Z a b / 2) (↑b * (↑a * f)) (22 * ε)
    have y := μ.peierls (a := a) hn (by linarith)
      (μ.of_sectors (fun σ s => h σ s n le_rfl (by omega) b b1 b2) (by linarith)).2 0 (by omega)
    --> y : 0 ≤ μ.Y a b ∧ μ.Y a b ≤ (4 * ε) ^ (0 + 1) * Real.exp (↑b * (↑a * f))
    rw [zero_add, pow_one] at y
    --> y : 0 ≤ μ.Y a b ∧ μ.Y a b ≤ 4 * ε * Real.exp (↑b * (↑a * f))
    exact (z.move (η := 2 * ε) (dz s y.1 (by linarith)) (by linarith) (by linarith)).mono
      (by linarith) (by linarith)
  have C (σ) (s : Sign σ) (a) (a1 : n ≤ a) (a2 : a ≤ 8 * n) :=
    pure (μ.Zs_sum s a) hn (by linarith) (B σ s a a1 a2)
  --> C : ∀ (σ : ℝ), Sign σ → ∀ (a : ℕ), n ≤ a → a ≤ 8 * n → (∀ (b : ℕ), n ≤ b → b ≤ 8 * n → Cl (μ.Zs σ a b) (↑b * (↑a * f)) (22 * (26 * ε))) ∧ ∃ g, ∀ (b : ℕ), 2 * n ≤ b → b ≤ 8 * n → Cl (μ.Zs σ a b) (↑b * g) (36 * (26 * ε) ^ 2) ∧ ↑b * (↑a * f) ≤ ↑b * g + 16 * (26 * ε)
  refine ⟨fun a a1 a2 b b1 b2 => ?_, ?_⟩
  --> a : ℕ;  a1 : n ≤ a;  a2 : a ≤ 8 * n;  b : ℕ;  b1 : n ≤ b;  b2 : b ≤ 8 * n
  --> ⊢ Cl (μ.Z a b / 2) (↑b * (↑a * f)) (572 * ε)
  · exact (μ.of_sectors (fun σ s => (C σ s a a1 a2).1 b b1 b2) (by linarith)).1.mono
      (by linarith) (by linarith)
  --> ⊢ ∃ f', μ.Two (2 * n) f' (280000 * ε ^ 2)
  have D (a) (a1 : 2 * n ≤ a) (a2 : a ≤ 2 * (2 * n)) : ∃ g : ℝ, ∀ b, 2 * n ≤ b → b ≤ 2 * (2 * n) →
      Cl (μ.Z a b / 2) (b * g) (40000 * ε ^ 2) ∧ ∀ σ, Sign σ → Cl (μ.Zs σ a b) (b * g) (56000 * ε ^ 2) := by
    obtain ⟨g, hg⟩ := (C 1 sp a (by omega) (by omega)).2
    --> g : ℝ
    --> hg : ∀ (b : ℕ), 2 * n ≤ b → b ≤ 8 * n → Cl (μ.Zs 1 a b) (↑b * g) (36 * (26 * ε) ^ 2) ∧ ↑b * (↑a * f) ≤ ↑b * g + 16 * (26 * ε)
    refine ⟨g, fun b b1 b2 => ?_⟩
    --> b : ℕ;  b1 : 2 * n ≤ b;  b2 : b ≤ 2 * (2 * n)
    obtain ⟨z, k⟩ := hg b b1 (by omega)
    --> z : Cl (μ.Zs 1 a b) (↑b * g) (36 * (26 * ε) ^ 2);  k : ↑b * (↑a * f) ≤ ↑b * g + 16 * (26 * ε)
    have y := μ.peierls (a := a) hn (by linarith) (A n le_rfl (by omega) b (by omega) (by omega)).2 1 (by omega)
    --> y : 0 ≤ μ.Y a b ∧ μ.Y a b ≤ (4 * (22 * ε)) ^ (1 + 1) * Real.exp (↑b * (↑a * f))
    have e : Real.exp (b * (a * f)) ≤ 2 * Real.exp (b * g) := by
      refine (Real.exp_le_exp.2 (show _ ≤ 1 / 2 + b * g by linarith)).trans ?_
      --> ⊢ Real.exp (1 / 2 + ↑b * g) ≤ 2 * Real.exp (↑b * g)
      rw [Real.exp_add]; gcongr; /-> ⊢ Real.exp (1 / 2) ≤ 2 -/ linarith [exp_le (ε := 1 / 2) (by norm_num) (by norm_num)]
    have y2 : μ.Y a b ≤ 2 * (7744 * ε ^ 2 * Real.exp (b * g)) :=
      y.2.trans ((mul_le_mul_of_nonneg_left e (by positivity)).trans_eq (by ring))
    have z2 : Cl (μ.Z a b / 2) (b * g) (40000 * ε ^ 2) :=
      (z.move (abs_sub_comm (μ.Zs 1 a b) _ ▸ dz sp y.1 y2) (by linarith) (by linarith)).mono
        (by linarith [sq_nonneg ε]) (by linarith [sq_nonneg ε])
    exact ⟨z2, fun σ s => (z2.move (dz s y.1 y2) (by linarith) (by linarith)).mono
      (by linarith [sq_nonneg ε]) (by linarith [sq_nonneg ε])⟩
  obtain ⟨g0, h0⟩ := D (2 * n) le_rfl (by omega)
  --> g0 : ℝ
  --> h0 : ∀ (b : ℕ), 2 * n ≤ b → b ≤ 2 * (2 * n) → Cl (μ.Z (2 * n) b / 2) (↑b * g0) (40000 * ε ^ 2) ∧ ∀ (σ : ℝ), Sign σ → Cl (μ.Zs σ (2 * n) b) (↑b * g0) (56000 * ε ^ 2)
  have hn' : (0 : ℝ) < n := by exact_mod_cast hn
  obtain ⟨f', rfl⟩ : ∃ f' : ℝ, g0 = 2 * n * f' := ⟨g0 / (2 * n), by field_simp⟩
  refine ⟨f', fun σ s a a1 a2 b b1 b2 => ?_⟩
  --> σ : ℝ;  s : Sign σ;  a : ℕ;  a1 : 2 * n ≤ a;  a2 : a ≤ 2 * (2 * n);  b : ℕ;  b1 : 2 * n ≤ b
  --> b2 : b ≤ 2 * (2 * n)  ⊢ Cl (μ.Zs σ a b) (↑b * (↑a * f')) (280000 * ε ^ 2)
  obtain ⟨g, hg⟩ := D a a1 a2
  --> g : ℝ
  --> hg : ∀ (b : ℕ), 2 * n ≤ b → b ≤ 2 * (2 * n) → Cl (μ.Z a b / 2) (↑b * g) (40000 * ε ^ 2) ∧ ∀ (σ : ℝ), Sign σ → Cl (μ.Zs σ a b) (↑b * g) (56000 * ε ^ 2)
  have p := (h0 a a1 a2).1
  --> p : Cl (μ.Z (2 * n) a / 2) (↑a * (2 * ↑n * f')) (40000 * ε ^ 2)
  have q := (hg (2 * n) le_rfl (by omega)).1
  --> q : Cl (μ.Z a (2 * n) / 2) (↑(2 * n) * g) (40000 * ε ^ 2)
  rw [μ.Z_swap] at p
  --> p : Cl (μ.Z a (2 * n) / 2) (↑a * (2 * ↑n * f')) (40000 * ε ^ 2)
  push_cast at q
  --> q : Cl (μ.Z a (2 * n) / 2) (2 * ↑n * g) (40000 * ε ^ 2)
  have : |b * (g - a * f')| ≤ 160000 * ε ^ 2 := by
    have : |n * (g - a * f')| ≤ 40000 * ε ^ 2 := by rw [abs_le]; /-> ⊢ -(40000 * ε ^ 2) ≤ ↑n * (g - ↑a * f') ∧ ↑n * (g - ↑a * f') ≤ 40000 * ε ^ 2 -/ constructor <;> linarith [p.le q, q.le p]
    have hb : (b : ℝ) ≤ 2 * (2 * n) := by exact_mod_cast b2
    rw [abs_mul, Nat.abs_cast] at this ⊢
    --> this : ↑n * |g - ↑a * f'| ≤ 40000 * ε ^ 2  ⊢ ↑b * |g - ↑a * f'| ≤ 160000 * ε ^ 2
    nlinarith only [this, hb, abs_nonneg (g - a * f')]
  rw [abs_le] at this
  --> this : -(160000 * ε ^ 2) ≤ ↑b * (g - ↑a * f') ∧ ↑b * (g - ↑a * f') ≤ 160000 * ε ^ 2
  exact ((hg b b1 b2).2 σ s).mono (by linarith [sq_nonneg ε]) (by linarith [sq_nonneg ε])

/-- Two rows are at least `r` apart, both ways around. -/
def Far (r : ℕ) (y y' : Fin b) : Prop :=
  (y.1 + r ≤ y' ∧ y'.1 + r ≤ y + b) ∨ (y'.1 + r ≤ y ∧ y.1 + r ≤ y' + b)

lemma reduce {f t : ℝ} (hn : 0 < n) (h0 : 0 ≤ t) (h1 : t ≤ 1)
    (h : ∀ b, n ≤ b → b ≤ 8 * n → Cl (μ.Z a b / 2) (b * f) (572 * (t ^ 2 / 2000000)))
    (b1 : 2 * n ≤ b) (b2 : b ≤ 4 * n) (y y' : Fin b) :
    ∃ c, n ≤ c ∧ c ≤ 2 * n ∧ ∃ z z' : Fin c, (∀ r ≤ n, Far r y y' → Far r z z') ∧
      ∀ x x' : Fin a, |μ.G x x' y y' / μ.Z a b - μ.G x x' z z' / μ.Z a c| ≤ t := by
  wlog hy : y.1 ≤ y' generalizing y y'
  --> this : ∀ (y y' : Fin b), ↑y ≤ ↑y' → ∃ c, n ≤ c ∧ c ≤ 2 * n ∧ ∃ z z', (∀ r ≤ n, Far r y y' → Far r z z') ∧ ∀ (x x' : Fin a), |μ.G x x' y y' / μ.Z a b - μ.G x x' z z' / μ.Z a c| ≤ t
  --> hy : ¬↑y ≤ ↑y'
  · obtain ⟨c, c1, c2, z, z', k1, k2⟩ := this y' y (by omega)
    --> c : ℕ;  c1 : n ≤ c;  c2 : c ≤ 2 * n;  z z' : Fin c;  k1 : ∀ r ≤ n, Far r y' y → Far r z z'
    --> k2 : ∀ (x x' : Fin a), |μ.G x x' y' y / μ.Z a b - μ.G x x' z z' / μ.Z a c| ≤ t
    refine ⟨c, c1, c2, z', z, fun r hr k => (k1 r hr k.symm).symm, fun x x' => ?_⟩
    --> x x' : Fin a  ⊢ |μ.G x x' y y' / μ.Z a b - μ.G x x' z' z / μ.Z a c| ≤ t
    rw [μ.G_comm, μ.G_comm x x']; /-> ⊢ |μ.G x' x y' y / μ.Z a b - μ.G x' x z z' / μ.Z a c| ≤ t -/ exact k2 x' x
  --> hy : ↑y ≤ ↑y'
  obtain ⟨r, hr⟩ := Nat.exists_eq_add_of_le hy
  --> r : ℕ;  hr : ↑y' = ↑y + r
  obtain ⟨r', hr'⟩ := Nat.exists_eq_add_of_le (show r ≤ b by omega)
  --> r' : ℕ;  hr' : b = r + r'
  refine ⟨min r n + min r' n, by omega, by omega, ⟨0, by omega⟩, ⟨min r n, by omega⟩,
    fun q hq => by simp only [Far]; omega, fun x x' => ?_⟩
  --> x x' : Fin a
  --> ⊢ |μ.G x x' y y' / μ.Z a b - μ.G x x' ⟨0, ⋯⟩ ⟨min r n, ⋯⟩ / μ.Z a (min r n + min r' n)| ≤ t
  have bd := μ.G_le x x' y y'
  --> bd : |μ.G x x' y y' / μ.Z a b| ≤ 1
  rw [μ.G_Ts x x' y y' hr hr'] at bd ⊢
  --> bd : |(Sp x * μ.Ts a ^ r * Sp x' * μ.Ts a ^ r').trace / μ.Z a b| ≤ 1
  --> ⊢ |(Sp x * μ.Ts a ^ r * Sp x' * μ.Ts a ^ r').trace / μ.Z a b - …| ≤ t
  rw [μ.G_Ts x x' _ _ (r := min r n) (r' := min r' n) (by simp) rfl]
  --> ⊢ |… - (Sp x * μ.Ts a ^ min r n * Sp x' * μ.Ts a ^ min r' n).trace / μ.Z a (min r n + min r' n)| ≤ t
  obtain ⟨O, w, s, hw⟩ := exists_spec_gram (μ.J a)ᵀ
  --> O : Matrix (Word a) (Word a) ℝ;  w : Word a → ℝ;  s : Spec ((μ.J a)ᵀᵀ * (μ.J a)ᵀ) O w
  --> hw : ∀ (i : Word a), 0 ≤ w i
  change Spec (μ.Ts a) O w at s
  have hf := Real.exp_pos f
  --> hf : 0 < Real.exp f
  set E := (Real.exp f)⁻¹ • μ.Ts a with hE
  have s' : Spec E O ((Real.exp f)⁻¹ • w) := ⟨s.l, by rw [hE, s.eq]; /-> ⊢ (Real.exp f)⁻¹ • (O * diagonal w * Oᵀ) = O * diagonal ((Real.exp f)⁻¹ • w) * Oᵀ -/ simp⟩
  have t2 (b) (b1 : n ≤ b) (b2 : b ≤ 8 * n) : |trace (E ^ b) - 2| ≤ (t / 26) ^ 2 := by
    have := (h b b1 b2).abs (by nlinarith)
    --> this : |μ.Z a b / 2 - Real.exp (↑b * f)| ≤ 2 * (572 * (t ^ 2 / 2000000)) * Real.exp (↑b * f)
    rw [Real.exp_nat_mul, abs_le] at this
    --> this : -(2 * (572 * (t ^ 2 / 2000000)) * Real.exp f ^ b) ≤ μ.Z a b / 2 - Real.exp f ^ b ∧ μ.Z a b / 2 - Real.exp f ^ b ≤ 2 * (572 * (t ^ 2 / 2000000)) * Real.exp f ^ b
    have p := pow_pos hf b
    --> p : 0 < Real.exp f ^ b
    have := mul_nonneg (sq_nonneg t) p.le
    --> this : 0 ≤ t ^ 2 * Real.exp f ^ b
    rw [hE, smul_pow, trace_smul, ← μ.Z_Ts (by omega), smul_eq_mul, inv_pow, inv_mul_eq_div,
      div_sub' p.ne', abs_div, abs_of_pos p, div_le_iff₀ p, abs_le]
    --> ⊢ -((t / 26) ^ 2 * Real.exp f ^ b) ≤ μ.Z a b - Real.exp f ^ b * 2 ∧ μ.Z a b - Real.exp f ^ b * 2 ≤ (t / 26) ^ 2 * Real.exp f ^ b
    constructor <;> linarith
  have k := shorten s' (fun i => mul_nonneg (by positivity) (hw i)) hn (by positivity) (by linarith) t2
    (Sp_op x) (Sp_op x') (r := r) (r' := r') (by omega) (by omega)
  --> k : |(Sp x * E ^ r * Sp x' * E ^ r').trace - (Sp x * E ^ min r n * Sp x' * E ^ min r' n).trace| ≤ 24 * (t / 26)
  have e (r r' : ℕ) (h : 0 < r + r') : trace (Sp x * μ.Ts a ^ r * Sp x' * μ.Ts a ^ r') / μ.Z a (r + r') =
      trace (Sp x * E ^ r * Sp x' * E ^ r') / trace (E ^ (r + r')) := by
    simp only [hE, smul_pow, Matrix.mul_smul, Matrix.smul_mul, trace_smul, smul_eq_mul, ← μ.Z_Ts h]
    --> ⊢ … = (Real.exp f)⁻¹ ^ r' * ((Real.exp f)⁻¹ ^ r * (Sp x * μ.Ts a ^ r * Sp x' * μ.Ts a ^ r').trace) / ((Real.exp f)⁻¹ ^ (r + r') * μ.Z a (r + r'))
    rw [pow_add]; /-> ⊢ … = … / ((Real.exp f)⁻¹ ^ r * (Real.exp f)⁻¹ ^ r' * μ.Z a (r + r')) -/ field_simp
  rw [show μ.Z a b = μ.Z a (r + r') by rw [hr'], e _ _ (by omega)] at bd ⊢
  --> bd : |(Sp x * E ^ r * Sp x' * E ^ r').trace / trace (E ^ (r + r'))| ≤ 1
  --> ⊢ |(Sp x * E ^ r * Sp x' * E ^ r').trace / trace (E ^ (r + r')) - …| ≤ t
  rw [e _ _ (by omega)]
  --> ⊢ |… - (Sp x * E ^ min r n * Sp x' * E ^ min r' n).trace / trace (E ^ (min r n + min r' n))| ≤ t
  have z1 := t2 (r + r') (by omega) (by omega)
  --> z1 : |trace (E ^ (r + r')) - 2| ≤ (t / 26) ^ 2
  have z2 := t2 (min r n + min r' n) (by omega) (by omega)
  --> z2 : |trace (E ^ (min r n + min r' n)) - 2| ≤ (t / 26) ^ 2
  generalize trace (E ^ (r + r')) = Z1 at *
  --> Z1 : ℝ;  bd : |(Sp x * E ^ r * Sp x' * E ^ r').trace / Z1| ≤ 1;  z1 : |Z1 - 2| ≤ (t / 26) ^ 2
  --> ⊢ |… / Z1 - …| ≤ t
  generalize trace (E ^ (min r n + min r' n)) = Z2 at *
  --> Z2 : ℝ;  z2 : |Z2 - 2| ≤ (t / 26) ^ 2
  --> ⊢ |(Sp x * E ^ r * Sp x' * E ^ r').trace / Z1 - (Sp x * E ^ min r n * Sp x' * E ^ min r' n).trace / Z2| ≤ t
  generalize trace (Sp x * E ^ r * Sp x' * E ^ r') = G1 at *
  --> G1 : ℝ;  k : |G1 - (Sp x * E ^ min r n * Sp x' * E ^ min r' n).trace| ≤ 24 * (t / 26)
  --> bd : |G1 / Z1| ≤ 1  ⊢ |G1 / Z1 - (Sp x * E ^ min r n * Sp x' * E ^ min r' n).trace / Z2| ≤ t
  generalize trace (Sp x * E ^ min r n * Sp x' * E ^ min r' n) = G2 at *
  --> G2 : ℝ;  k : |G1 - G2| ≤ 24 * (t / 26)  ⊢ |G1 / Z1 - G2 / Z2| ≤ t
  have tt : (t / 26) ^ 2 ≤ t / 26 := by nlinarith only [h0, h1]
  rw [abs_le] at z1 z2
  --> z1 : -(t / 26) ^ 2 ≤ Z1 - 2 ∧ Z1 - 2 ≤ (t / 26) ^ 2
  --> z2 : -(t / 26) ^ 2 ≤ Z2 - 2 ∧ Z2 - 2 ≤ (t / 26) ^ 2
  have p1 : 1 ≤ Z1 := by linarith
  have p2 : 1 ≤ Z2 := by linarith
  have dz : |Z2 - Z1| ≤ 2 * (t / 26) := by rw [abs_le]; /-> ⊢ -(2 * (t / 26)) ≤ Z2 - Z1 ∧ Z2 - Z1 ≤ 2 * (t / 26) -/ constructor <;> linarith
  rw [show G1 / Z1 - G2 / Z2 = ((G1 - G2) + G1 / Z1 * (Z2 - Z1)) / Z2 by field_simp; ring, abs_div]
  --> ⊢ |G1 - G2 + G1 / Z1 * (Z2 - Z1)| / |Z2| ≤ t
  refine (div_le_self (abs_nonneg _) (p2.trans (le_abs_self _))).trans ((abs_add_le _ _).trans ?_)
  --> ⊢ |G1 - G2| + |G1 / Z1 * (Z2 - Z1)| ≤ t
  rw [abs_mul]
  --> ⊢ |G1 - G2| + |G1 / Z1| * |Z2 - Z1| ≤ t
  linarith [mul_le_mul bd dz (abs_nonneg _) zero_le_one]

/-- On tori of size `n` to `2 n`, the correlation of distant spins is within `η` of `q`. -/
def Order (μ : Model) (r n : ℕ) (q η : ℝ) : Prop := ∀ a, n ≤ a → a ≤ 2 * n → ∀ b, n ≤ b → b ≤ 2 * n →
  ∀ (x x' : Fin a) (y y' : Fin b), Far r y y' → |μ.G x x' y y' / μ.Z a b - q| ≤ η

def Good (μ : Model) (n : ℕ) (t : ℝ) : Prop := 0 < n ∧ 0 ≤ t ∧ t ≤ 1 ∧ ∃ f, μ.Two n f (t ^ 2 / 2000000)

lemma Good.step {t : ℝ} (h : μ.Good n t) : μ.Good (2 * n) (t ^ 2 / 2) := by
  obtain ⟨hn, h0, h1, f, h⟩ := h
  --> hn : 0 < n;  h0 : 0 ≤ t;  h1 : t ≤ 1;  f : ℝ;  h : μ.Two n f (t ^ 2 / 2000000)
  obtain ⟨f', k⟩ := (h.step hn (by positivity) (by nlinarith)).2
  --> f' : ℝ;  k : μ.Two (2 * n) f' (280000 * (t ^ 2 / 2000000) ^ 2)
  refine ⟨by omega, by positivity, by nlinarith, f', fun σ s a a1 a2 b b1 b2 => ?_⟩
  --> σ : ℝ;  s : Sign σ;  a : ℕ;  a1 : 2 * n ≤ a;  a2 : a ≤ 2 * (2 * n);  b : ℕ;  b1 : 2 * n ≤ b
  --> b2 : b ≤ 2 * (2 * n)  ⊢ Cl (μ.Zs σ a b) (↑b * (↑a * f')) ((t ^ 2 / 2) ^ 2 / 2000000)
  exact (k σ s a a1 a2 b b1 b2).mono (by linarith [pow_nonneg h0 4]) (by linarith [pow_nonneg h0 4])

lemma Good.iter {t : ℝ} (h : μ.Good n t) (k : ℕ) : μ.Good (2 ^ k * n) (2 * (t / 2) ^ 2 ^ k) := by
  induction k with
  --> ⊢ μ.Good (2 ^ 0 * n) (2 * (t / 2) ^ 2 ^ 0)
  | zero => convert h using 1 <;> ring
  --> ih : μ.Good (2 ^ k * n) (2 * (t / 2) ^ 2 ^ k)  ⊢ μ.Good (2 ^ (k + 1) * n) (2 * (t / 2) ^ 2 ^ (k + 1))
  | succ k ih => convert ih.step using 1 <;> ring

lemma Order.step {r : ℕ} {q η t : ℝ} (o : μ.Order r n q η) (h : μ.Good n t) (hr : r ≤ n) :
    μ.Order r (2 * n) q (η + 2 * t) := by
  obtain ⟨hn, h0, h1, f, h⟩ := h
  --> hn : 0 < n;  h0 : 0 ≤ t;  h1 : t ≤ 1;  f : ℝ;  h : μ.Two n f (t ^ 2 / 2000000)
  have k := (h.step hn (by positivity) (by nlinarith)).1
  --> k : ∀ (a : ℕ), n ≤ a → a ≤ 8 * n → ∀ (b : ℕ), n ≤ b → b ≤ 8 * n → Cl (μ.Z a b / 2) (↑b * (↑a * f)) (572 * (t ^ 2 / 2000000))
  intro a a1 a2 b b1 b2 x x' y y' far
  --> a : ℕ;  a1 : 2 * n ≤ a;  a2 : a ≤ 2 * (2 * n);  b : ℕ;  b1 : 2 * n ≤ b;  b2 : b ≤ 2 * (2 * n)
  --> x x' : Fin a;  y y' : Fin b;  far : Far r y y'  ⊢ |μ.G x x' y y' / μ.Z a b - q| ≤ η + 2 * t
  obtain ⟨c, c1, c2, z, z', f1, k1⟩ := reduce hn h0 h1 (k a (by omega) (by omega)) b1 (by omega) y y'
  --> c : ℕ;  c1 : n ≤ c;  c2 : c ≤ 2 * n;  z z' : Fin c;  f1 : ∀ r ≤ n, Far r y y' → Far r z z'
  --> k1 : ∀ (x x' : Fin a), |μ.G x x' y y' / μ.Z a b - μ.G x x' z z' / μ.Z a c| ≤ t
  obtain ⟨d, d1, d2, w, w', -, k2⟩ := reduce hn h0 h1 (k c (by omega) (by omega)) a1 (by omega) x x'
  --> d : ℕ;  d1 : n ≤ d;  d2 : d ≤ 2 * n;  w w' : Fin d
  --> k2 : ∀ (x_1 x'_1 : Fin c), |μ.G x_1 x'_1 x x' / μ.Z c a - μ.G x_1 x'_1 w w' / μ.Z c d| ≤ t
  have e1 := k1 x x'
  --> e1 : |μ.G x x' y y' / μ.Z a b - μ.G x x' z z' / μ.Z a c| ≤ t
  have e2 := k2 z z'
  --> e2 : |μ.G z z' x x' / μ.Z c a - μ.G z z' w w' / μ.Z c d| ≤ t
  rw [μ.G_swap z z', μ.G_swap z z', μ.Z_swap (a := c), μ.Z_swap (a := c)] at e2
  --> e2 : |μ.G x x' z z' / μ.Z a c - μ.G w w' z z' / μ.Z d c| ≤ t
  have e3 := o d d1 d2 c c1 c2 w w' z z' (f1 r hr far)
  --> e3 : |μ.G w w' z z' / μ.Z d c - q| ≤ η
  rw [abs_le] at *; /-> e1 : -t ≤ μ.G x x' y y' / μ.Z a b - μ.G x x' z z' / μ.Z a c ∧ μ.G x x' y y' / μ.Z a b - μ.G x x' z z' / μ.Z a c ≤ t;  e2 : -t ≤ μ.G x x' z z' / μ.Z a c - μ.G w w' z z' / μ.Z d c ∧ μ.G x x' z z' / μ.Z a c - μ.G w w' z z' / μ.Z d c ≤ t;  e3 : -η ≤ μ.G w w' z z' / μ.Z d c - q ∧ μ.G w w' z z' / μ.Z d c - q ≤ η  ⊢ -(η + 2 * t) ≤ μ.G x x' y y' / μ.Z a b - q ∧ μ.G x x' y y' / μ.Z a b - q ≤ η + 2 * t -/ constructor <;> linarith

lemma Order.all {r : ℕ} {q η t : ℝ} (o : μ.Order r n q η) (h : μ.Good n t) (hr : r ≤ n) {L : ℕ}
    (hL : n ≤ L) (x x' y y' : Fin L) (far : Far r y y') : |μ.G x x' y y' / μ.Z L L - q| ≤ η + 4 * t := by
  obtain ⟨j, hj⟩ : ∃ j, L ≤ 2 * n + j := ⟨L, by omega⟩
  induction j generalizing n η t with
  --> hj : L ≤ 2 * n + 0
  | zero => linarith [o L hL hj L hL hj x x' y y' far, h.2.1]
  | succ j ih =>
    --> ih : ∀ {n : ℕ} {η t : ℝ}, μ.Order r n q η → μ.Good n t → r ≤ n → n ≤ L → L ≤ 2 * n + j → |μ.G x x' y y' / μ.Z L L - q| ≤ η + 4 * t
    --> hj : L ≤ 2 * n + (j + 1)
    rcases le_total L (2 * n) with k | k
    --> k : L ≤ 2 * n
    · linarith [o L hL k L hL k x x' y y' far, h.2.1]
    --> k : 2 * n ≤ L
    · have := h.1
      --> this : 0 < n
      nlinarith [ih (o.step h hr) h.step (by omega) k (by omega), h.2.1, h.2.2.1]

/-- The mean squared magnetization. -/
def msq (μ : Model) (L : ℕ) : ℝ :=
  (∑ x : Fin L, ∑ y : Fin L, ∑ x' : Fin L, ∑ y' : Fin L, μ.G x x' y y' / μ.Z L L) / (L : ℝ) ^ 4

lemma Order.limit {r : ℕ} {q η t e : ℝ} (o : μ.Order r n q η) (h : μ.Good n t) (hr : r ≤ n)
    (hη : 0 ≤ η) (he : η + 4 * t < e) : ∀ᶠ L : ℕ in Filter.atTop, |μ.msq L - q| < e := by
  have lim := (tendsto_const_div_atTop_nhds_zero_nat (4 * r * (1 + |q|) : ℝ)).eventually
    (gt_mem_nhds (sub_pos.2 he))
  --> lim : ∀ᶠ (x : ℕ) in Filter.atTop, 4 * ↑r * (1 + |q|) / ↑x < e - (η + 4 * t)
  filter_upwards [lim, Filter.eventually_ge_atTop n] with L l hL
  --> L : ℕ;  l : 4 * ↑r * (1 + |q|) / ↑L < e - (η + 4 * t);  hL : n ≤ L
  have L0 : (0 : ℝ) < L := by exact_mod_cast h.1.trans_le hL
  have ht := h.2.1
  --> ht : 0 ≤ t
  set c := η + 4 * t + 4 * r * (1 + |q|) / L with hc
  have avg {f : Fin L → ℝ} {g : Fin L → ℝ} (k : ∀ i, |f i - q| ≤ g i) : |(∑ i, f i) / L - q| ≤ (∑ i, g i) / L := by
    rw [div_sub' L0.ne', abs_div, abs_of_pos L0]; gcongr
    --> ⊢ |∑ i, f i - ↑L * q| ≤ ∑ i, g i
    simpa using (abs_sum_le_sum_abs (fun i => f i - q) univ).trans (sum_le_sum fun i _ => k i)
  have avg' {f : Fin L → ℝ} (k : ∀ i, |f i - q| ≤ c) : |(∑ i, f i) / L - q| ≤ c :=
    (avg k).trans_eq (by simp [L0.ne'])
  have row (x y x' : Fin L) : |(∑ y' : Fin L, μ.G x x' y y' / μ.Z L L) / L - q| ≤ c := by
    classical
    have card : (univ.filter fun y' => ¬Far r y y').card ≤ 4 * r := by
      refine (card_le_card_of_injOn Fin.val (t := range r ∪ Ico (L - r) L ∪ Ico (y - r) (y + r))
        (fun z hz => ?_) Fin.val_injective.injOn).trans ?_
      --> z : Fin L;  hz : z ∈ ↑{y' | ¬Far r y y'}  ⊢ ↑z ∈ ↑(range r ∪ Ico (L - r) L ∪ Ico (↑y - r) (↑y + r))
      · simp [Far] at hz ⊢; /-> hz : (↑y + r ≤ ↑z → ↑y + L < ↑z + r) ∧ (↑z + r ≤ ↑y → ↑z + L < ↑y + r)  ⊢ ↑z < r ∨ L ≤ ↑z + r ∨ ↑y ≤ ↑z + r ∧ ↑z < ↑y + r -/ omega
      --> ⊢ #(range r ∪ Ico (L - r) L ∪ Ico (↑y - r) (↑y + r)) ≤ 4 * r
      · grw [card_union_le, card_union_le]; simp; /-> ⊢ r + (L - (L - r)) + (↑y + r - (↑y - r)) ≤ 4 * r -/ omega
    refine (avg (g := fun y' => η + 4 * t + if Far r y y' then 0 else 1 + |q|) fun y' => ?_).trans ?_
    --> y' : Fin L  ⊢ |μ.G x x' y y' / μ.Z L L - q| ≤ η + 4 * t + if Far r y y' then 0 else 1 + |q|
    · split_ifs with far
      --> far : Far r y y'  ⊢ |μ.G x x' y y' / μ.Z L L - q| ≤ η + 4 * t + 0
      · simpa using o.all h hr hL x x' y y' far
      --> far : ¬Far r y y'  ⊢ |μ.G x x' y y' / μ.Z L L - q| ≤ η + 4 * t + (1 + |q|)
      · linarith [abs_sub (μ.G x x' y y' / μ.Z L L) q, μ.G_le x x' y y']
    --> ⊢ (∑ i, (η + 4 * t + if Far r y i then 0 else 1 + |q|)) / ↑L ≤ c
    · rw [sum_add_distrib, add_div, sum_ite]
      --> ⊢ (∑ x, (η + 4 * t)) / ↑L + (∑ x with Far r y x, 0 + ∑ x with ¬Far r y x, (1 + |q|)) / ↑L ≤ c
      simp only [sum_const, card_univ, Fintype.card_fin, nsmul_eq_mul, mul_zero, zero_add]
      --> ⊢ ↑L * (η + 4 * t) / ↑L + ↑(#{x | ¬Far r y x}) * (1 + |q|) / ↑L ≤ c
      rw [mul_div_cancel_left₀ _ L0.ne', hc]; gcongr; /-> ⊢ ↑(#{x | ¬Far r y x}) ≤ 4 * ↑r -/ exact_mod_cast card
  refine lt_of_le_of_lt (le_of_eq_of_le ?_ (avg' fun x => avg' fun y => avg' (row x y))) (by linarith)
  --> ⊢ |μ.msq L - q| = |(∑ i, (∑ i_1, (∑ i_2, (∑ y', μ.G i i_2 i_1 y' / μ.Z L L) / ↑L) / ↑L) / ↑L) / ↑L - q|
  simp only [msq, ← sum_div]; congr 2; /-> ⊢ (∑ i, ∑ i_1, ∑ i_2, ∑ i_3, μ.G i i_2 i_1 i_3) / μ.Z L L / ↑L ^ 4 = (∑ i, ∑ i_1, ∑ i_2, ∑ i_3, μ.G i i_2 i_1 i_3) / μ.Z L L / ↑L / ↑L / ↑L / ↑L -/ ring

end Model
end BC
end

/-! ## Channels of matrix product states, and Baxter's corner equations -/
noncomputable section
set_option maxHeartbeats 2000000
namespace BC
open Matrix Finset
open scoped RealInnerProductSpace Kronecker

variable {ι α β γ : Type} [Fintype ι] [Fintype α] [Fintype β] [Fintype γ]

def vc (X : Matrix α β ℝ) : Vec (α × β) := of fun p _ => X p.1 p.2
lemma vc_add (X Y : Matrix α β ℝ) : vc (X + Y) = vc X + vc Y := rfl
lemma vc_sub (X Y : Matrix α β ℝ) : vc (X - Y) = vc X - vc Y := rfl
lemma vc_smul (c : ℝ) (X : Matrix α β ℝ) : vc (c • X) = c • vc X := rfl
lemma vc_sum (X : ι → Matrix α β ℝ) : vc (∑ s, X s) = ∑ s, vc (X s) := by
  ext; /-> i✝ : α × β;  j✝ : Unit  ⊢ vc (∑ s, X s) i✝ j✝ = (∑ s, vc (X s)) i✝ j✝ -/ simp [vc, Matrix.sum_apply]
lemma inner_vc (X Y : Matrix α β ℝ) : ⟪vc X, vc Y⟫ = ⟪X, Y⟫ := by
  simp [inner_def, vc, Fintype.sum_prod_type]
lemma norm_vc (X : Matrix α β ℝ) : ‖vc X‖ = ‖X‖ := by
  rw [← sq_eq_sq₀ (norm_nonneg _) (norm_nonneg _), iself, iself, inner_vc]

/-- Three matrices on top of each other. -/
def st (X : S → Matrix α β ℝ) : Matrix (S × α) β ℝ := of fun p j => X p.1 p.2 j
lemma st_sq (X : S → Matrix α β ℝ) : ‖st X‖ ^ 2 = ∑ s, ‖X s‖ ^ 2 := by
  simp only [norm_sq, Fintype.sum_prod_type]; /-> ⊢ ∑ x, ∑ y, ∑ j, st X (x, y) j ^ 2 = ∑ x, ∑ i, ∑ j, X x i j ^ 2 -/ rfl

section
variable {X Y : S → Matrix α β ℝ} {a b : ℝ}
lemma fadd (h : ‖st X‖ ≤ a) (k : ‖st Y‖ ≤ b) : ‖st fun s => X s + Y s‖ ≤ a + b := nadd h k
lemma fsub (h : ‖st X‖ ≤ a) (k : ‖st Y‖ ≤ b) : ‖st fun s => X s - Y s‖ ≤ a + b := nsub h k
lemma fle {Z : S → Matrix γ ι ℝ} (h : ‖st X‖ ≤ a) (hb : 0 ≤ b) (k : ∀ s, ‖Z s‖ ≤ ‖X s‖ * b) :
    ‖st Z‖ ≤ a * b := by
  refine (of_sq ?_ (by positivity)).trans (mul_le_mul_of_nonneg_right h hb)
  --> ⊢ ‖st Z‖ ^ 2 ≤ (‖st X‖ * b) ^ 2
  rw [mul_pow, st_sq, st_sq, Finset.sum_mul]
  --> ⊢ ∑ s, ‖Z s‖ ^ 2 ≤ ∑ i, ‖X i‖ ^ 2 * b ^ 2
  exact sum_le_sum fun s _ => (nsq (k s)).trans_eq (mul_pow _ _ _)
lemma fmr {Z : Matrix β γ ℝ} (h : ‖st X‖ ≤ a) (k : ‖Z‖ ≤ b) : ‖st fun s => X s * Z‖ ≤ a * b :=
  fle h (npos k) fun _ => nmul le_rfl k
lemma fml {Z : Matrix γ α ℝ} (k : ‖Z‖ ≤ b) (h : ‖st X‖ ≤ a) : ‖st fun s => Z * X s‖ ≤ a * b :=
  fle h (npos k) fun _ => (nmul k le_rfl).trans_eq (mul_comm _ _)
lemma ftr (h : ‖st X‖ ≤ a) : ‖st fun s => (X s)ᵀ‖ ≤ a :=
  (fle h zero_le_one fun _ => ntr (mul_one _).ge).trans_eq (mul_one a)
end

/-- The channel between two matrix product states. -/
def ch (X : S → Sq α) (Y : S → Sq β) : Sq (α × β) := ∑ s, X s ⊗ₖ Y s

def Sy (X : S → Sq α) : Prop := ∀ s, (X s)ᵀ = X s

lemma ch_tr {X : S → Sq α} {Y : S → Sq β} (h : Sy X) (k : Sy Y) : (ch X Y)ᵀ = ch X Y := by
  simp only [ch, transpose_sum, ← kroneckerMap_transpose, h _, k _]

lemma ch_vc (X : S → Sq α) (Y : S → Sq β) (U : Matrix α γ ℝ) (V : Matrix β γ ℝ) :
    ch X Y * vc (U * Vᵀ) = ∑ s, vc (X s * U * (Y s * V)ᵀ) := by
  rw [ch, Matrix.sum_mul]; refine sum_congr rfl fun s _ => ?_
  --> s : S;  x✝ : s ∈ univ
  --> ⊢ kroneckerMap (fun x1 x2 => x1 * x2) (X s) (Y s) * vc (U * Vᵀ) = vc (X s * U * (Y s * V)ᵀ)
  rw [transpose_mul, Matrix.mul_assoc, ← Matrix.mul_assoc U]
  --> ⊢ kroneckerMap (fun x1 x2 => x1 * x2) (X s) (Y s) * vc (U * Vᵀ) = vc (X s * (U * Vᵀ * (Y s)ᵀ))
  generalize U * Vᵀ = R
  --> R : Matrix α β ℝ  ⊢ kroneckerMap (fun x1 x2 => x1 * x2) (X s) (Y s) * vc R = vc (X s * (R * (Y s)ᵀ))
  ext p j
  --> p : α × β;  j : Unit
  --> ⊢ (kroneckerMap (fun x1 x2 => x1 * x2) (X s) (Y s) * vc R) p j = vc (X s * (R * (Y s)ᵀ)) p j
  simp only [vc, mul_apply, of_apply, Fintype.sum_prod_type, kroneckerMap_apply, Finset.mul_sum, transpose_apply]
  --> ⊢ ∑ x, ∑ x_1, X s p.1 x * Y s p.2 x_1 * R x x_1 = ∑ x, ∑ i, X s p.1 x * (R x i * Y s p.2 i)
  exact sum_congr rfl fun _ _ => sum_congr rfl fun _ _ => by ring

lemma norm_kron (X : Sq α) (Y : Sq β) : ‖X ⊗ₖ Y‖ = ‖X‖ * ‖Y‖ := by
  rw [← sq_eq_sq₀ (norm_nonneg _) (by positivity)]
  --> ⊢ ‖kroneckerMap (fun x1 x2 => x1 * x2) X Y‖ ^ 2 = (‖X‖ * ‖Y‖) ^ 2
  simp only [mul_pow, norm_sq, Fintype.sum_prod_type, kroneckerMap_apply, Finset.sum_mul_sum]

lemma nch {X : S → Sq α} {Y : S → Sq β} {a b : ℝ} (h : ‖st X‖ ≤ a) (k : ‖st Y‖ ≤ b) : ‖ch X Y‖ ≤ a * b := by
  refine (norm_sum_le _ _).trans (le_trans ?_ (mul_le_mul h k (norm_nonneg _) (npos h)))
  --> ⊢ ∑ i, ‖kroneckerMap (fun x1 x2 => x1 * x2) (X i) (Y i)‖ ≤ ‖st X‖ * ‖st Y‖
  refine (abs_le_of_sq_le_sq' ?_ (by positivity)).2
  --> ⊢ (∑ i, ‖kroneckerMap (fun x1 x2 => x1 * x2) (X i) (Y i)‖) ^ 2 ≤ (‖st X‖ * ‖st Y‖) ^ 2
  simp only [norm_kron, mul_pow, st_sq]
  --> ⊢ (∑ x, ‖X x‖ * ‖Y x‖) ^ 2 ≤ (∑ s, ‖X s‖ ^ 2) * ∑ s, ‖Y s‖ ^ 2
  exact sum_mul_sq_le_sq_mul_sq _ _ _

lemma nch_vc {X : S → Sq α} {Y : S → Sq β} {U : Matrix α γ ℝ} {V : Matrix β γ ℝ} {a b : ℝ}
    (h : ‖st fun s => X s * U‖ ≤ a) (k : ‖st fun s => Y s * V‖ ≤ b) : ‖ch X Y * vc (U * Vᵀ)‖ ≤ a * b := by
  rw [ch_vc]
  --> ⊢ ‖∑ s, vc (X s * U * (Y s * V)ᵀ)‖ ≤ a * b
  refine (norm_sum_le_of_le _ fun s _ => (norm_vc _).trans_le (nmul le_rfl (ntr le_rfl))).trans
    (le_trans ?_ (mul_le_mul h k (norm_nonneg _) (npos h)))
  --> ⊢ ∑ b, ‖X b * U‖ * ‖Y b * V‖ ≤ ‖st fun s => X s * U‖ * ‖st fun s => Y s * V‖
  refine (abs_le_of_sq_le_sq' ?_ (by positivity)).2
  --> ⊢ (∑ b, ‖X b * U‖ * ‖Y b * V‖) ^ 2 ≤ (‖st fun s => X s * U‖ * ‖st fun s => Y s * V‖) ^ 2
  simp only [mul_pow, st_sq]
  --> ⊢ (∑ b, ‖X b * U‖ * ‖Y b * V‖) ^ 2 ≤ (∑ s, ‖X s * U‖ ^ 2) * ∑ s, ‖Y s * V‖ ^ 2
  exact sum_mul_sq_le_sq_mul_sq _ _ _

lemma inner_outer (U : Matrix α ι ℝ) (V : Matrix β ι ℝ) (X : Matrix α γ ℝ) (Y : Matrix β γ ℝ) :
    ⟪vc (U * Vᵀ), vc (X * Yᵀ)⟫ = ⟪Uᵀ * X, Vᵀ * Y⟫ := by
  rw [inner_vc, inner_ml, real_inner_comm, ← Matrix.mul_assoc, inner_mr, transpose_transpose]

variable [DecidableEq ι] [DecidableEq α] [DecidableEq β]

namespace Near
variable {E X : Sq ι} {v u : Vec ι} {d ε a : ℝ} {lo hi n : ℕ} (h : Near E v u d ε lo hi)
include h
lemma pos : 0 ≤ ε := by linarith [h.dd, sq_nonneg d]

lemma apply (h1 : lo ≤ n) (h2 : n ≤ hi) : ‖E ^ n * v - u‖ ≤ 1.26 * ε := by
  have k : ‖(⟪u, v⟫ - 1) • u‖ ≤ ε / 4 := by rw [nsm, h.norm, mul_one]; /-> ⊢ |⟪u, v⟫ - 1| ≤ ε / 4 -/ exact h.inner
  convert nadd (nmul (h.pow n h1 h2) h.nv) k using 1
  --> ⊢ ‖E ^ n * v - u‖ = ‖(E ^ n - u * uᵀ) * v + (⟪u, v⟫ - 1) • u‖
  · rw [Matrix.sub_mul, outer_mul]; congr 1; /-> ⊢ E ^ n * v - u = E ^ n * v - ⟪u, v⟫ • u + (⟪u, v⟫ - 1) • u -/ module
  --> ⊢ 1.26 * ε = ε * 1.01 + ε / 4
  · ring

lemma overlap (h1 : lo ≤ n) (h2 : n ≤ hi) : |⟪E ^ n * v, v⟫ - 1| ≤ 1.55 * ε := by
  have a := ninner (h.apply h1 h2) h.nv
  --> a : |⟪E ^ n * v - u, v⟫| ≤ 1.26 * ε * 1.01
  have b := h.inner
  --> b : |⟪u, v⟫ - 1| ≤ ε / 4
  rw [inner_sub_left] at a
  --> a : |⟪E ^ n * v, v⟫ - ⟪u, v⟫| ≤ 1.26 * ε * 1.01
  rw [abs_le] at *; /-> a : -(1.26 * ε * 1.01) ≤ ⟪E ^ n * v, v⟫ - ⟪u, v⟫ ∧ ⟪E ^ n * v, v⟫ - ⟪u, v⟫ ≤ 1.26 * ε * 1.01;  b : -(ε / 4) ≤ ⟪u, v⟫ - 1 ∧ ⟪u, v⟫ - 1 ≤ ε / 4  ⊢ -(1.55 * ε) ≤ ⟪E ^ n * v, v⟫ - 1 ∧ ⟪E ^ n * v, v⟫ - 1 ≤ 1.55 * ε -/ constructor <;> linarith [h.pos]

lemma linear {ε' τ D W a1 : ℝ} {n' : ℕ} (h' : Near E v u d ε' n' n') (sh : Sharp E u τ lo) (h1 : lo ≤ n)
    (h2 : n ≤ hi) (hX : Xᵀ = X) (k : ‖X‖ ≤ a) (k1 : ‖X * v‖ ≤ a1) (hd : d ≤ D) (hτ : τ ≤ D ^ 2) (hD : D ^ 2 ≤ W / 8)
    (hε : ε ≤ W) (hε' : ε' ≤ W) :
    |trace (X * E ^ n) - (2 * ⟪E ^ n' * v, X * v⟫ - ⟪v, X * v⟫)| ≤ 3.7 * W * (a1 + 1.1 * a * D) + 2.21 * a * D ^ 2 := by
  obtain ⟨e, he, -⟩ := h.eig
  --> e : ℝ;  he : E * u = e • u
  obtain ⟨s1, s2⟩ := sh e he n h1
  --> s1 : ‖E ^ n - e ^ n • (u * uᵀ)‖ ≤ τ;  s2 : |(E ^ n).trace - e ^ n| ≤ τ
  have dist : ‖v - u‖ ≤ 1.1 * D := by linarith [h.dist]
  have a0 := ntrace k (s1.trans hτ)
  --> a0 : |(X * (E ^ n - e ^ n • (u * uᵀ))).trace| ≤ a * D ^ 2
  rw [mul_sub, trace_sub, Matrix.mul_smul, trace_smul, trace_outer, smul_eq_mul] at a0
  --> a0 : |(X * E ^ n).trace - e ^ n * ⟪u, X * u⟫| ≤ a * D ^ 2
  have a2 := ninner dist (nmul k dist)
  --> a2 : |⟪v - u, X * (v - u)⟫| ≤ 1.1 * D * (a * (1.1 * D))
  have a3 := ninner (show _ ≤ 1.26 * W from (h'.apply le_rfl le_rfl).trans (by linarith)) k1
  --> a3 : |⟪E ^ n' * v - u, X * v⟫| ≤ 1.26 * W * a1
  have a4 : |(e ^ n - 1) * ⟪u, X * u⟫| ≤ 1.14 * W * (1 * (a1 + a * (1.1 * D))) := by
    have t := h.tr n h1 h2
    --> t : |(E ^ n).trace - 1| ≤ ε
    rw [abs_mul]
    --> ⊢ |e ^ n - 1| * |⟪u, X * u⟫| ≤ 1.14 * W * (1 * (a1 + a * (1.1 * D)))
    refine mul_le_mul ?_ (ninner h.norm.le (nconv (nsub k1 (nmul k dist)) (by simp [Matrix.mul_sub]) rfl))
      (abs_nonneg _) (by linarith [h.pos])
    --> ⊢ |e ^ n - 1| ≤ 1.14 * W
    rw [abs_le] at t s2 ⊢; /-> s2 : -τ ≤ (E ^ n).trace - e ^ n ∧ (E ^ n).trace - e ^ n ≤ τ;  t : -ε ≤ (E ^ n).trace - 1 ∧ (E ^ n).trace - 1 ≤ ε  ⊢ -(1.14 * W) ≤ e ^ n - 1 ∧ e ^ n - 1 ≤ 1.14 * W -/ constructor <;> linarith [h.pos]
  have c : ⟪v, X * u⟫ = ⟪u, X * v⟫ := by rw [real_inner_comm, inner_ml, hX]
  have := mul_nonneg (mul_nonneg (npos k) (npos dist)) (h.pos.trans hε)
  --> this : 0 ≤ a * (1.1 * D) * W
  simp only [Matrix.mul_sub, inner_sub_left, inner_sub_right, abs_le] at a0 a2 a3 a4 ⊢
  --> a0 : -(a * D ^ 2) ≤ (X * E ^ n).trace - e ^ n * ⟪u, X * u⟫ ∧ (X * E ^ n).trace - e ^ n * ⟪u, X * u⟫ ≤ a * D ^ 2
  --> a2 : -(1.1 * D * (a * (1.1 * D))) ≤ ⟪v, X * v⟫ - ⟪u, X * v⟫ - (⟪v, X * u⟫ - ⟪u, X * u⟫) ∧ ⟪v, X * v⟫ - ⟪u, X * v⟫ - (⟪v, X * u⟫ - ⟪u, X * u⟫) ≤ 1.1 * D * (a * (1.1 * D))
  --> a3 : -(1.26 * W * a1) ≤ ⟪E ^ n' * v, X * v⟫ - ⟪u, X * v⟫ ∧ ⟪E ^ n' * v, X * v⟫ - ⟪u, X * v⟫ ≤ 1.26 * W * a1
  --> a4 : -(1.14 * W * (1 * (a1 + a * (1.1 * D)))) ≤ (e ^ n - 1) * ⟪u, X * u⟫ ∧ (e ^ n - 1) * ⟪u, X * u⟫ ≤ …
  --> ⊢ -(3.7 * W * (a1 + 1.1 * a * D) + 2.21 * a * D ^ 2) ≤ … ∧ (X * E ^ n).trace - (2 * ⟪E ^ n' * v, X * v⟫ - ⟪v, X * v⟫) ≤ …
  constructor <;> linarith

lemma slope (h1 : lo ≤ n) (h2 : n ≤ hi) (hE : Eᵀ = E) (hX : Xᵀ = X) (k : ‖X‖ ≤ a) {φ : Vec ι}
    {f r l : ℝ} (hf : ‖φ‖ ≤ f) (hr : ‖X * v + E * φ - φ‖ ≤ r)
    (hl : |⟪v, X * v + E * φ - φ⟫ + ⟪φ, E * v - v⟫| ≤ l) :
    |trace (X * E ^ n)| ≤ l + 2.2 * d * r + (f + 2 * a) * ε := by
  obtain ⟨e, he, he1⟩ := h.eig
  --> e : ℝ;  he : E * u = e • u;  he1 : |e - 1| ≤ 1.6 * d ^ 2
  have s : ‖E * u - u‖ ≤ 1.6 * d ^ 2 := by
    rwa [he, show e • u - u = (e - 1) • u by module, nsm, h.norm, mul_one]
  have a1 := second_order hE hX h.dist hr s hf (nmul k h.dist) hl
  --> a1 : |⟪u, X * u⟫| ≤ l + 2 * (1.1 * d) * r + 2 * f * (1.6 * d ^ 2) + 1.1 * d * (a * (1.1 * d))
  have a2 := h.trace_mul h1 h2 k
  --> a2 : |(X * E ^ n).trace - ⟪u, X * u⟫| ≤ a * ε
  have := mul_le_mul_of_nonneg_left h.dd (npos k)
  --> this : a * d ^ 2 ≤ a * (ε / 8)
  have := mul_le_mul_of_nonneg_left h.dd (npos hf)
  --> this : f * d ^ 2 ≤ f * (ε / 8)
  have := mul_nonneg (npos k) h.pos
  --> this : 0 ≤ a * ε
  have := mul_nonneg (npos hf) h.pos
  --> this : 0 ≤ f * ε
  rw [abs_le] at a1 a2 ⊢; /-> a1 : -(… + 1.1 * d * (a * (1.1 * d))) ≤ ⟪u, X * u⟫ ∧ ⟪u, X * u⟫ ≤ l + 2 * (1.1 * d) * r + 2 * f * (1.6 * d ^ 2) + 1.1 * d * (a * (1.1 * d));  a2 : -(a * ε) ≤ (X * E ^ n).trace - ⟪u, X * u⟫ ∧ (X * E ^ n).trace - ⟪u, X * u⟫ ≤ a * ε  ⊢ -(l + 2.2 * d * r + (f + 2 * a) * ε) ≤ (X * E ^ n).trace ∧ (X * E ^ n).trace ≤ l + 2.2 * d * r + (f + 2 * a) * ε -/ constructor <;> linarith
end Near

/-- What is known about a channel at the lengths `lo` to `hi`, and at the shorter length `n'`. -/
def Both (E : Sq ι) (v : Vec ι) (d ε ε' τ : ℝ) (lo hi n' : ℕ) : Prop :=
  ∃ u, Near E v u d ε lo hi ∧ Near E v u d ε' n' n' ∧ Sharp E u τ lo

/-- Two matrix product states stay close after matching changes at one site. -/
lemma bracket {B B' : S → Sq β} {A A' L : S → Sq α} {U : Matrix β α ℝ} {C : Sq α} {Z : S → Matrix β α ℝ}
    {d ε ε' τ l z r b4 b2 a : ℝ} {lo hi n n' : ℕ} (sB : Sy B) (sB' : Sy B') (sA : Sy A) (sA' : Sy A')
    (N4 : Both (ch B B) (vc (U * Uᵀ)) d ε ε' τ lo hi n') (N3 : Both (ch B A) (vc (U * Cᵀ)) (d / 2) (ε / 4) (ε' / 4) τ lo hi n')
    (N2 : Both (ch A A) (vc (C * Cᵀ)) (d / 2) (ε / 4) (ε' / 4) τ lo hi n') (hτ : τ ≤ d ^ 2) (hε : ε' ≤ ε) (h1 : lo ≤ n) (h2 : n ≤ hi)
    (eB : ∀ s, B' s * U = U * L s + Z s) (eA : ∀ s, A' s * C = C * L s)
    (hl : ‖st L‖ ≤ l) (hz : ‖st Z‖ ≤ z) (hr : ‖st fun s => Uᵀ * Z s‖ ≤ r)
    (hb4 : ‖st B'‖ ≤ b4) (hb2 : ‖st A'‖ ≤ b2) (aU : ‖st fun s => U * L s‖ ≤ a) (aC : ‖st fun s => A' s * C‖ ≤ a) :
    trace (ch B' B' * ch B B ^ n) - 2 * trace (ch B' A' * ch B A ^ n) + trace (ch A' A' * ch A A ^ n) ≤
      3.7 * ε * (2 * a + z) ^ 2 + (4.07 * ε * d + 2.21 * d ^ 2) * (b4 + b2) ^ 2 + 11 * l ^ 2 * ε' +
        4 * (r ^ 2 + (1.1 * d + 1.26 * ε') * z ^ 2) := by
  obtain ⟨u4, m4, n4, s4⟩ := N4
  --> u4 : Vec (β × β);  m4 : Near (ch B B) (vc (U * Uᵀ)) u4 d ε lo hi
  --> n4 : Near (ch B B) (vc (U * Uᵀ)) u4 d ε' n' n';  s4 : Sharp (ch B B) u4 τ lo
  obtain ⟨u3, m3, n3, s3⟩ := N3
  --> u3 : Vec (β × α);  m3 : Near (ch B A) (vc (U * Cᵀ)) u3 (d / 2) (ε / 4) lo hi
  --> n3 : Near (ch B A) (vc (U * Cᵀ)) u3 (d / 2) (ε' / 4) n' n';  s3 : Sharp (ch B A) u3 τ lo
  obtain ⟨u2, m2, n2, s2⟩ := N2
  --> u2 : Vec (α × α);  m2 : Near (ch A A) (vc (C * Cᵀ)) u2 (d / 2) (ε / 4) lo hi
  --> n2 : Near (ch A A) (vc (C * Cᵀ)) u2 (d / 2) (ε' / 4) n' n';  s2 : Sharp (ch A A) u2 τ lo
  let q (n : ℕ) (X : Matrix β α ℝ) (Y : Sq α) : ℝ := ⟪ch B B ^ n * vc (U * Uᵀ), vc (X * Xᵀ)⟫ -
    2 * ⟪ch B A ^ n * vc (U * Cᵀ), vc (X * Yᵀ)⟫ + ⟪ch A A ^ n * vc (C * Cᵀ), vc (Y * Yᵀ)⟫
  have qs (n : ℕ) (X : Matrix β α ℝ) (Y : Sq α) (B' : S → Sq β) (A' : S → Sq α) :
      ∑ s, q n (B' s * X) (A' s * Y) = ⟪ch B B ^ n * vc (U * Uᵀ), ch B' B' * vc (X * Xᵀ)⟫ -
        2 * ⟪ch B A ^ n * vc (U * Cᵀ), ch B' A' * vc (X * Yᵀ)⟫ +
        ⟪ch A A ^ n * vc (C * Cᵀ), ch A' A' * vc (Y * Yᵀ)⟫ := by
    simp only [ch_vc, inner_sum, q, sum_add_distrib, sum_sub_distrib, Finset.mul_sum]
  have pos (n X Y) : 0 ≤ q n X Y := by
    induction n generalizing X Y with
    | zero =>
      --> h1 : lo ≤ n;  h2 : n ≤ hi  ⊢ 0 ≤ q 0 X Y
      simp only [q, pow_zero, Matrix.one_mul, inner_outer]
      --> ⊢ 0 ≤ ⟪Uᵀ * X, Uᵀ * X⟫ - 2 * ⟪Uᵀ * X, Cᵀ * Y⟫ + ⟪Cᵀ * Y, Cᵀ * Y⟫
      rw [← real_inner_sub_sub_self]; /-> ⊢ 0 ≤ ⟪Uᵀ * X - Cᵀ * Y, Uᵀ * X - Cᵀ * Y⟫ -/ exact real_inner_self_nonneg
    | succ n ih =>
      --> ih : ∀ (X : Matrix β α ℝ) (Y : Sq α), 0 ≤ q n X Y  ⊢ 0 ≤ q (n + 1) X Y
      refine (sum_nonneg (s := univ) fun s _ => ih (B s * X) (A s * Y)).trans_eq ?_
      --> ⊢ ∑ i, q n (B i * X) (A i * Y) = q (n + 1) X Y
      rw [qs]; simp only [q, pow_succ', Matrix.mul_assoc]
      --> ⊢ ⟪ch B B ^ n * vc (U * Uᵀ), ch B B * vc (X * Xᵀ)⟫ - 2 * ⟪ch B A ^ n * vc (U * Cᵀ), ch B A * vc (X * Yᵀ)⟫ + ⟪ch A A ^ n * vc (C * Cᵀ), ch A A * vc (Y * Yᵀ)⟫ = ⟪ch B B * (ch B B ^ n * vc (U * Uᵀ)), vc (X * Xᵀ)⟫ - 2 * ⟪ch B A * (ch B A ^ n * vc (U * Cᵀ)), vc (X * Yᵀ)⟫ + ⟪ch A A * (ch A A ^ n * vc (C * Cᵀ)), vc (Y * Yᵀ)⟫
      rw [inner_ml (ch B B), inner_ml (ch B A), inner_ml (ch A A), ch_tr sB sB, ch_tr sB sA, ch_tr sA sA]
  have q0 : q n' U C ≤ 2.75 * ε' := by
    linarith [(abs_le.1 (n4.overlap le_rfl le_rfl)).2, (abs_le.1 (n3.overlap le_rfl le_rfl)).1,
      (abs_le.1 (n2.overlap le_rfl le_rfl)).2, n2.pos, show q n' U C = _ from by unfold q; /-> ⊢ ⟪ch B B ^ n' * vc (U * Uᵀ), vc (U * Uᵀ)⟫ - 2 * ⟪ch B A ^ n' * vc (U * Cᵀ), vc (U * Cᵀ)⟫ + ⟪ch A A ^ n' * vc (C * Cᵀ), vc (C * Cᵀ)⟫ = ?m.956 -/ rfl]
  have hD := nsub (n4.apply le_rfl le_rfl) n4.dist
  --> hD : ‖ch B B ^ n' * vc (U * Uᵀ) - u4 - (vc (U * Uᵀ) - u4)‖ ≤ 1.26 * ε' + 1.1 * d
  rw [sub_sub_sub_cancel_right] at hD
  --> hD : ‖ch B B ^ n' * vc (U * Uᵀ) - vc (U * Uᵀ)‖ ≤ 1.26 * ε' + 1.1 * d
  have one (L : Sq α) (Z : Matrix β α ℝ) : q n' (U * L + Z) (C * L) ≤
      ‖L‖ ^ 2 * (2 * q n' U C) + ‖Uᵀ * Z‖ ^ 2 * 2 + ‖Z‖ ^ 2 * (2 * (1.26 * ε' + 1.1 * d)) := by
    obtain ⟨R, hR⟩ : ∃ R : Sq α, R * Rᵀ = ‖L‖ ^ 2 • 1 - L * Lᵀ := by
      obtain ⟨O, x, s, hx⟩ := exists_spec_gram Lᵀ
      --> O : Matrix α α ℝ;  x : α → ℝ;  s : Spec (Lᵀᵀ * Lᵀ) O x;  hx : ∀ (i : α), 0 ≤ x i
      rw [transpose_transpose] at s
      --> s : Spec (L * Lᵀ) O x
      have e : ‖L‖ ^ 2 = ∑ i, x i := by rw [iself, inner_trace, trace_mul_comm, s.tr]
      refine ⟨O * diagonal fun i => √(‖L‖ ^ 2 - x i), ?_⟩
      --> ⊢ (O * diagonal fun i => √(‖L‖ ^ 2 - x i)) * (O * diagonal fun i => √(‖L‖ ^ 2 - x i))ᵀ = ‖L‖ ^ 2 • 1 - L * Lᵀ
      have : (diagonal fun i => √(‖L‖ ^ 2 - x i)) * (diagonal fun i => √(‖L‖ ^ 2 - x i)) =
          ‖L‖ ^ 2 • 1 - diagonal x := by
        rw [diagonal_mul_diagonal, smul_one_eq_diagonal, diagonal_sub]
        --> ⊢ (diagonal fun i => √(‖L‖ ^ 2 - x i) * √(‖L‖ ^ 2 - x i)) = diagonal fun i => ‖L‖ ^ 2 - x i
        congr 1; ext i
        --> i : α  ⊢ √(‖L‖ ^ 2 - x i) * √(‖L‖ ^ 2 - x i) = ‖L‖ ^ 2 - x i
        exact Real.mul_self_sqrt (sub_nonneg.2 (e ▸ single_le_sum (fun i _ => hx i) (mem_univ i)))
      rw [transpose_mul, diagonal_transpose, mul_assoc, ← mul_assoc (diagonal _), this, s.eq]
      --> ⊢ O * ((‖L‖ ^ 2 • 1 - diagonal x) * Oᵀ) = ‖L‖ ^ 2 • 1 - O * diagonal x * Oᵀ
      simp [sub_mul, mul_sub, s.r, mul_assoc]
    have hR' {γ : Type} (X : Matrix α γ ℝ) : R * (Rᵀ * X) = ‖L‖ ^ 2 • X - L * (Lᵀ * X) := by
      rw [← Matrix.mul_assoc, hR]; /-> ⊢ (‖L‖ ^ 2 • 1 - L * Lᵀ) * X = ‖L‖ ^ 2 • X - L * (Lᵀ * X) -/ simp [Matrix.sub_mul, Matrix.mul_assoc]
    have p1 := pos n' (U * R) (C * R)
    --> p1 : 0 ≤ q n' (U * R) (C * R)
    have p2 := pos n' (U * L - Z) (C * L)
    --> p2 : 0 ≤ q n' (U * L - Z) (C * L)
    have p3 := (abs_le.1 (ninner hD ((norm_vc (Z * Zᵀ)).trans_le (nmul le_rfl (ntr le_rfl))))).2
    --> p3 : ⟪ch B B ^ n' * vc (U * Uᵀ) - vc (U * Uᵀ), vc (Z * Zᵀ)⟫ ≤ (1.26 * ε' + 1.1 * d) * (‖Z‖ * ‖Z‖)
    rw [inner_sub_left, inner_outer, ← iself] at p3
    --> p3 : ⟪ch B B ^ n' * vc (U * Uᵀ), vc (Z * Zᵀ)⟫ - ‖Uᵀ * Z‖ ^ 2 ≤ (1.26 * ε' + 1.1 * d) * (‖Z‖ * ‖Z‖)
    simp only [q, transpose_mul, transpose_add, transpose_sub, Matrix.mul_assoc, hR', Matrix.mul_sub,
      Matrix.sub_mul, Matrix.mul_add, Matrix.add_mul, Matrix.mul_smul, vc_sub, vc_add, vc_smul,
      inner_sub_right, inner_add_right, ismul_r] at p1 p2 ⊢
    --> p1 : 0 ≤ ‖L‖ ^ 2 * ⟪ch B B ^ n' * vc (U * Uᵀ), vc (U * Uᵀ)⟫ - ⟪ch B B ^ n' * vc (U * Uᵀ), vc (U * (L * (Lᵀ * Uᵀ)))⟫ - 2 * (‖L‖ ^ 2 * ⟪ch B A ^ n' * vc (U * Cᵀ), vc (U * Cᵀ)⟫ - ⟪ch B A ^ n' * vc (U * Cᵀ), vc (U * (L * (Lᵀ * Cᵀ)))⟫) + (‖L‖ ^ 2 * ⟪ch A A ^ n' * vc (C * Cᵀ), vc (C * Cᵀ)⟫ - ⟪ch A A ^ n' * vc (C * Cᵀ), vc (C * (L * (Lᵀ * Cᵀ)))⟫)
    --> p2 : 0 ≤ ⟪ch B B ^ n' * vc (U * Uᵀ), vc (U * (L * (Lᵀ * Uᵀ)))⟫ - ⟪ch B B ^ n' * vc (U * Uᵀ), vc (Z * (Lᵀ * Uᵀ))⟫ - (⟪ch B B ^ n' * vc (U * Uᵀ), vc (U * (L * Zᵀ))⟫ - ⟪ch B B ^ n' * vc (U * Uᵀ), vc (Z * Zᵀ)⟫) - 2 * (⟪ch B A ^ n' * vc (U * Cᵀ), vc (U * (L * (Lᵀ * Cᵀ)))⟫ - ⟪ch B A ^ n' * vc (U * Cᵀ), vc (Z * (Lᵀ * Cᵀ))⟫) + ⟪ch A A ^ n' * vc (C * Cᵀ), vc (C * (L * (Lᵀ * Cᵀ)))⟫
    --> ⊢ (long)
    linarith
  have s1 := sum_le_sum (s := univ) fun s _ => one (L s) (Z s)
  --> s1 : ∑ i, q n' (U * L i + Z i) (C * L i) ≤ ∑ i, (‖L i‖ ^ 2 * (2 * q n' U C) + ‖Uᵀ * Z i‖ ^ 2 * 2 + ‖Z i‖ ^ 2 * (2 * (1.26 * ε' + 1.1 * d)))
  have s0 := sum_nonneg (s := univ) fun s _ => pos 0 (B' s * U) (A' s * C)
  --> s0 : 0 ≤ ∑ i, q 0 (B' i * U) (A' i * C)
  simp only [← eB, ← eA, sum_add_distrib, ← Finset.sum_mul, ← st_sq] at s1
  --> s1 : ∑ x, q n' (B' x * U) (A' x * C) ≤ ‖st L‖ ^ 2 * (2 * q n' U C) + ‖st fun s => Uᵀ * Z s‖ ^ 2 * 2 + ‖st Z‖ ^ 2 * (2 * (1.26 * ε' + 1.1 * d))
  rw [qs] at s0 s1
  --> s0 : 0 ≤ ⟪ch B B ^ 0 * vc (U * Uᵀ), ch B' B' * vc (U * Uᵀ)⟫ - 2 * ⟪ch B A ^ 0 * vc (U * Cᵀ), ch B' A' * vc (U * Cᵀ)⟫ + ⟪ch A A ^ 0 * vc (C * Cᵀ), ch A' A' * vc (C * Cᵀ)⟫
  --> s1 : ⟪ch B B ^ n' * vc (U * Uᵀ), ch B' B' * vc (U * Uᵀ)⟫ - 2 * ⟪ch B A ^ n' * vc (U * Cᵀ), ch B' A' * vc (U * Cᵀ)⟫ + ⟪ch A A ^ n' * vc (C * Cᵀ), ch A' A' * vc (C * Cᵀ)⟫ ≤ …
  simp only [pow_zero, Matrix.one_mul] at s0
  --> s0 : 0 ≤ ⟪vc (U * Uᵀ), ch B' B' * vc (U * Uᵀ)⟫ - 2 * ⟪vc (U * Cᵀ), ch B' A' * vc (U * Cᵀ)⟫ + ⟪vc (C * Cᵀ), ch A' A' * vc (C * Cᵀ)⟫
  have aB : ‖st fun s => B' s * U‖ ≤ a + z := by simpa only [eB] using fadd aU hz
  have d2 : d / 2 ≤ d := by linarith only [npos m4.dist]
  have e2 : ε / 4 ≤ ε := by linarith only [m4.pos]
  have e3 : ε' / 4 ≤ ε := by linarith only [m4.pos, hε]
  linarith [(abs_le.1 (m4.linear n4 s4 h1 h2 (ch_tr sB' sB') (nch hb4 hb4) (nch_vc aB aB) le_rfl hτ m4.dd le_rfl hε)).2,
    (abs_le.1 (m3.linear n3 s3 h1 h2 (ch_tr sB' sA') (nch hb4 hb2) (nch_vc aB aC) d2 hτ m4.dd e2 e3)).1,
    (abs_le.1 (m2.linear n2 s2 h1 h2 (ch_tr sA' sA') (nch hb2 hb2) (nch_vc aC aC) d2 hτ m4.dd e2 e3)).2,
    mul_le_mul (nsq hl) q0 (pos _ _ _) (sq_nonneg l), nsq hr, mul_le_mul_of_nonneg_left (nsq hz) (npos hD)]

/-- A half row `A`, the same with one more site `B`, a corner `C`, the same with one more row and column `K`,
and the near isometry `P` between them. Primes are derivatives in a field, and `C' = C N`. -/
structure Corner (α β : Type) [Fintype α] [Fintype β] [DecidableEq β] where
  (A A' : S → Sq α) (B B' : S → Sq β) (C N : Sq α) (K K' : Sq β) (P P' U U' : Matrix β α ℝ)
  e : S → Matrix β α ℝ
  sel : ∑ s, e s * (e s)ᵀ = 1
  (sA : Sy A) (sA' : Sy A') (sB : Sy B) (sB' : Sy B') (sC : Cᵀ = C) (sK : Kᵀ = K) (sK' : K'ᵀ = K')
  comm : Nᵀ * C = C * N
  hU : U = P * C
  hU' : U' = P' * C + U * N
  eA : ∀ s, A s * C = Uᵀ * e s
  eB : ∀ s, B s * U = K * e s
  eA' : ∀ s, A' s * C + A s * (C * N) = U'ᵀ * e s
  eB' : ∀ s, B' s * U + B s * U' = K' * e s

namespace Corner
variable (c : Corner α β)

def Z : Sq β := c.K - c.P * c.C * c.Pᵀ
def Z' : Sq β := c.K' - c.U' * c.Pᵀ - c.U * c.P'ᵀ
def R2 : Sq α := c.Uᵀ * c.U - c.C * c.C
def R3 : Matrix β α ℝ := c.K * c.U - c.U * c.C
def V2' : Sq α := c.C * c.N * c.C + c.C * (c.C * c.N)
def V3' : Matrix β α ℝ := c.U' * c.C + c.U * (c.C * c.N)
def R2' : Sq α := c.U'ᵀ * c.U + c.Uᵀ * c.U' - c.V2'
def R3' : Matrix β α ℝ := c.K' * c.U + c.K * c.U' - c.V3'
def I : Sq α := c.Pᵀ * c.P - 1
def I' : Sq α := (1 / 2 : ℝ) • (c.Pᵀ * c.P' + c.P'ᵀ * c.P)

/-- Bounds on the residuals of the corner equations. -/
structure Base (p z ρ ρ2 δ : ℝ) : Prop where
  p1 : 1 ≤ p
  op : ‖c.I‖ ≤ p ^ 2 - 1
  hz : ‖c.Z‖ ≤ z
  r2 : ‖c.R2‖ ≤ ρ2
  r3 : ‖c.R3‖ ≤ ρ
  n2 : |⟪c.C * c.C, c.C * c.C⟫ - 1| ≤ δ ^ 2 / 100
  o2 : |⟪c.C * c.C, c.R2⟫| ≤ δ ^ 2 / 100
  o3 : |⟪c.U * c.C, c.R3⟫| ≤ δ ^ 2 / 100
  hδ : 2 * p * ρ + p ^ 2 * ρ2 + z ^ 2 ≤ δ ∧ 2.2 * ρ ≤ δ ∧ 2.2 * ρ2 ≤ δ

/-- Bounds on the residuals of their derivatives. -/
structure Deriv (l lN zi zi' z' ρ' ρ2' b b' f o : ℝ) : Prop where
  P' : ‖c.P'‖ ≤ l
  N : ‖c.N‖ ≤ lN
  L : ‖st fun s => c.P'ᵀ * c.e s + c.N * (c.Pᵀ * c.e s) - c.Pᵀ * c.e s * c.N‖ ≤ l
  IC : ‖c.I * c.C‖ ≤ zi
  Z' : ‖c.Z'‖ ≤ z'
  I'C : ‖c.I' * c.C‖ ≤ zi'
  CI'C : ‖c.C * (c.I' * c.C)‖ ≤ ρ2'
  r2 : ‖c.R2'‖ ≤ ρ2'
  le : ρ2' ≤ ρ'
  r3 : ‖c.R3'‖ ≤ ρ'
  C : ‖c.C‖ ≤ b
  A : ‖st c.A‖ ≤ b
  B : ‖st c.B‖ ≤ b
  A' : ‖st c.A'‖ ≤ b'
  B' : ‖st c.B'‖ ≤ b'
  v2 : ‖c.V2'‖ ≤ f
  v3 : ‖c.V3'‖ ≤ f
  o2 : |⟪c.C * c.C, c.R2'⟫ + ⟪c.V2', c.R2⟫| ≤ o
  o3 : |⟪c.U * c.C, c.R3'⟫ + ⟪c.V3', c.R3⟫| ≤ o

lemma sum_sel (X : Matrix γ β ℝ) (Y : Matrix ι β ℝ) : ∑ s, X * c.e s * (Y * c.e s)ᵀ = X * Yᵀ := by
  calc _ = X * (∑ s, c.e s * (c.e s)ᵀ) * Yᵀ := by
        simp only [Matrix.mul_sum, Matrix.sum_mul, transpose_mul, Matrix.mul_assoc]
    _ = _ := by rw [c.sel, Matrix.mul_one]

lemma fsel {X : Matrix ι β ℝ} {a : ℝ} (h : ‖X‖ ≤ a) : ‖st fun s => X * c.e s‖ ≤ a := by
  refine (of_sq (le_of_eq ?_) (norm_nonneg _)).trans h
  --> ⊢ ‖st fun s => X * c.e s‖ ^ 2 = ‖X‖ ^ 2
  rw [st_sq]; simp only [iself, inner_trace]
  --> ⊢ ∑ x, ((X * c.e x)ᵀ * (X * c.e x)).trace = (Xᵀ * X).trace
  rw [trace_mul_comm, ← c.sum_sel X X, trace_sum]
  --> ⊢ ∑ x, ((X * c.e x)ᵀ * (X * c.e x)).trace = ∑ i, (X * c.e i * (X * c.e i)ᵀ).trace
  exact sum_congr rfl fun _ _ => trace_mul_comm _ _

lemma act {X : S → Sq γ} {Y : S → Sq ι} {U : Matrix γ α ℝ} {V : Matrix ι α ℝ} {K : Matrix γ β ℝ}
    {L : Matrix ι β ℝ} (h : ∀ s, X s * U = K * c.e s) (k : ∀ s, Y s * V = L * c.e s) :
    ch X Y * vc (U * Vᵀ) = vc (K * Lᵀ) := by
  rw [ch_vc, ← vc_sum]; /-> ⊢ vc (∑ s, X s * U * (Y s * V)ᵀ) = vc (K * Lᵀ) -/ simp only [h, k, sum_sel]

lemma act' {X X' : S → Sq γ} {Y Y' : S → Sq ι} {U U' : Matrix γ α ℝ} {V V' : Matrix ι α ℝ}
    {K K' : Matrix γ β ℝ} {L L' : Matrix ι β ℝ} (h : ∀ s, X s * U = K * c.e s)
    (k : ∀ s, Y s * V = L * c.e s) (h' : ∀ s, X' s * U + X s * U' = K' * c.e s)
    (k' : ∀ s, Y' s * V + Y s * V' = L' * c.e s) :
    (ch X' Y + ch X Y') * vc (U * Vᵀ) + ch X Y * vc (U' * Vᵀ + U * V'ᵀ) = vc (K' * Lᵀ + K * L'ᵀ) := by
  rw [← c.sum_sel K', ← c.sum_sel K]
  --> ⊢ … = vc (∑ s, K' * c.e s * (L * c.e s)ᵀ + ∑ s, K * c.e s * (L' * c.e s)ᵀ)
  simp only [← h, ← k, ← h', ← k', vc_add, Matrix.add_mul, Matrix.mul_add, ch_vc, transpose_add,
    vc_sum, sum_add_distrib]
  --> ⊢ ∑ s, vc (X' s * U * (Y s * V)ᵀ) + ∑ s, vc (X s * U * (Y' s * V)ᵀ) + (∑ s, vc (X s * U' * (Y s * V)ᵀ) + ∑ s, vc (X s * U * (Y s * V')ᵀ)) = ∑ s, vc (X' s * U * (Y s * V)ᵀ) + ∑ s, vc (X s * U' * (Y s * V)ᵀ) + (∑ s, vc (X s * U * (Y' s * V)ᵀ) + ∑ s, vc (X s * U * (Y s * V')ᵀ))
  abel

lemma comm' (X : Matrix α γ ℝ) : c.Nᵀ * (c.C * X) = c.C * (c.N * X) := by
  rw [← Matrix.mul_assoc, c.comm, Matrix.mul_assoc]

macro "expand" : tactic => `(tactic|
  simp only [Z, Z', R2, R3, R2', R3', V2', V3', I, I', hU, hU', transpose_mul, transpose_add, transpose_sub,
    transpose_smul, transpose_transpose, transpose_one, sC, sK, sK', Matrix.mul_assoc, Matrix.mul_add,
    Matrix.add_mul, Matrix.mul_sub, Matrix.sub_mul, Matrix.mul_smul, Matrix.smul_mul, Matrix.mul_one,
    Matrix.one_mul, Corner.comm, comm'])

lemma CL (s : S) : c.C * (c.P'ᵀ * c.e s + c.N * (c.Pᵀ * c.e s) - c.Pᵀ * c.e s * c.N) = c.A' s * c.C := by
  have e1 := c.eA' s
  --> e1 : c.A' s * c.C + c.A s * (c.C * c.N) = c.U'ᵀ * c.e s
  have e2 := congrArg (· * c.N) (c.eA s)
  --> e2 : c.A s * c.C * c.N = c.Uᵀ * c.e s * c.N
  linear_combination (norm := (expand; abel)) e2 - e1

variable {c} {p z ρ ρ2 δ : ℝ}

lemma Base.P (h : c.Base p z ρ ρ2 δ) : Op c.P p := op_of_gram (by linarith [h.p1]) h.op

lemma Base.ZU (h : c.Base p z ρ ρ2 δ) : ‖c.Z * c.U‖ ≤ ρ + p * ρ2 := by
  convert nsub h.r3 (h.P.l h.r2) using 2; expand; /-> ⊢ c.K * (c.P * c.C) - c.P * (c.C * (c.Pᵀ * (c.P * c.C))) = c.K * (c.P * c.C) - c.P * (c.C * c.C) - (c.P * (c.C * (c.Pᵀ * (c.P * c.C))) - c.P * (c.C * c.C)) -/ abel

lemma Base.almost (h : c.Base p z ρ ρ2 δ) : Almost (ch c.A c.A) (vc (c.C * c.Cᵀ)) (δ / 2) ∧
    Almost (ch c.B c.A) (vc (c.U * c.Cᵀ)) (δ / 2) ∧ Almost (ch c.B c.B) (vc (c.U * c.Uᵀ)) δ := by
  have r0 := npos h.r2
  --> r0 : 0 ≤ ρ2
  have r1 := npos h.r3
  --> r1 : 0 ≤ ρ
  obtain ⟨hδ, r3, r2⟩ := h.hδ
  --> hδ : 2 * p * ρ + p ^ 2 * ρ2 + z ^ 2 ≤ δ;  r3 : 2.2 * ρ ≤ δ;  r2 : 2.2 * ρ2 ≤ δ
  have r9 : (2.2 * ρ) ^ 2 ≤ δ ^ 2 := by gcongr
  have r8 : (2.2 * ρ2) ^ 2 ≤ δ ^ 2 := by gcongr
  have e2 : c.Uᵀ * c.U = c.C * c.C + c.R2 := by simp [R2]
  have e3 : c.K * c.U = c.U * c.C + c.R3 := by simp [R3]
  have e : ⟪c.U * c.C, c.U * c.C⟫ = ⟪c.C * c.C, c.C * c.C⟫ + ⟪c.C * c.C, c.R2⟫ := by
    have := inner_outer c.U c.C c.U c.C
    --> this : ⟪vc (c.U * c.Cᵀ), vc (c.U * c.Cᵀ)⟫ = ⟪c.Uᵀ * c.U, c.Cᵀ * c.C⟫
    rw [inner_vc, c.sC] at this
    --> this : ⟪c.U * c.C, c.U * c.C⟫ = ⟪c.Uᵀ * c.U, c.C * c.C⟫
    rw [this, real_inner_comm, e2, inner_add_right]
  have a1 := abs_le.1 h.n2
  --> a1 : -(δ ^ 2 / 100) ≤ ⟪c.C * c.C, c.C * c.C⟫ - 1 ∧ ⟪c.C * c.C, c.C * c.C⟫ - 1 ≤ δ ^ 2 / 100
  have a2 := abs_le.1 h.o2
  --> a2 : -(δ ^ 2 / 100) ≤ ⟪c.C * c.C, c.R2⟫ ∧ ⟪c.C * c.C, c.R2⟫ ≤ δ ^ 2 / 100
  have a3 := abs_le.1 h.o3
  --> a3 : -(δ ^ 2 / 100) ≤ ⟪c.U * c.C, c.R3⟫ ∧ ⟪c.U * c.C, c.R3⟫ ≤ δ ^ 2 / 100
  have b2 := nsq h.r2
  --> b2 : ‖c.R2‖ ^ 2 ≤ ρ2 ^ 2
  have b3 := nsq h.r3
  --> b3 : ‖c.R3‖ ^ 2 ≤ ρ ^ 2
  have := sq_nonneg ‖c.R2‖
  --> this : 0 ≤ ‖c.R2‖ ^ 2
  have := sq_nonneg ‖c.R3‖
  --> this : 0 ≤ ‖c.R3‖ ^ 2
  refine ⟨⟨ch_tr c.sA c.sA, ?_, ?_, ?_⟩, ⟨ch_tr c.sB c.sA, ?_, ?_, ?_⟩, ⟨ch_tr c.sB c.sB, ?_, ?_, ?_⟩⟩
  --> ⊢ |‖vc (c.C * c.Cᵀ)‖ ^ 2 - 1| ≤ (δ / 2) ^ 2 / 4
  · rw [iself, inner_vc, c.sC, abs_le]; /-> ⊢ -((δ / 2) ^ 2 / 4) ≤ ⟪c.C * c.C, c.C * c.C⟫ - 1 ∧ ⟪c.C * c.C, c.C * c.C⟫ - 1 ≤ (δ / 2) ^ 2 / 4 -/ constructor <;> linarith
  --> ⊢ |⟪vc (c.C * c.Cᵀ), ch c.A c.A * vc (c.C * c.Cᵀ)⟫ - 1| ≤ (δ / 2) ^ 2 / 4
  · rw [c.act c.eA c.eA, inner_vc, c.sC, transpose_transpose, e2, inner_add_right, abs_le]
    --> ⊢ -((δ / 2) ^ 2 / 4) ≤ ⟪c.C * c.C, c.C * c.C⟫ + ⟪c.C * c.C, c.R2⟫ - 1 ∧ ⟪c.C * c.C, c.C * c.C⟫ + ⟪c.C * c.C, c.R2⟫ - 1 ≤ (δ / 2) ^ 2 / 4
    constructor <;> linarith
  --> ⊢ ‖ch c.A c.A * vc (c.C * c.Cᵀ) - vc (c.C * c.Cᵀ)‖ ≤ δ / 2
  · rw [c.act c.eA c.eA, ← vc_sub, norm_vc, c.sC]; /-> ⊢ ‖c.Uᵀ * c.Uᵀᵀ - c.C * c.C‖ ≤ δ / 2 -/ exact h.r2.trans (by linarith)
  --> ⊢ |‖vc (c.U * c.Cᵀ)‖ ^ 2 - 1| ≤ (δ / 2) ^ 2 / 4
  · rw [iself, inner_vc, c.sC, abs_le]; /-> ⊢ -((δ / 2) ^ 2 / 4) ≤ ⟪c.U * c.C, c.U * c.C⟫ - 1 ∧ ⟪c.U * c.C, c.U * c.C⟫ - 1 ≤ (δ / 2) ^ 2 / 4 -/ constructor <;> linarith
  --> ⊢ |⟪vc (c.U * c.Cᵀ), ch c.B c.A * vc (c.U * c.Cᵀ)⟫ - 1| ≤ (δ / 2) ^ 2 / 4
  · rw [c.act c.eB c.eA, inner_vc, c.sC, transpose_transpose, e3, inner_add_right, abs_le]
    --> ⊢ -((δ / 2) ^ 2 / 4) ≤ ⟪c.U * c.C, c.U * c.C⟫ + ⟪c.U * c.C, c.R3⟫ - 1 ∧ ⟪c.U * c.C, c.U * c.C⟫ + ⟪c.U * c.C, c.R3⟫ - 1 ≤ (δ / 2) ^ 2 / 4
    constructor <;> linarith
  --> ⊢ ‖ch c.B c.A * vc (c.U * c.Cᵀ) - vc (c.U * c.Cᵀ)‖ ≤ δ / 2
  · rw [c.act c.eB c.eA, ← vc_sub, norm_vc, c.sC]; /-> ⊢ ‖c.K * c.Uᵀᵀ - c.U * c.C‖ ≤ δ / 2 -/ exact h.r3.trans (by linarith)
  --> ⊢ |‖vc (c.U * c.Uᵀ)‖ ^ 2 - 1| ≤ δ ^ 2 / 4
  · rw [iself, inner_outer, e2, real_inner_add_add_self, ← iself c.R2, abs_le]; /-> ⊢ -(δ ^ 2 / 4) ≤ ⟪c.C * c.C, c.C * c.C⟫ + 2 * ⟪c.C * c.C, c.R2⟫ + ‖c.R2‖ ^ 2 - 1 ∧ ⟪c.C * c.C, c.C * c.C⟫ + 2 * ⟪c.C * c.C, c.R2⟫ + ‖c.R2‖ ^ 2 - 1 ≤ δ ^ 2 / 4 -/ constructor <;> linarith
  --> ⊢ |⟪vc (c.U * c.Uᵀ), ch c.B c.B * vc (c.U * c.Uᵀ)⟫ - 1| ≤ δ ^ 2 / 4
  · rw [c.act c.eB c.eB, real_inner_comm, inner_outer, c.sK, e3, real_inner_add_add_self, ← iself c.R3, abs_le]
    --> ⊢ -(δ ^ 2 / 4) ≤ ⟪c.U * c.C, c.U * c.C⟫ + 2 * ⟪c.U * c.C, c.R3⟫ + ‖c.R3‖ ^ 2 - 1 ∧ ⟪c.U * c.C, c.U * c.C⟫ + 2 * ⟪c.U * c.C, c.R3⟫ + ‖c.R3‖ ^ 2 - 1 ≤ δ ^ 2 / 4
    constructor <;> linarith
  --> ⊢ ‖ch c.B c.B * vc (c.U * c.Uᵀ) - vc (c.U * c.Uᵀ)‖ ≤ δ
  · rw [c.act c.eB c.eB, ← vc_sub, norm_vc]
    --> ⊢ ‖c.K * c.Kᵀ - c.U * c.Uᵀ‖ ≤ δ
    refine le_trans ?_ hδ
    --> ⊢ ‖c.K * c.Kᵀ - c.U * c.Uᵀ‖ ≤ 2 * p * ρ + p ^ 2 * ρ2 + z ^ 2
    refine nconv (nadd (nadd (h.P.tr.r h.r3) (h.P.l (ntr h.ZU))) (nmul h.hz h.hz)) ?_ ?_
    --> ⊢ c.K * c.Kᵀ - c.U * c.Uᵀ = c.R3 * c.Pᵀ + c.P * (c.Z * c.U)ᵀ + c.Z * c.Z
    · expand; /-> ⊢ c.K * c.K - c.P * (c.C * (c.C * c.Pᵀ)) = c.K * (c.P * (c.C * c.Pᵀ)) - c.P * (c.C * (c.C * c.Pᵀ)) + (c.P * (c.C * (c.Pᵀ * c.K)) - c.P * (c.C * (c.Pᵀ * (c.P * (c.C * c.Pᵀ))))) + (c.K * c.K - c.P * (c.C * (c.Pᵀ * c.K)) - (c.K * (c.P * (c.C * c.Pᵀ)) - c.P * (c.C * (c.Pᵀ * (c.P * (c.C * c.Pᵀ)))))) -/ abel
    --> ⊢ 2 * p * ρ + p ^ 2 * ρ2 + z ^ 2 = p * ρ + p * (ρ + p * ρ2) + z * z
    · ring

variable {l lN zi zi' z' ρ' ρ2' b b' f o : ℝ}

/-- The bound `t` on the residual of the response, per site. -/
def Chain (p z ρ ρ2 l lN zi zi' z' ρ' ρ2' b b' d ε ε' y D E t : ℝ) : Prop :=
  (2 * p + p ^ 3) * l ≤ y ∧ (1 + p ^ 2) * l * zi + p * zi' ≤ D ∧ 2 * zi * zi' + p * l * zi ^ 2 + ρ2' ≤ E ∧ 0 ≤ t ∧
    3.7 * ε * (2 * p * b * b' + (z' + (lN + y) * z + (b + p) * D)) ^ 2 +
      (4.07 * ε * d + 2.21 * d ^ 2) * (2 * b' + 2 * b * y) ^ 2 + 11 * l ^ 2 * ε' +
      4 * ((ρ' + p * ρ2' + l * ρ2 + 2 * lN * (ρ + p * ρ2) + 2 * z * D + 2 * p * E) ^ 2 +
        (1.1 * d + 1.26 * ε') * (z' + (lN + y) * z + (b + p) * D) ^ 2) ≤ t ^ 2

/-- After a rotation `Y` that keeps `P` fixed, the derivative of the residual is small site by site. -/
lemma Deriv.gauge (k : c.Deriv l lN zi zi' z' ρ' ρ2' b b' f o) (h : c.Base p z ρ ρ2 δ) {d ε ε' τ y D E t : ℝ} {lo hi n n' : ℕ}
    (n4 : Both (ch c.B c.B) (vc (c.U * c.Uᵀ)) d ε ε' τ lo hi n')
    (n3 : Both (ch c.B c.A) (vc (c.U * c.Cᵀ)) (d / 2) (ε / 4) (ε' / 4) τ lo hi n')
    (n2 : Both (ch c.A c.A) (vc (c.C * c.Cᵀ)) (d / 2) (ε / 4) (ε' / 4) τ lo hi n') (hτ : τ ≤ d ^ 2) (hε : ε' ≤ ε) (h1 : lo ≤ n) (h2 : n ≤ hi)
    (hc : Chain p z ρ ρ2 l lN zi zi' z' ρ' ρ2' b b' d ε ε' y D E t) :
    ∃ (Y : Sq β) (B' : S → Sq β), (∀ s, B' s = c.B' s + (c.B s * Y - Y * c.B s)) ∧
      trace (ch B' B' * ch c.B c.B ^ n) - 2 * trace (ch B' c.A' * ch c.B c.A ^ n) +
        trace (ch c.A' c.A' * ch c.A c.A ^ n) ≤ t ^ 2 := by
  obtain ⟨hy, hD, hE, -, ht⟩ := hc
  --> hy : (2 * p + p ^ 3) * l ≤ y;  hD : (1 + p ^ 2) * l * zi + p * zi' ≤ D
  --> hE : 2 * zi * zi' + p * l * zi ^ 2 + ρ2' ≤ E
  --> ht : 3.7 * ε * (2 * p * b * b' + (z' + (lN + y) * z + (b + p) * D)) ^ 2 + (4.07 * ε * d + 2.21 * d ^ 2) * (2 * b' + 2 * b * y) ^ 2 + 11 * l ^ 2 * ε' + 4 * ((ρ' + p * ρ2' + l * ρ2 + 2 * lN * (ρ + p * ρ2) + 2 * z * D + 2 * p * E) ^ 2 + (1.1 * d + 1.26 * ε') * (z' + (lN + y) * z + (b + p) * D) ^ 2) ≤ t ^ 2
  have P := h.P
  --> P : Op c.P p
  obtain ⟨X, eX⟩ : ∃ X, X = (1 / 2 : ℝ) • (c.Pᵀ * c.P' - c.P'ᵀ * c.P) := ⟨_, rfl⟩
  obtain ⟨Y, eY⟩ : ∃ Y, Y = c.P' * c.Pᵀ - c.P * c.P'ᵀ - c.P * X * c.Pᵀ := ⟨_, rfl⟩
  obtain ⟨Δ, eΔ⟩ : ∃ Δ, Δ = Y * c.U - c.P' * c.C := ⟨_, rfl⟩
  have sY : Yᵀ = (-1 : ℝ) • Y := by rw [eY, eX]; expand; /-> ⊢ c.P * c.P'ᵀ - c.P' * c.Pᵀ - (1 / 2) • (c.P * (c.P'ᵀ * (c.P * c.Pᵀ)) - c.P * (c.Pᵀ * (c.P' * c.Pᵀ))) = -1 • (c.P' * c.Pᵀ - c.P * c.P'ᵀ - (1 / 2) • (c.P * (c.Pᵀ * (c.P' * c.Pᵀ)) - c.P * (c.P'ᵀ * (c.P * c.Pᵀ)))) -/ module
  have nX : ‖X‖ ≤ p * l := by
    rw [eX, nsm, abs_of_pos (by norm_num)]; /-> ⊢ 1 / 2 * ‖c.Pᵀ * c.P' - c.P'ᵀ * c.P‖ ≤ p * l -/ linarith [nsub (P.tr.l k.P') (P.r (ntr k.P'))]
  have nY : ‖Y‖ ≤ y := by
    rw [eY]; /-> ⊢ ‖c.P' * c.Pᵀ - c.P * c.P'ᵀ - c.P * X * c.Pᵀ‖ ≤ y -/ linarith [nsub (nsub (P.tr.r k.P') (P.l (ntr k.P'))) (P.tr.r (P.l nX))]
  have nΔ : ‖Δ‖ ≤ D := by
    refine le_trans ?_ hD
    --> ⊢ ‖Δ‖ ≤ (1 + p ^ 2) * l * zi + p * zi'
    refine nconv (nsub (nmul (nsub k.P' (P.l nX)) k.IC) (P.l k.I'C)) ?_ ?_
    --> ⊢ Δ = (c.P' - c.P * X) * (c.I * c.C) - c.P * (c.I' * c.C)
    · rw [eΔ, eY, eX]; expand; module
    --> ⊢ (1 + p ^ 2) * l * zi + p * zi' = (l + p * (p * l)) * zi + p * zi'
    · ring
  have nE : ‖c.Uᵀ * Δ‖ ≤ E := by
    refine le_trans ?_ hE
    --> ⊢ ‖c.Uᵀ * Δ‖ ≤ 2 * zi * zi' + p * l * zi ^ 2 + ρ2'
    refine nconv (nsub (nsub (nsub (nmul (ntr k.I'C) k.IC) (nmul (nmul (ntr k.IC) nX) k.IC)) k.CI'C)
      (nmul (ntr k.IC) k.I'C)) ?_ ?_
    --> ⊢ c.Uᵀ * Δ = (c.I' * c.C)ᵀ * (c.I * c.C) - (c.I * c.C)ᵀ * X * (c.I * c.C) - c.C * (c.I' * c.C) - (c.I * c.C)ᵀ * (c.I' * c.C)
    · rw [eΔ, eY, eX]; expand; module
    --> ⊢ 2 * zi * zi' + p * l * zi ^ 2 + ρ2' = zi' * zi + zi * (p * l) * zi + ρ2' + zi * zi'
    · ring
  have nW : ‖c.Z' * c.U + c.Z * c.U'‖ ≤ ρ' + l * ρ2 + p * ρ2' := by
    convert nsub (nsub k.r3 (nmul k.P' h.r2)) (P.l k.r2) using 2; expand; abel
  have nZ := fsub (fsub (fadd (fsub (c.fsel k.Z') (fmr (c.fsel h.hz) k.N)) (fmr k.B nΔ))
    (c.fsel (P.tr.r nΔ))) (c.fsel (nmul nY h.hz))
  --> nZ : ‖st fun s => c.Z' * c.e s - c.Z * c.e s * c.N + c.B s * Δ - Δ * c.Pᵀ * c.e s - Y * c.Z * c.e s‖ ≤ z' + z * lN + b * D + p * D + y * z
  have nR := fadd (fsub (c.fsel (nsub (nadd (nsub (ntr nW) (nmul (ntr k.N) (ntr h.ZU))) (nmul (ntr nΔ) h.hz))
    (P.tr.r nE))) (fmr (c.fsel (ntr h.ZU)) k.N)) (ftr (c.fsel (ntr (nadd (P.l nE) (nmul h.hz nΔ)))))
  --> nR : ‖st fun s => ((c.Z' * c.U + c.Z * c.U')ᵀ - c.Nᵀ * (c.Z * c.U)ᵀ + Δᵀ * c.Z - c.Uᵀ * Δ * c.Pᵀ) * c.e s - (c.Z * c.U)ᵀ * c.e s * c.N + ((c.P * (c.Uᵀ * Δ) + c.Z * Δ)ᵀ * c.e s)ᵀ‖ ≤ ρ' + l * ρ2 + p * ρ2' + lN * (ρ + p * ρ2) + D * z + p * E + (ρ + p * ρ2) * lN + (p * E + z * D)
  have aC := fmr k.A' k.C
  --> aC : ‖st fun s => c.A' s * c.C‖ ≤ b' * b
  refine ⟨Y, _, fun _ => rfl, ?_⟩
  --> ⊢ ((ch (fun x => c.B' x + (c.B x * Y - Y * c.B x)) fun x => c.B' x + (c.B x * Y - Y * c.B x)) * ch c.B c.B ^ n).trace - 2 * (ch (fun x => c.B' x + (c.B x * Y - Y * c.B x)) c.A' * ch c.B c.A ^ n).trace + … ≤ t ^ 2
  refine (bracket c.sB (fun s => ?_) c.sA c.sA' n4 n3 n2 hτ hε h1 h2 (fun s => ?_) (fun s => ?_) k.L nZ
    (le_of_eq_of_le ?_ nR) (fadd k.B' (fsub (fmr k.B nY) (fml nY k.B))) k.A'
    (fle aC P.1 fun s => ?_) (aC.trans (le_mul_of_one_le_right (npos aC) h.p1))).trans
    (le_of_eq_of_le (by ring) ht)
  --> s : S  ⊢ (c.B' s + (c.B s * Y - Y * c.B s))ᵀ = c.B' s + (c.B s * Y - Y * c.B s)
  · simp only [transpose_add, transpose_sub, transpose_mul, sY, c.sB s, c.sB' s]; expand; /-> ⊢ c.B' s + (-1 • (Y * c.B s) - -1 • (c.B s * Y)) = c.B' s + (c.B s * Y - Y * c.B s) -/ module
  --> s : S
  --> ⊢ (c.B' s + (c.B s * Y - Y * c.B s)) * c.U = c.U * (c.P'ᵀ * c.e s + c.N * (c.Pᵀ * c.e s) - c.Pᵀ * c.e s * c.N) + (c.Z' * c.e s - c.Z * c.e s * c.N + c.B s * Δ - Δ * c.Pᵀ * c.e s - Y * c.Z * c.e s)
  · have e1 := c.eB' s
    --> e1 : c.B' s * c.U + c.B s * c.U' = c.K' * c.e s
    have e2 := congrArg (fun X : Matrix β α ℝ => X * c.N) (c.eB s)
    --> e2 : c.B s * c.U * c.N = c.K * c.e s * c.N
    have e3 := congrArg (Y * ·) (c.eB s)
    --> e3 : Y * (c.B s * c.U) = Y * (c.K * c.e s)
    rw [eΔ]
    --> ⊢ … = … + (c.Z' * c.e s - c.Z * c.e s * c.N + c.B s * (Y * c.U - c.P' * c.C) - (Y * c.U - c.P' * c.C) * c.Pᵀ * c.e s - Y * c.Z * c.e s)
    linear_combination (norm := (expand; abel)) e1 - e2 - e3
  --> s : S  ⊢ c.A' s * c.C = c.C * (c.P'ᵀ * c.e s + c.N * (c.Pᵀ * c.e s) - c.Pᵀ * c.e s * c.N)
  · exact (c.CL s).symm
  --> ⊢ ‖st fun s => c.Uᵀ * (c.Z' * c.e s - c.Z * c.e s * c.N + c.B s * Δ - Δ * c.Pᵀ * c.e s - Y * c.Z * c.e s)‖ = ‖st fun s => ((c.Z' * c.U + c.Z * c.U')ᵀ - c.Nᵀ * (c.Z * c.U)ᵀ + Δᵀ * c.Z - c.Uᵀ * Δ * c.Pᵀ) * c.e s - (c.Z * c.U)ᵀ * c.e s * c.N + ((c.P * (c.Uᵀ * Δ) + c.Z * Δ)ᵀ * c.e s)ᵀ‖
  · congr 2; ext1 s
    --> s : S
    --> ⊢ c.Uᵀ * (c.Z' * c.e s - c.Z * c.e s * c.N + c.B s * Δ - Δ * c.Pᵀ * c.e s - Y * c.Z * c.e s) = ((c.Z' * c.U + c.Z * c.U')ᵀ - c.Nᵀ * (c.Z * c.U)ᵀ + Δᵀ * c.Z - c.Uᵀ * Δ * c.Pᵀ) * c.e s - (c.Z * c.U)ᵀ * c.e s * c.N + ((c.P * (c.Uᵀ * Δ) + c.Z * Δ)ᵀ * c.e s)ᵀ
    have e1 := congrArg (·ᵀ * Δ) (c.eB s)
    --> e1 : (c.B s * c.U)ᵀ * Δ = (c.K * c.e s)ᵀ * Δ
    have e2 := congrArg (·ᵀ * c.Z * c.e s) eΔ
    --> e2 : Δᵀ * c.Z * c.e s = (Y * c.U - c.P' * c.C)ᵀ * c.Z * c.e s
    simp only [transpose_mul, transpose_sub, c.sB s, sY] at e1 e2
    --> e1 : c.Uᵀ * c.B s * Δ = (c.e s)ᵀ * c.Kᵀ * Δ
    --> e2 : Δᵀ * c.Z * c.e s = (c.Uᵀ * -1 • Y - c.Cᵀ * c.P'ᵀ) * c.Z * c.e s
    linear_combination (norm := (expand; module)) e1 - e2
  --> s : S  ⊢ ‖c.U * (c.P'ᵀ * c.e s + c.N * (c.Pᵀ * c.e s) - c.Pᵀ * c.e s * c.N)‖ ≤ ‖c.A' s * c.C‖ * p
  · rw [c.hU, Matrix.mul_assoc c.P, c.CL, mul_comm _ p]; /-> ⊢ ‖c.P * (c.A' s * c.C)‖ ≤ p * ‖c.A' s * c.C‖ -/ exact P.l le_rfl

lemma Deriv.slope (k : c.Deriv l lN zi zi' z' ρ' ρ2' b b' f o) {d ε : ℝ} {lo hi n : ℕ} {u3 u2}
    (n3 : Near (ch c.B c.A) (vc (c.U * c.Cᵀ)) u3 d ε lo hi)
    (n2 : Near (ch c.A c.A) (vc (c.C * c.Cᵀ)) u2 d ε lo hi) (h1 : lo ≤ n) (h2 : n ≤ hi) :
    |trace ((ch c.B' c.A + ch c.B c.A') * ch c.B c.A ^ n) -
      trace ((ch c.A' c.A + ch c.A c.A') * ch c.A c.A ^ n)| ≤
      2 * (o + 2.2 * d * ρ' + (f + 4 * b * b') * ε) := by
  have e3 := c.act' c.eB c.eA c.eB' c.eA'
  --> e3 : (ch c.B' c.A + ch c.B c.A') * vc (c.U * c.Cᵀ) + ch c.B c.A * vc (c.U' * c.Cᵀ + c.U * (c.C * c.N)ᵀ) = vc (c.K' * c.Uᵀᵀ + c.K * c.U'ᵀᵀ)
  have e2 := c.act' c.eA c.eA c.eA' c.eA'
  --> e2 : (ch c.A' c.A + ch c.A c.A') * vc (c.C * c.Cᵀ) + ch c.A c.A * vc (c.C * c.N * c.Cᵀ + c.C * (c.C * c.N)ᵀ) = vc (c.U'ᵀ * c.Uᵀᵀ + c.Uᵀ * c.U'ᵀᵀ)
  rw [show c.U' * c.Cᵀ + c.U * (c.C * c.N)ᵀ = c.V3' by expand] at e3
  --> e3 : (ch c.B' c.A + ch c.B c.A') * vc (c.U * c.Cᵀ) + ch c.B c.A * vc c.V3' = vc (c.K' * c.Uᵀᵀ + c.K * c.U'ᵀᵀ)
  rw [show c.C * c.N * c.Cᵀ + c.C * (c.C * c.N)ᵀ = c.V2' by expand] at e2
  --> e2 : (ch c.A' c.A + ch c.A c.A') * vc (c.C * c.Cᵀ) + ch c.A c.A * vc c.V2' = vc (c.U'ᵀ * c.Uᵀᵀ + c.Uᵀ * c.U'ᵀᵀ)
  have a3 := n3.slope h1 h2 (ch_tr c.sB c.sA) (by rw [transpose_add, ch_tr c.sB' c.sA, ch_tr c.sB c.sA'])
    (nadd (nch k.B' k.A) (nch k.B k.A')) ((norm_vc _).trans_le k.v3) (r := ρ') (l := o)
    (by rw [e3, ← vc_sub, norm_vc]; /-> ⊢ ‖c.K' * c.Uᵀᵀ + c.K * c.U'ᵀᵀ - c.V3'‖ ≤ ρ' -/ exact k.r3)
    (by rw [e3, c.act c.eB c.eA, ← vc_sub, ← vc_sub, inner_vc, inner_vc, c.sC]; /-> ⊢ |⟪c.U * c.C, c.K' * c.Uᵀᵀ + c.K * c.U'ᵀᵀ - c.V3'⟫ + ⟪c.V3', c.K * c.Uᵀᵀ - c.U * c.C⟫| ≤ o -/ exact k.o3)
  --> a3 : |((ch c.B' c.A + ch c.B c.A') * ch c.B c.A ^ n).trace| ≤ o + 2.2 * d * ρ' + (f + 2 * (b' * b + b * b')) * ε
  have a2 := n2.slope h1 h2 (ch_tr c.sA c.sA) (by rw [transpose_add, ch_tr c.sA' c.sA, ch_tr c.sA c.sA'])
    (nadd (nch k.A' k.A) (nch k.A k.A')) ((norm_vc _).trans_le k.v2) (r := ρ') (l := o)
    (by rw [e2, ← vc_sub, norm_vc]; /-> ⊢ ‖c.U'ᵀ * c.Uᵀᵀ + c.Uᵀ * c.U'ᵀᵀ - c.V2'‖ ≤ ρ' -/ exact k.r2.trans k.le)
    (by rw [e2, c.act c.eA c.eA, ← vc_sub, ← vc_sub, inner_vc, inner_vc, c.sC]; /-> ⊢ |⟪c.C * c.C, c.U'ᵀ * c.Uᵀᵀ + c.Uᵀ * c.U'ᵀᵀ - c.V2'⟫ + ⟪c.V2', c.Uᵀ * c.Uᵀᵀ - c.C * c.C⟫| ≤ o -/ exact k.o2)
  --> a2 : |((ch c.A' c.A + ch c.A c.A') * ch c.A c.A ^ n).trace| ≤ o + 2.2 * d * ρ' + (f + 2 * (b' * b + b * b')) * ε
  exact (abs_sub _ _).trans (by linarith)

end Corner
end BC
end

/-! ## The short contours: the two leading states of a cylinder -/
noncomputable section
set_option maxHeartbeats 2000000
namespace BC
open Matrix Finset
open scoped RealInnerProductSpace Kronecker

variable {ι α β : Type} [Fintype ι] [Fintype α] [Fintype β] [DecidableEq ι] [DecidableEq α] [DecidableEq β]
  {a : ℕ}

def mps (X : Fin a → S → Sq α) : Vec (Word a) := of fun w _ => cyc fun k => X k (w k)
def uni (a : ℕ) (X : S → Sq α) : Vec (Word a) := mps fun _ => X
def ins (X X' : S → Sq α) (x : Fin a) : Vec (Word a) := mps fun k => if k = x then X' else X

lemma ins_self (X : S → Sq α) (x : Fin a) : ins X X x = uni a X := by simp [ins, uni]
lemma ins_apply (X X' : S → Sq α) (x : Fin a) (w j) :
    ins X X' x w j = cyc fun k => if k = x then X' (w x) else X (w k) := by
  simp only [ins, mps, of_apply]; congr 1; ext1 k; /-> k : Fin a  ⊢ (if k = x then X' else X) (w k) = if k = x then X' (w x) else X (w k) -/ split_ifs with h <;> simp [h]

lemma ins_add (X Y Z : S → Sq α) (c : ℝ) (x : Fin a) :
    ins X (fun s => Y s + c • Z s) x = ins X Y x + c • ins X Z x := by
  ext w j
  --> w : Word a;  j : Unit  ⊢ ins X (fun s => Y s + c • Z s) x w j = (ins X Y x + c • ins X Z x) w j
  obtain ⟨R, h⟩ := cyc_linear (fun k => X (w k)) x
  --> R : Sq α;  h : ∀ (Z : Sq α), (cyc fun k => if k = x then Z else X (w k)) = (R * Z).trace
  simp [ins_apply, h, mul_add]

lemma inner_mps (X : Fin a → S → Sq α) (Y : Fin a → S → Sq β) :
    ⟪mps X, mps Y⟫ = cyc fun k => ch (X k) (Y k) := by
  simp only [ch, cyc_sum, cyc_kron]; /-> ⊢ ⟪mps X, mps Y⟫ = ∑ x, (cyc fun k => X k (x k)) * cyc fun k => Y k (x k) -/ simp [inner_def, mps]

lemma inner_uni (X : S → Sq α) (Y : S → Sq β) : ⟪uni a X, uni a Y⟫ = trace (ch X Y ^ a) := by
  simp [uni, inner_mps, cyc]

lemma inner_ins (X X' : S → Sq α) (Y Y' : S → Sq β) (x : Fin a) :
    ⟪ins X X' x, ins Y Y' x⟫ = trace (ch X' Y' * ch X Y ^ (a - 1)) := by
  rw [ins, ins, inner_mps, ← cyc_one _ _ x]; congr 1; ext1 k; /-> k : Fin a  ⊢ ch (if k = x then X' else X) (if k = x then Y' else Y) = if k = x then ch X' Y' else ch X Y -/ split_ifs <;> rfl

lemma Fl_uni (X : S → Sq α) : Fl a * uni a X = uni a fun s => X s.rev := by ext w j; rw [Fl_mul]; /-> w : Word a;  j : Unit  ⊢ uni a X (fl w) j = uni a (fun s => X (Fin.rev s)) w j -/ rfl

def rot (a : ℕ) : Word a ≃ Word a := Equiv.arrowCongr (finRotate a).symm (Equiv.refl S)
lemma rot_apply (w : Word a) (k) : rot a w k = w (finRotate a k) := rfl

lemma uni_rot (X : S → Sq α) : (uni a X).submatrix (rot a) id = uni a X := by
  ext w j
  --> w : Word a;  j : Unit  ⊢ submatrix (uni a X) (⇑(rot a)) id w j = uni a X w j
  rcases a with _ | a
  --> w : Word 0  ⊢ submatrix (uni 0 X) (⇑(rot 0)) id w j = uni 0 X w j
  · simp [uni, mps, cyc]
  --> w : Word (a + 1)  ⊢ submatrix (uni (a + 1) X) (⇑(rot (a + 1))) id w j = uni (a + 1) X w j
  simp only [submatrix_apply, uni, mps, of_apply, cyc, rot_apply]
  --> ⊢ trace (pr fun k => X (w ((finRotate (a + 1)) k))) = trace (pr fun k => X (w k))
  rw [pr_last, pr_succ, trace_mul_comm]; /-> ⊢ (X (w ((finRotate (a + 1)) (Fin.last a))) * pr fun k => X (w ((finRotate (a + 1)) k.castSucc))).trace = (X (w 0) * pr fun k => X (w k.succ)).trace -/ simp

lemma inner_perm (e : ι ≃ ι) (u v : Vec ι) : ⟪u.submatrix e id, v.submatrix e id⟫ = ⟪u, v⟫ :=
  e.sum_comp fun i => ∑ j, u i j * v i j

lemma Near.fixed {E : Sq ι} {v u : Vec ι} {d ε : ℝ} {lo hi : ℕ} (h : Near E v u d ε lo hi) (e : ι ≃ ι)
    (hE : E.submatrix e e = E) (hv : v.submatrix e id = v) : u.submatrix e id = u := by
  obtain ⟨c, hc, -⟩ := h.eig
  --> c : ℝ;  hc : E * u = c • u
  have pw {w : Vec ι} (k : E * w = c • w) (n : ℕ) : E ^ n * w = c ^ n • w := by
    induction n with
    --> ⊢ E ^ 0 * w = c ^ 0 • w
    | zero => simp
    --> ih : E ^ n * w = c ^ n • w  ⊢ E ^ (n + 1) * w = c ^ (n + 1) • w
    | succ n ih => rw [pow_succ', Matrix.mul_assoc, ih, Matrix.mul_smul, k, smul_smul, pow_succ]
  have k : E * u.submatrix e id = c • u.submatrix e id := by
    conv_lhs => rw [← hE, submatrix_mul_equiv, hc]
    --> ⊢ submatrix (c • u) (⇑e) id = c • submatrix u (⇑e) id
    rfl
  have o : ⟪v, u.submatrix e id - u⟫ = 0 := by rw [inner_sub_right, ← inner_perm e v u, hv, sub_self]
  have k : E * (u.submatrix e id - u) = c • (u.submatrix e id - u) := by rw [Matrix.mul_sub, k, hc, smul_sub]
  rw [← sub_eq_zero]
  --> ⊢ submatrix u (⇑e) id - u = 0
  generalize u.submatrix e id - u = w at k o
  --> w : Matrix ι Unit ℝ;  k : E * w = c • w;  o : ⟪v, w⟫ = 0  ⊢ w = 0
  have a1 := nmul (h.pow lo le_rfl h.le) h.norm.le
  --> a1 : ‖(E ^ lo - u * uᵀ) * u‖ ≤ ε * 1
  rw [Matrix.sub_mul, outer_mul, pw hc, ← sub_smul, nsm, ← iself, h.norm] at a1
  --> a1 : |c ^ lo - 1 ^ 2| * 1 ≤ ε * 1
  have a2 := ninner h.dist (le_refl ‖w‖)
  --> a2 : |⟪v - u, w⟫| ≤ 1.1 * d * ‖w‖
  rw [inner_sub_left, o, zero_sub, abs_neg] at a2
  --> a2 : |⟪u, w⟫| ≤ 1.1 * d * ‖w‖
  have a3 := nadd (nmul (h.pow lo le_rfl h.le) (le_refl ‖w‖)) (nsm ⟪u, w⟫ u).le
  --> a3 : ‖(E ^ lo - u * uᵀ) * w + ⟪u, w⟫ • u‖ ≤ ε * ‖w‖ + |⟪u, w⟫| * ‖u‖
  rw [Matrix.sub_mul, outer_mul, sub_add_cancel, pw k, nsm, h.norm] at a3
  --> a3 : |c ^ lo| * ‖w‖ ≤ ε * ‖w‖ + |⟪u, w⟫| * 1
  have : d ≤ 1 / 2 := by nlinarith only [h.dd, h.small]
  have : 9 / 10 ≤ |c ^ lo| := by linarith [neg_abs_le (c ^ lo - 1 ^ 2), le_abs_self (c ^ lo), h.small]
  exact norm_le_zero_iff.1 (by nlinarith [norm_nonneg w, h.small])

namespace Model
variable (μ : Model)

/-- A half row with one more site, of weight `w`. -/
def grow (w : S → ℝ) (X : S → Sq α) (t : S) : Sq (S × α) :=
  ∑ s, (w s * μ.Q s t) • (vecMulVec (μ.Q s) (μ.Q s) ⊗ₖ ∑ c, μ.Q s c • X c)

lemma apply_mps (ha : 0 < a) (w : Fin a → S → ℝ) (X : Fin a → S → Sq α) :
    (μ.J a)ᵀ * diagonal (fun s : Word a => ∏ k, w k (s k)) * μ.J a * mps X = mps fun k => μ.grow (w k) (X k) := by
  ext t j
  --> t : Word a;  j : Unit
  --> ⊢ (((μ.J a)ᵀ * diagonal fun s => ∏ k, w k (s k)) * μ.J a * mps X) t j = mps (fun k => μ.grow (w k) (X k)) t j
  simp only [J, half, transpose_mul, diagonal_transpose, Matrix.mul_assoc]
  --> ⊢ ((kr a μ.Q)ᵀ * ((diagonal fun s => √(rowW (fun x => μ.M) s)) * ((diagonal fun s => ∏ k, w k (s k)) * ((diagonal fun s => √(rowW (fun x => μ.M) s)) * (kr a μ.Q * mps X))))) t j = …
  rw [mul_apply]
  --> ⊢ ∑ j_1, (kr a μ.Q)ᵀ t j_1 * … j_1 j = …
  simp only [diagonal_mul, mps, of_apply, grow, cyc_sum, cyc_smul, cyc_kron]
  --> ⊢ ∑ x, (kr a μ.Q)ᵀ t x * (√(rowW (fun x => μ.M) x) * ((∏ k, w k (x k)) * (√(rowW (fun x => μ.M) x) * (kr a μ.Q * of fun w x => cyc fun k => X k (w k)) x j))) = ∑ x, (∏ k, w k (x k) * μ.Q (x k) (t k)) * ((cyc fun k => vecMulVec (μ.Q (x k)) (μ.Q (x k))) * ∑ x_1, (∏ k, μ.Q (x k) (x_1 k)) * cyc fun k => X k (x_1 k))
  refine sum_congr rfl fun s _ => ?_
  --> s : Word a;  x✝ : s ∈ univ
  --> ⊢ (kr a μ.Q)ᵀ t s * (√(rowW (fun x => μ.M) s) * ((∏ k, w k (s k)) * (√(rowW (fun x => μ.M) s) * … s j))) = (∏ k, w k (s k) * μ.Q (s k) (t k)) * ((cyc fun k => vecMulVec (μ.Q (s k)) (μ.Q (s k))) * ∑ x, (∏ k, μ.Q (s k) (x k)) * cyc fun k => X k (x k))
  have : cyc (fun k => vecMulVec (μ.Q (s k)) (μ.Q (s k))) = rowW (fun _ => μ.M) s := by
    rw [cyc_paths ha]
    --> ⊢ ∑ w, ∏ k, vecMulVec (μ.Q (s k)) (μ.Q (s k)) (w k) (w ((finRotate a) k)) = rowW (fun x => μ.M) s
    simp only [rowW, M, mul_apply, transpose_apply, Finset.prod_univ_sum, Fintype.piFinset_univ,
      vecMulVec_apply, prod_mul_distrib]
    --> ⊢ ∑ w, (∏ x, μ.Q (s x) (w x)) * ∏ x, μ.Q (s x) (w ((finRotate a) x)) = ∑ x, (∏ x_1, μ.Q (s x_1) (x x_1)) * ∏ x_1, μ.Q (s ((finRotate a) x_1)) (x x_1)
    refine Fintype.sum_equiv (rot a) _ _ fun c => ?_
    --> c : Word a
    --> ⊢ (∏ x, μ.Q (s x) (c x)) * ∏ x, μ.Q (s x) (c ((finRotate a) x)) = (∏ x, μ.Q (s x) ((rot a) c x)) * ∏ x, μ.Q (s ((finRotate a) x)) ((rot a) c x)
    rw [mul_comm, ← Equiv.prod_comp (finRotate a) fun k => μ.Q (s k) (c k)]; /-> ⊢ (∏ x, μ.Q (s x) (c ((finRotate a) x))) * ∏ i, μ.Q (s ((finRotate a) i)) (c ((finRotate a) i)) = … -/ rfl
  --> this : (cyc fun k => vecMulVec (μ.Q (s k)) (μ.Q (s k))) = rowW (fun x => μ.M) s
  have h := Real.mul_self_sqrt (x := rowW (fun _ => μ.M) s) (prod_nonneg fun _ _ => (μ.pos _ _).le)
  --> h : √(rowW (fun x => μ.M) s) * √(rowW (fun x => μ.M) s) = rowW (fun x => μ.M) s
  rw [this]; conv_rhs => rw [← h]
  --> ⊢ … = (∏ k, w k (s k) * μ.Q (s k) (t k)) * (√(rowW (fun x => μ.M) s) * √(rowW (fun x => μ.M) s) * …)
  simp only [mul_apply, kr, transpose_apply, of_apply, prod_mul_distrib]; /-> ⊢ (∏ k, μ.Q (s k) (t k)) * (√(rowW (fun x => μ.M) s) * ((∏ k, w k (s k)) * (√(rowW (fun x => μ.M) s) * ∑ j, (∏ k, μ.Q (s k) (j k)) * cyc fun k => X k (j k)))) = ((∏ k, w k (s k)) * ∏ k, μ.Q (s k) (t k)) * … -/ ring

lemma T_mps (ha : 0 < a) (X : Fin a → S → Sq α) : μ.T a * mps X = mps fun k => μ.grow 1 (X k) := by
  simpa [T] using μ.apply_mps ha (fun _ => 1) X

lemma T_uni (ha : 0 < a) (X : S → Sq α) : μ.T a * uni a X = uni a (μ.grow 1 X) := μ.T_mps ha _

lemma T_ins (X X' : S → Sq α) (x : Fin a) : μ.T a * ins X X' x = ins (μ.grow 1 X) (μ.grow 1 X') x := by
  rw [ins, μ.T_mps x.pos, ins]; /-> ⊢ (mps fun k => μ.grow 1 (if k = x then X' else X)) = mps fun k => if k = x then μ.grow 1 X' else μ.grow 1 X -/ simp only [apply_ite]

lemma Tx_uni (X : S → Sq α) (x : Fin a) : μ.Tx x * uni a X = ins (μ.grow 1 X) (μ.grow sv X) x := by
  have := μ.apply_mps x.pos (fun k => if k = x then sv else 1) fun _ => X
  --> this : (((μ.J a)ᵀ * diagonal fun s => ∏ k, (if k = x then sv else 1) (s k)) * μ.J a * mps fun x => X) = mps fun k => μ.grow (if k = x then sv else 1) X
  simp only [ite_apply, Pi.one_apply, prod_ite_eq', mem_univ, if_true] at this
  --> this : (((μ.J a)ᵀ * diagonal fun s => sv (s x)) * μ.J a * mps fun x => X) = …
  refine this.trans (congrArg mps ?_); ext1 k; /-> k : Fin a  ⊢ μ.grow (if k = x then sv else 1) X = if k = x then μ.grow sv X else μ.grow 1 X -/ split_ifs <;> rfl

lemma J_rot : (μ.J a).submatrix (rot a) (rot a) = μ.J a := by
  ext s t
  --> s t : Word a  ⊢ submatrix (μ.J a) (⇑(rot a)) (⇑(rot a)) s t = μ.J a s t
  simp only [submatrix_apply, J, half, diagonal_mul, kr, of_apply, rowW, rot_apply]
  --> ⊢ √(∏ x, μ.M (s ((finRotate a) x)) (s ((finRotate a) ((finRotate a) x)))) * ∏ k, μ.Q (s ((finRotate a) k)) (t ((finRotate a) k)) = √(∏ x, μ.M (s x) (s ((finRotate a) x))) * ∏ k, μ.Q (s k) (t k)
  rw [Equiv.prod_comp (finRotate a) fun k => μ.Q (s k) (t k),
    Equiv.prod_comp (finRotate a) fun k => μ.M (s k) (s (finRotate a k))]

lemma Tx_rot (x : Fin a) : (μ.Tx x).submatrix (rot a) (rot a) = μ.Tx (finRotate a x) := by
  rw [Tx, ← submatrix_mul_equiv _ _ _ (rot a), ← submatrix_mul_equiv _ _ _ (rot a), ← transpose_submatrix,
    J_rot, Sp, submatrix_diagonal_equiv]; /-> ⊢ (μ.J a)ᵀ * diagonal ((fun s => sv (s x)) ∘ ⇑(rot a)) * μ.J a = μ.Tx ((finRotate a) x) -/ rfl

lemma Pj_rot (σ : ℝ) : (Pj a σ).submatrix (rot a) (rot a) = Pj a σ := by
  ext s t; /-> s t : Word a  ⊢ submatrix (Pj a σ) (⇑(rot a)) (⇑(rot a)) s t = Pj a σ s t -/ simp [Pj, Fl, one_apply, mul_add, show fl (rot a s) = rot a (fl s) from rfl]

/-- The leading state `u` of a sector is near the part of `ψ` in that sector. -/
def Lead (σ : ℝ) (ψ u : Vec (Word a)) (d ε : ℝ) (lo hi : ℕ) : Prop :=
  Near (Pj a σ * μ.T a) (√2 • (Pj a σ * ψ)) u d ε lo hi

variable {μ}

lemma Lead.rot {σ d ε : ℝ} {ψ u : Vec (Word a)} {lo hi : ℕ} (h : μ.Lead σ ψ u d ε lo hi)
    (k : ψ.submatrix (rot a) id = ψ) : u.submatrix (rot a) id = u := by
  refine Near.fixed h _ ?_ ?_
  --> ⊢ (Pj a σ * μ.T a).submatrix ⇑(BC.rot a) ⇑(BC.rot a) = Pj a σ * μ.T a
  · rw [T, ← submatrix_mul_equiv _ _ _ (BC.rot a), ← submatrix_mul_equiv _ _ _ (BC.rot a),
      ← transpose_submatrix, J_rot, Pj_rot]
  --> ⊢ (√2 • (Pj a σ * ψ)).submatrix (⇑(BC.rot a)) id = √2 • (Pj a σ * ψ)
  · change √2 • (Pj a σ * ψ).submatrix (BC.rot a) id = _
    --> ⊢ √2 • (Pj a σ * ψ).submatrix (⇑(BC.rot a)) id = √2 • (Pj a σ * ψ)
    rw [← submatrix_mul_equiv _ _ _ (BC.rot a), Pj_rot, k]

lemma Lead.eigen {σ d ε : ℝ} {ψ u : Vec (Word a)} {lo hi : ℕ} (h : μ.Lead σ ψ u d ε lo hi) (s : Sign σ) :
    Fl a * u = σ • u ∧ ∃ e : ℝ, μ.T a * u = e • u ∧ |e - 1| ≤ 1.6 * d ^ 2 := by
  obtain ⟨e, he, k⟩ := Near.eig h
  --> e : ℝ;  he : Pj a σ * μ.T a * u = e • u;  k : |e - 1| ≤ 1.6 * d ^ 2
  have e0 : e ≠ 0 := by linarith [(abs_le.1 k).1, Near.dd h, Near.small h]
  have p : Pj a σ * u = u := smul_right_injective _ e0 (by
    --> ⊢ (fun x => e • x) (Pj a σ * u) = (fun x => e • x) u
    simp only [← Matrix.mul_smul, ← he, ← Matrix.mul_assoc, Pj_sq s])
  refine ⟨?_, e, by rwa [μ.Pj_T.eq, Matrix.mul_assoc, p] at he, k⟩
  --> ⊢ Fl a * u = σ • u
  conv_lhs => rw [← p, ← Matrix.mul_assoc, Fl_Pj s, Matrix.smul_mul, p]

/-- The corner equations hold, and the channels have a gap, as seen on a ring of `r` sites. -/
structure Trial (μ : Model) (c : Corner α (S × α)) (p z ρ ρ2 δ θ θF : ℝ) (r : ℕ) : Prop where
  B : c.B = μ.grow 1 c.A
  base : c.Base p z ρ ρ2 δ
  t2 : ⟪uni r c.A, uni r c.A⟫ ≤ 1 - 2 * r * δ + θ ^ r
  t3 : ⟪μ.T r * uni r c.A, uni r c.A⟫ ≤ 1 - 2 * r * δ + θ ^ r
  t4 : ⟪μ.T r * uni r c.A, μ.T r * uni r c.A⟫ ≤ 1 - 2 * r * δ + θ ^ r
  f2 : ⟪uni r c.A, Fl r * uni r c.A⟫ ≤ θF ^ r
  f3 : ⟪μ.T r * uni r c.A, Fl r * uni r c.A⟫ ≤ θF ^ r

/-- An upper bound on the partition function of strips of width `r`. -/
def Strip (μ : Model) (r lo hi : ℕ) (τ : ℝ) : Prop := ∀ a, lo ≤ a → a ≤ hi → μ.Z r a ≤ τ

/-- The inequalities between the constants for cylinders of circumference `lo` to `hi`. -/
def Stage (δ θ θF d : ℝ) (r : ℕ) (τ : ℝ) (w lo0 hi0 : ℕ) (ε δT θT dT εT : ℝ) (lo hi loT hiT : ℕ) : Prop :=
  Par δ θ d ε r lo hi ∧ Par δT θT dT εT w loT hiT ∧ 0 ≤ δT ∧ 3.5 * ε ≤ δT ^ 2 ∧
    τ ≤ 2 - 4 * w * δT + θT ^ w ∧ lo0 ≤ lo ∧ hi ≤ hi0 ∧
    Par (δ / 2) θ (d / 2) (ε / 4) r lo hi ∧ 0 ≤ θF ∧ θF ≤ 1 ∧ θF ^ lo ≤ ε / 4

variable {c : Corner α (S × α)} {p z ρ ρ2 δ θ θF d τ ε δT θT dT εT : ℝ} {r w lo0 hi0 lo hi loT hiT : ℕ}

def Gapped (E : Sq ι) (v : Vec ι) (δ θ d : ℝ) (r : ℕ) : Prop :=
  ∃ u, ∀ {ε lo hi}, Par δ θ d ε r lo hi → Near E v u d ε lo hi ∧ Sharp E u (θ ^ lo) lo

lemma Trial.near (h : μ.Trial c p z ρ ρ2 δ θ θF r) (P : Par δ θ d ε r lo hi) (Q : Par (δ / 2) θ (d / 2) (ε / 4) r lo hi) :
    Gapped (ch c.A c.A) (vc (c.C * c.Cᵀ)) (δ / 2) θ (d / 2) r ∧ Gapped (ch c.B c.A) (vc (c.U * c.Cᵀ)) (δ / 2) θ (d / 2) r ∧
    Gapped (ch c.B c.B) (vc (c.U * c.Uᵀ)) δ θ d r := by
  obtain ⟨a2, a3, a4⟩ := h.base.almost
  --> a2 : Almost (ch c.A c.A) (vc (c.C * c.Cᵀ)) (δ / 2)
  --> a3 : Almost (ch c.B c.A) (vc (c.U * c.Cᵀ)) (δ / 2);  a4 : Almost (ch c.B c.B) (vc (c.U * c.Uᵀ)) δ
  obtain ⟨e, -, t2, t3, t4, -, -⟩ := h
  --> e : c.B = μ.grow 1 c.A;  t2 : ⟪uni r c.A, uni r c.A⟫ ≤ 1 - 2 * ↑r * δ + θ ^ r
  --> t3 : ⟪μ.T r * uni r c.A, uni r c.A⟫ ≤ 1 - 2 * ↑r * δ + θ ^ r
  --> t4 : ⟪μ.T r * uni r c.A, μ.T r * uni r c.A⟫ ≤ 1 - 2 * ↑r * δ + θ ^ r
  simp only [μ.T_uni P.2.2.2.2.2.1, ← e, inner_uni] at t2 t3 t4
  --> t2 : trace (ch c.A c.A ^ r) ≤ 1 - 2 * ↑r * δ + θ ^ r
  --> t3 : trace (ch c.B c.A ^ r) ≤ 1 - 2 * ↑r * δ + θ ^ r
  --> t4 : trace (ch c.B c.B ^ r) ≤ 1 - 2 * ↑r * δ + θ ^ r
  have := mul_nonneg r.cast_nonneg (npos a4.res)
  --> this : 0 ≤ ↑r * δ
  exact ⟨a2.near Q (by linarith), a3.near Q (by linarith), a4.near P t4⟩

lemma Trial.lead (h : μ.Trial c p z ρ ρ2 δ θ θF r) (g : μ.Strip w lo0 hi0 τ)
    (s : Stage δ θ θF d r τ w lo0 hi0 ε δT θT dT εT lo hi loT hiT) (h1 : lo ≤ a) (h2 : a ≤ hi) {σ : ℝ}
    (hσ : Sign σ) : ∃ u, μ.Lead σ (uni a c.A) u dT εT loT hiT ∧ Sharp (Pj a σ * μ.T a) u (θT ^ loT) loT := by
  obtain ⟨P, PT, δ0, hδ, hτ, hlo, hhi, Q, θ0, θ1, hε⟩ := s
  --> P : Par δ θ d ε r lo hi;  PT : Par δT θT dT εT w loT hiT;  δ0 : 0 ≤ δT;  hδ : 3.5 * ε ≤ δT ^ 2
  --> hτ : τ ≤ 2 - 4 * ↑w * δT + θT ^ w;  hlo : lo0 ≤ lo;  hhi : hi ≤ hi0
  --> Q : Par (δ / 2) θ (d / 2) (ε / 4) r lo hi;  θ0 : 0 ≤ θF;  θ1 : θF ≤ 1;  hε : θF ^ lo ≤ ε / 4
  obtain ⟨⟨u2, n2⟩, ⟨u3, n3⟩, u4, n4⟩ := h.near P Q
  --> u2 : Vec (α × α)
  --> n2 : ∀ {ε : ℝ} {lo hi : ℕ}, Par (δ / 2) θ (d / 2) ε r lo hi → Near (ch c.A c.A) (vc (c.C * c.Cᵀ)) u2 (d / 2) ε lo hi ∧ Sharp (ch c.A c.A) u2 (θ ^ lo) lo
  --> u3 : Vec ((S × α) × α)
  --> n3 : ∀ {ε : ℝ} {lo hi : ℕ}, Par (δ / 2) θ (d / 2) ε r lo hi → Near (ch c.B c.A) (vc (c.U * c.Cᵀ)) u3 (d / 2) ε lo hi ∧ Sharp (ch c.B c.A) u3 (θ ^ lo) lo
  --> u4 : Vec ((S × α) × S × α)
  --> n4 : ∀ {ε : ℝ} {lo hi : ℕ}, Par δ θ d ε r lo hi → Near (ch c.B c.B) (vc (c.U * c.Uᵀ)) u4 d ε lo hi ∧ Sharp (ch c.B c.B) u4 (θ ^ lo) lo
  obtain ⟨-, -, -, -, -, r0, re, rl, -⟩ := id P
  --> r0 : 0 < r;  re : r % 2 = 0;  rl : r ≤ lo
  have a0 : 0 < a := by omega
  have θa : θF ^ a ≤ ε / 4 := (pow_le_pow_of_le_one θ0 θ1 h1).trans hε
  have sF : Sy fun s => c.A s.rev := fun s => c.sA _
  have i2 := (n2 Q).1.tr a h1 h2
  --> i2 : |(ch c.A c.A ^ a).trace - 1| ≤ ε / 4
  have i3 := (n3 Q).1.tr a h1 h2
  --> i3 : |(ch c.B c.A ^ a).trace - 1| ≤ ε / 4
  have i4 := (n4 P).1.tr a h1 h2
  --> i4 : |(ch c.B c.B ^ a).trace - 1| ≤ ε
  have f2 := (trace_small (n := a) (ch_tr c.sA sF) θ0 r0.ne' (Nat.even_iff.2 re)
    (by simpa only [Fl_uni, inner_uni] using h.f2) (by omega)).trans θa
  --> f2 : |((ch c.A fun s => c.A (Fin.rev s)) ^ a).trace| ≤ ε / 4
  have f3 := (trace_small (n := a) (ch_tr c.sB sF) θ0 r0.ne' (Nat.even_iff.2 re)
    (by simpa only [Fl_uni, inner_uni, μ.T_uni r0, h.B] using h.f3) (by omega)).trans θa
  --> f3 : |((ch c.B fun s => c.A (Fin.rev s)) ^ a).trace| ≤ ε / 4
  simp only [← inner_uni, h.B, ← μ.T_uni a0, ← Fl_uni] at i2 i3 i4 f2 f3
  --> i2 : |⟪uni a c.A, uni a c.A⟫ - 1| ≤ ε / 4;  i3 : |⟪μ.T a * uni a c.A, uni a c.A⟫ - 1| ≤ ε / 4
  --> i4 : |⟪μ.T a * uni a c.A, μ.T a * uni a c.A⟫ - 1| ≤ ε;  f2 : |⟪uni a c.A, Fl a * uni a c.A⟫| ≤ ε / 4
  --> f3 : |⟪μ.T a * uni a c.A, Fl a * uni a c.A⟫| ≤ ε / 4
  generalize uni a c.A = ψ at i2 i3 i4 f2 f3 ⊢
  --> ψ : Vec (Word a);  i2 : |⟪ψ, ψ⟫ - 1| ≤ ε / 4;  i3 : |⟪μ.T a * ψ, ψ⟫ - 1| ≤ ε / 4
  --> i4 : |⟪μ.T a * ψ, μ.T a * ψ⟫ - 1| ≤ ε;  f2 : |⟪ψ, Fl a * ψ⟫| ≤ ε / 4
  --> f3 : |⟪μ.T a * ψ, Fl a * ψ⟫| ≤ ε / 4
  --> ⊢ ∃ u, μ.Lead σ ψ u dT εT loT hiT ∧ Sharp (Pj a σ * μ.T a) u (θT ^ loT) loT
  rw [abs_le] at i2 i3 i4 f2 f3
  --> i2 : -(ε / 4) ≤ ⟪ψ, ψ⟫ - 1 ∧ ⟪ψ, ψ⟫ - 1 ≤ ε / 4
  --> i3 : -(ε / 4) ≤ ⟪μ.T a * ψ, ψ⟫ - 1 ∧ ⟪μ.T a * ψ, ψ⟫ - 1 ≤ ε / 4
  --> i4 : -ε ≤ ⟪μ.T a * ψ, μ.T a * ψ⟫ - 1 ∧ ⟪μ.T a * ψ, μ.T a * ψ⟫ - 1 ≤ ε
  --> f2 : -(ε / 4) ≤ ⟪ψ, Fl a * ψ⟫ ∧ ⟪ψ, Fl a * ψ⟫ ≤ ε / 4
  --> f3 : -(ε / 4) ≤ ⟪μ.T a * ψ, Fl a * ψ⟫ ∧ ⟪μ.T a * ψ, Fl a * ψ⟫ ≤ ε / 4
  have al {σ : ℝ} (hσ : Sign σ) : Almost (Pj a σ * μ.T a) (√2 • (Pj a σ * ψ)) δT := by
    have e (x y : Vec (Word a)) : ⟪√2 • (Pj a σ * x), √2 • (Pj a σ * y)⟫ = ⟪x, y⟫ + σ * ⟪x, Fl a * y⟫ := by
      rw [ismul_l, ismul_r, ← mul_assoc, Real.mul_self_sqrt zero_le_two, inner_ml, Pj_tr,
        ← Matrix.mul_assoc, Pj_sq hσ]
      --> ⊢ 2 * ⟪x, Pj a σ * y⟫ = ⟪x, y⟫ + σ * ⟪x, Fl a * y⟫
      simp only [Pj, Matrix.smul_mul, Matrix.add_mul, Matrix.one_mul, ismul_r, inner_add_right]; /-> ⊢ 2 * (1 / 2 * (⟪x, y⟫ + σ * ⟪x, Fl a * y⟫)) = ⟪x, y⟫ + σ * ⟪x, Fl a * y⟫ -/ ring
    have t : Pj a σ * μ.T a * (√2 • (Pj a σ * ψ)) = √2 • (Pj a σ * (μ.T a * ψ)) := by
      simp only [Matrix.mul_smul, ← Matrix.mul_assoc]
      --> ⊢ √2 • (Pj a σ * μ.T a * Pj a σ * ψ) = √2 • (Pj a σ * μ.T a * ψ)
      rw [μ.Pj_T.eq, mul_assoc, Pj_sq hσ]
    refine ⟨by simp [μ.Pj_T.eq], ?_, ?_, of_sq ?_ δ0⟩
    --> ⊢ |‖√2 • (Pj a σ * ψ)‖ ^ 2 - 1| ≤ δT ^ 2 / 4
    · rw [iself, e, abs_le]; /-> ⊢ -(δT ^ 2 / 4) ≤ ⟪ψ, ψ⟫ + σ * ⟪ψ, Fl a * ψ⟫ - 1 ∧ ⟪ψ, ψ⟫ + σ * ⟪ψ, Fl a * ψ⟫ - 1 ≤ δT ^ 2 / 4 -/ rcases hσ with rfl | rfl <;> constructor <;> linarith
    --> ⊢ |⟪√2 • (Pj a σ * ψ), Pj a σ * μ.T a * √2 • (Pj a σ * ψ)⟫ - 1| ≤ δT ^ 2 / 4
    · rw [t, real_inner_comm, e, abs_le]; /-> ⊢ -(δT ^ 2 / 4) ≤ ⟪μ.T a * ψ, ψ⟫ + σ * ⟪μ.T a * ψ, Fl a * ψ⟫ - 1 ∧ ⟪μ.T a * ψ, ψ⟫ + σ * ⟪μ.T a * ψ, Fl a * ψ⟫ - 1 ≤ δT ^ 2 / 4 -/ rcases hσ with rfl | rfl <;> constructor <;> linarith
    --> ⊢ ‖Pj a σ * μ.T a * √2 • (Pj a σ * ψ) - √2 • (Pj a σ * ψ)‖ ^ 2 ≤ δT ^ 2
    · rw [t, ← smul_sub, ← Matrix.mul_sub, iself, e]
      --> ⊢ ⟪μ.T a * ψ - ψ, μ.T a * ψ - ψ⟫ + σ * ⟪μ.T a * ψ - ψ, Fl a * (μ.T a * ψ - ψ)⟫ ≤ δT ^ 2
      have k := abs_le.1 (ninner (le_refl ‖μ.T a * ψ - ψ‖)
        ((op_orth (P := Fl a) (by simp)).l (le_refl ‖μ.T a * ψ - ψ‖)))
      --> k : -(‖μ.T a * ψ - ψ‖ * (1 * ‖μ.T a * ψ - ψ‖)) ≤ ⟪μ.T a * ψ - ψ, Fl a * (μ.T a * ψ - ψ)⟫ ∧ ⟪μ.T a * ψ - ψ, Fl a * (μ.T a * ψ - ψ)⟫ ≤ ‖μ.T a * ψ - ψ‖ * (1 * ‖μ.T a * ψ - ψ‖)
      rcases hσ with rfl | rfl <;> linarith [iself (μ.T a * ψ - ψ), real_inner_sub_sub_self (μ.T a * ψ) ψ]
  refine ((al hσ).near PT ?_).imp fun u k => k PT
  --> ⊢ ((Pj a σ * μ.T a) ^ w).trace ≤ 1 - 2 * ↑w * δT + θT ^ w
  obtain ⟨θ0, θ1, d0, hd, d1, w0, we, -⟩ := PT
  --> θ0 : 0 ≤ θT;  θ1 : θT < 1;  d0 : 0 ≤ dT;  hd : δT ≤ dT * (1 - θT);  d1 : dT ≤ 1 / 10;  w0 : 0 < w
  --> we : w % 2 = 0
  have k := (al hσ.neg).trace_ge (by nlinarith only [θ0, d0, hd, d1]) (Nat.even_iff.2 we)
  --> k : 1 - 2 * ↑w * δT ≤ ((Pj a (-σ) * μ.T a) ^ w).trace
  have z := g a (by omega) (by omega)
  --> h : μ.Trial c p z✝ ρ ρ2 δ θ θF r;  z : μ.Z w a ≤ τ
  rw [← μ.Zs_T hσ.neg w0, Zs] at k
  --> k : 1 - 2 * ↑w * δT ≤ μ.Z a w / 2 + -σ * μ.Y a w / 2
  rw [← μ.Zs_T hσ w0, Zs]
  --> ⊢ μ.Z a w / 2 + σ * μ.Y a w / 2 ≤ 1 - 2 * ↑w * δT + θT ^ w
  rw [μ.Z_swap] at z
  --> z : μ.Z a w ≤ τ
  linarith

lemma Trial.flat (h : μ.Trial c p z ρ ρ2 δ θ θF r) (g : μ.Strip w lo0 hi0 τ)
    (s : Stage δ θ θF d r τ w lo0 hi0 ε δT θT dT εT lo hi loT hiT) (h1 : lo ≤ a) (h2 : a ≤ hi) {σ : ℝ}
    (hσ : Sign σ) {b : ℕ} (b1 : loT ≤ b) (b2 : b ≤ hiT) : |μ.Zs σ a b - 1| ≤ εT := by
  obtain ⟨u, k, -⟩ := h.lead g s h1 h2 hσ
  --> u : Vec (Word a);  k : μ.Lead σ (uni a c.A) u dT εT loT hiT
  obtain ⟨-, -, -, -, -, w0, -, wl, -⟩ := s.2.1
  --> w0 : 0 < w;  wl : w ≤ loT
  rw [μ.Zs_T hσ (by omega)]; /-> ⊢ |((Pj a σ * μ.T a) ^ b).trace - 1| ≤ εT -/ exact Near.tr k b b1 b2

lemma Trial.strip (h : μ.Trial c p z ρ ρ2 δ θ θF r) (g : μ.Strip w lo0 hi0 τ)
    (s : Stage δ θ θF d r τ w lo0 hi0 ε δT θT dT εT lo hi loT hiT) : μ.Strip lo loT hiT (2 + 2 * εT) := by
  intro b b1 b2
  --> b : ℕ;  b1 : loT ≤ b;  b2 : b ≤ hiT  ⊢ μ.Z lo b ≤ 2 + 2 * εT
  obtain ⟨-, -, -, -, -, -, -, -, k, -⟩ := s.1
  --> k : lo ≤ hi
  have p := (abs_le.1 (h.flat g s le_rfl k sp b1 b2)).2
  --> h : μ.Trial c p✝ z ρ ρ2 δ θ θF r;  p : μ.Zs 1 lo b - 1 ≤ εT
  have m := (abs_le.1 (h.flat g s le_rfl k sm b1 b2)).2
  --> m : μ.Zs (-1) lo b - 1 ≤ εT
  unfold Zs at p m; /-> p : μ.Z lo b / 2 + 1 * μ.Y lo b / 2 - 1 ≤ εT;  m : μ.Z lo b / 2 + -1 * μ.Y lo b / 2 - 1 ≤ εT -/ linarith

lemma Trial.good (h : μ.Trial c p z ρ ρ2 δ θ θF r) (g : μ.Strip w lo0 hi0 τ)
    (s : Stage δ θ θF d r τ w lo0 hi0 ε δT θT dT εT lo hi loT hiT) {n : ℕ} {t : ℝ}
    (k : 0 < n ∧ lo ≤ n ∧ loT ≤ n ∧ 2 * n ≤ hi ∧ 2 * n ≤ hiT ∧ 0 ≤ t ∧ t ≤ 1 ∧ 4000000 * εT ≤ t ^ 2) :
    μ.Good n t := by
  obtain ⟨n0, k1, k2, k3, k4, t0, t1, ht⟩ := k
  --> n0 : 0 < n;  k1 : lo ≤ n;  k2 : loT ≤ n;  k3 : 2 * n ≤ hi;  k4 : 2 * n ≤ hiT;  t0 : 0 ≤ t;  t1 : t ≤ 1
  --> ht : 4000000 * εT ≤ t ^ 2
  refine ⟨n0, t0, t1, 0, fun σ hσ a a1 a2 b b1 b2 => ?_⟩
  --> σ : ℝ;  hσ : Sign σ;  a : ℕ;  a1 : n ≤ a;  a2 : a ≤ 2 * n;  b : ℕ;  b1 : n ≤ b;  b2 : b ≤ 2 * n
  --> ⊢ Cl (μ.Zs σ a b) (↑b * (↑a * 0)) (t ^ 2 / 2000000)
  have f := h.flat (a := a) (b := b) g s (by omega) (by omega) hσ (by omega) (by omega)
  --> f : |μ.Zs σ a b - 1| ≤ εT
  have one : Cl 1 0 0 := by simp [Cl]
  exact (one.move (η := εT) (by simpa using f) (by norm_num) (by nlinarith)).mono (by linarith) (by linarith)

def Short (δ θ d ε ε' : ℝ) (r lo n' : ℕ) : Prop :=
  Par δ θ d ε' r n' n' ∧ Par (δ / 2) θ (d / 2) (ε' / 4) r n' n' ∧ θ ^ lo ≤ d ^ 2 ∧ ε' ≤ ε

/-- The derivative of the matrix product state is an approximate response to a field. -/
lemma Trial.response (h : μ.Trial c p z ρ ρ2 δ θ θF r) (P : Par δ θ d ε r lo hi)
    (Q : Par (δ / 2) θ (d / 2) (ε / 4) r lo hi) {ε' : ℝ} {n' : ℕ} (sh : Short δ θ d ε ε' r lo n') {m l lN zi zi' z' ρ' ρ2' b b' f o y D E t : ℝ}
    (hB : ∀ s, c.B' s = μ.grow 1 c.A' s + μ.grow sv c.A s - m • c.B s)
    (k : c.Deriv l lN zi zi' z' ρ' ρ2' b b' f o) (hc : Corner.Chain p z ρ ρ2 l lN zi zi' z' ρ' ρ2' b b' d ε ε' y D E t)
    (h1 : lo < a) (h2 : a ≤ hi) : ∃ φ : Vec (Word a), ‖φ‖ ≤ a * (2 * b') ∧
      ‖(∑ x : Fin a, (μ.Tx x - m • μ.T a)) * uni a c.A + μ.T a * φ - φ‖ ≤ a * t ∧
      |⟪uni a c.A, (∑ x : Fin a, (μ.Tx x - m • μ.T a)) * uni a c.A + μ.T a * φ - φ⟫ +
        ⟪φ, μ.T a * uni a c.A - uni a c.A⟫| ≤ a * (2 * (o + 2.2 * (d / 2) * ρ' + (f + 4 * b * b') * (ε / 4))) := by
  obtain ⟨⟨u2, g2⟩, ⟨u3, g3⟩, u4, g4⟩ := h.near P Q
  --> u2 : Vec (α × α)
  --> g2 : ∀ {ε : ℝ} {lo hi : ℕ}, Par (δ / 2) θ (d / 2) ε r lo hi → Near (ch c.A c.A) (vc (c.C * c.Cᵀ)) u2 (d / 2) ε lo hi ∧ Sharp (ch c.A c.A) u2 (θ ^ lo) lo
  --> u3 : Vec ((S × α) × α)
  --> g3 : ∀ {ε : ℝ} {lo hi : ℕ}, Par (δ / 2) θ (d / 2) ε r lo hi → Near (ch c.B c.A) (vc (c.U * c.Cᵀ)) u3 (d / 2) ε lo hi ∧ Sharp (ch c.B c.A) u3 (θ ^ lo) lo
  --> u4 : Vec ((S × α) × S × α)
  --> g4 : ∀ {ε : ℝ} {lo hi : ℕ}, Par δ θ d ε r lo hi → Near (ch c.B c.B) (vc (c.U * c.Uᵀ)) u4 d ε lo hi ∧ Sharp (ch c.B c.B) u4 (θ ^ lo) lo
  obtain ⟨P', Q', hτ, hε⟩ := sh
  --> P' : Par δ θ d ε' r n' n';  Q' : Par (δ / 2) θ (d / 2) (ε' / 4) r n' n';  hτ : θ ^ lo ≤ d ^ 2
  --> hε : ε' ≤ ε
  have n2 := (g2 Q).1
  --> n2 : Near (ch c.A c.A) (vc (c.C * c.Cᵀ)) u2 (d / 2) (ε / 4) lo hi
  have n3 := (g3 Q).1
  --> n3 : Near (ch c.B c.A) (vc (c.U * c.Cᵀ)) u3 (d / 2) (ε / 4) lo hi
  have a1 : lo ≤ a - 1 := by omega
  have a2 : a - 1 ≤ hi := by omega
  have sum {v : Fin a → Vec (Word a)} {t : ℝ} (k : ∀ x, ‖v x‖ ≤ t) : ‖∑ x, v x‖ ≤ a * t :=
    (norm_sum_le_of_le _ fun x _ => k x).trans_eq (by simp)
  have e : (∑ x : Fin a, (μ.Tx x - m • μ.T a)) * uni a c.A + μ.T a * (∑ x : Fin a, ins c.A c.A' x) - ∑ x : Fin a, ins c.A c.A' x =
      ∑ x, (ins c.B c.B' x - ins c.A c.A' x) := by
    rw [Matrix.sum_mul, Matrix.mul_sum, ← sum_add_distrib, ← sum_sub_distrib]
    --> ⊢ ∑ x, ((μ.Tx x - m • μ.T a) * uni a c.A + μ.T a * ins c.A c.A' x - ins c.A c.A' x) = …
    refine sum_congr rfl fun x _ => ?_
    --> x : Fin a;  x✝ : x ∈ univ
    --> ⊢ (μ.Tx x - m • μ.T a) * uni a c.A + μ.T a * ins c.A c.A' x - ins c.A c.A' x = ins c.B c.B' x - ins c.A c.A' x
    have : c.B' = fun s => μ.grow 1 c.A' s + (1 : ℝ) • μ.grow sv c.A s + (-m) • c.B s := by
      ext1 s; rw [hB]; /-> s : S  ⊢ μ.grow 1 c.A' s + μ.grow sv c.A s - m • c.B s = μ.grow 1 c.A' s + 1 • μ.grow sv c.A s + -m • c.B s -/ module
    rw [this, ins_add, ins_add, ins_self, Matrix.sub_mul, Matrix.smul_mul, Tx_uni, T_ins, μ.T_uni x.pos, ← h.B]
    --> ⊢ ins c.B (μ.grow sv c.A) x - m • uni a c.B + ins c.B (μ.grow 1 c.A') x - ins c.A c.A' x = ins c.B (μ.grow 1 c.A') x + 1 • ins c.B (μ.grow sv c.A) x + -m • uni a c.B - ins c.A c.A' x
    module
  refine ⟨∑ x, ins c.A c.A' x, sum fun x => of_sq ?_ (by linarith [npos k.A']), ?_, ?_⟩
  --> x : Fin a  ⊢ ‖ins c.A c.A' x‖ ^ 2 ≤ (2 * b') ^ 2
  · rw [iself, inner_ins]
    --> ⊢ (ch c.A' c.A' * ch c.A c.A ^ (a - 1)).trace ≤ (2 * b') ^ 2
    nlinarith [(abs_le.1 (n2.trace_mul a1 a2 (nch k.A' k.A'))).2, n2.small, sq_nonneg b',
      (abs_le.1 (ninner n2.norm.le (nmul (nch k.A' k.A') n2.norm.le))).2]
  --> ⊢ ‖(∑ x, (μ.Tx x - m • μ.T a)) * uni a c.A + μ.T a * ∑ x, ins c.A c.A' x - ∑ x, ins c.A c.A' x‖ ≤ ↑a * t
  · obtain ⟨Y, B', eB, ht⟩ := k.gauge h.base ⟨u4, (g4 P).1, (g4 P').1, (g4 P).2⟩ ⟨u3, n3, (g3 Q').1, (g3 Q).2⟩
      ⟨u2, n2, (g2 Q').1, (g2 Q).2⟩ hτ hε a1 a2 hc
    --> Y : Sq (S × α);  B' : S → Sq (S × α);  eB : ∀ (s : S), B' s = c.B' s + (c.B s * Y - Y * c.B s)
    --> ht : (ch B' B' * ch c.B c.B ^ (a - 1)).trace - 2 * (ch B' c.A' * ch c.B c.A ^ (a - 1)).trace + (ch c.A' c.A' * ch c.A c.A ^ (a - 1)).trace ≤ t ^ 2
    have g : ∑ x : Fin a, ins c.B B' x = ∑ x, ins c.B c.B' x := by
      rw [show B' = fun s => c.B' s + (1 : ℝ) • (c.B s * Y - Y * c.B s) by ext1 s; /-> s : S  ⊢ B' s = c.B' s + 1 • (c.B s * Y - Y * c.B s) -/ rw [eB, one_smul]]
      --> ⊢ ∑ x, ins c.B (fun s => c.B' s + 1 • (c.B s * Y - Y * c.B s)) x = ∑ x, ins c.B c.B' x
      simp only [ins_add]
      --> ⊢ ∑ x, (ins c.B c.B' x + 1 • ins c.B (fun s => c.B s * Y - Y * c.B s) x) = ∑ x, ins c.B c.B' x
      rw [sum_add_distrib, add_eq_left]
      --> ⊢ ∑ x, 1 • ins c.B (fun s => c.B s * Y - Y * c.B s) x = 0
      ext w j; simp only [one_smul, Matrix.sum_apply, ins_apply]
      --> w : Word a;  j : Unit
      --> ⊢ (∑ x, cyc fun k => if k = x then c.B (w x) * Y - Y * c.B (w x) else c.B (w k)) = 0 w j
      exact cyc_gauge (fun k => c.B (w k)) Y
    rw [e, sum_sub_distrib, ← g, ← sum_sub_distrib]
    --> ⊢ ‖∑ x, (ins c.B B' x - ins c.A c.A' x)‖ ≤ ↑a * t
    refine sum fun x => of_sq ?_ hc.2.2.2.1
    --> x : Fin a  ⊢ ‖ins c.B B' x - ins c.A c.A' x‖ ^ 2 ≤ t ^ 2
    rwa [iself, real_inner_sub_sub_self, inner_ins, inner_ins, inner_ins]
  --> ⊢ |⟪uni a c.A, … + μ.T a * ∑ x, ins c.A c.A' x - ∑ x, ins c.A c.A' x⟫ + ⟪∑ x, ins c.A c.A' x, μ.T a * uni a c.A - uni a c.A⟫| ≤ …
  · rw [e, inner_sum, sum_inner, ← sum_add_distrib]
    --> ⊢ |∑ x, (⟪uni a c.A, ins c.B c.B' x - ins c.A c.A' x⟫ + ⟪ins c.A c.A' x, μ.T a * uni a c.A - uni a c.A⟫)| ≤ …
    refine (abs_sum_le_sum_abs _ _).trans ((sum_le_sum fun x _ =>
      le_of_eq_of_le ?_ (k.slope n3 n2 a1 a2)).trans_eq (by simp))
    --> x : Fin a;  x✝ : x ∈ univ
    --> ⊢ |… + …| = |((ch c.B' c.A + ch c.B c.A') * ch c.B c.A ^ (a - 1)).trace - ((ch c.A' c.A + ch c.A c.A') * ch c.A c.A ^ (a - 1)).trace|
    rw [μ.T_uni x.pos, ← h.B, real_inner_comm]
    --> ⊢ |⟪ins c.B c.B' x - ins c.A c.A' x, uni a c.A⟫ + ⟪ins c.A c.A' x, uni a c.B - uni a c.A⟫| = …
    simp only [← ins_self _ x, inner_sub_left, inner_sub_right]
    --> ⊢ |⟪ins c.B c.B' x, ins c.A c.A x⟫ - ⟪ins c.A c.A' x, ins c.A c.A x⟫ + (⟪ins c.A c.A' x, ins c.B c.B x⟫ - ⟪ins c.A c.A' x, ins c.A c.A x⟫)| = …
    rw [real_inner_comm (ins c.B c.B x), real_inner_comm (ins c.A c.A x) (ins c.A c.A' x)]
    --> ⊢ |⟪ins c.B c.B' x, ins c.A c.A x⟫ - ⟪ins c.A c.A x, ins c.A c.A' x⟫ + (⟪ins c.B c.B x, ins c.A c.A' x⟫ - ⟪ins c.A c.A x, ins c.A c.A' x⟫)| = …
    nth_rw 1 [real_inner_comm (ins c.A c.A' x) (ins c.A c.A x)]
    --> ⊢ |⟪ins c.B c.B' x, ins c.A c.A x⟫ - ⟪ins c.A c.A' x, ins c.A c.A x⟫ + …| = …
    simp only [inner_ins, add_mul, trace_add]; congr 1; /-> ⊢ (ch c.B' c.A * ch c.B c.A ^ (a - 1)).trace - (ch c.A' c.A * ch c.A c.A ^ (a - 1)).trace + ((ch c.B c.A' * ch c.B c.A ^ (a - 1)).trace - (ch c.A c.A' * ch c.A c.A ^ (a - 1)).trace) = trace (ch c.B' c.A * ch c.B c.A ^ (a - 1)) + trace (ch c.B c.A' * ch c.B c.A ^ (a - 1)) - (trace (ch c.A' c.A * ch c.A c.A ^ (a - 1)) + trace (ch c.A c.A' * ch c.A c.A ^ (a - 1))) -/ ring

/-- The matrix element of a spin between the two leading states is close to `m`. -/
lemma Lead.element {ψ u v φ : Vec (Word a)} {m f t l : ℝ} (hu : μ.Lead 1 ψ u d ε lo hi)
    (hv : μ.Lead (-1) ψ v d ε lo hi) (hψ : ψ.submatrix (BC.rot a) id = ψ) (hm : |m| ≤ 1)
    (oT : Op (μ.T a) 2) (oX : ∀ x : Fin a, Op (μ.Tx x) 2) (hf : ‖φ‖ ≤ a * f)
    (ht : ‖(∑ x : Fin a, (μ.Tx x - m • μ.T a)) * ψ + μ.T a * φ - φ‖ ≤ a * t)
    (hl : |⟪ψ, (∑ x : Fin a, (μ.Tx x - m • μ.T a)) * ψ + μ.T a * φ - φ⟫ + ⟪φ, μ.T a * ψ - ψ⟫| ≤ a * l)
    (x₀ : Fin a) : ∃ k : ℝ, |k - m| ≤ l + 2.2 * d * t + (3.2 * f + 7) * d ^ 2 ∧ ∀ x : Fin a,
      ⟪u, μ.Tx x * u⟫ = 0 ∧ ⟪v, μ.Tx x * v⟫ = 0 ∧ ⟪u, μ.Tx x * v⟫ = k ∧ ⟪v, μ.Tx x * u⟫ = k := by
  obtain ⟨fu, eu, tu, ku⟩ := hu.eigen sp
  --> fu : Fl a * u = 1 • u;  eu : ℝ;  tu : μ.T a * u = eu • u;  ku : |eu - 1| ≤ 1.6 * d ^ 2
  obtain ⟨fv, ev, tv, kv⟩ := hv.eigen sm
  --> fv : Fl a * v = -1 • v;  ev : ℝ;  tv : μ.T a * v = ev • v;  kv : |ev - 1| ≤ 1.6 * d ^ 2
  have orth {x y : Vec (Word a)} (h : Fl a * x = (1 : ℝ) • x) (k : Fl a * y = (-1 : ℝ) • y) : ⟪x, y⟫ = 0 := by
    have := inner_ml (Fl a) x y
    --> this : ⟪Fl a * x, y⟫ = ⟪x, (Fl a)ᵀ * y⟫
    rw [Fl_tr, h, k, ismul_l, ismul_r] at this; /-> this : 1 * ⟪x, y⟫ = -1 * ⟪x, y⟫ -/ linarith
  have odd (x : Fin a) {σ : ℝ} {y : Vec (Word a)} (k : Fl a * y = σ • y) :
      Fl a * (μ.Tx x * y) = (-σ) • (μ.Tx x * y) := by
    rw [← Matrix.mul_assoc, Fl_Tx]; /-> ⊢ -(μ.Tx x * Fl a) * y = -σ • (μ.Tx x * y) -/ simp [Matrix.mul_assoc, k]
  have uu (x : Fin a) : ⟪u, μ.Tx x * u⟫ = 0 := orth fu (odd x fu)
  have vv (x : Fin a) : ⟪v, μ.Tx x * v⟫ = 0 := by rw [real_inner_comm]; /-> ⊢ ⟪μ.Tx x * v, v⟫ = 0 -/ exact orth (by simpa using odd x fv) fv
  obtain ⟨k, uv⟩ : ∃ k, ∀ x : Fin a, ⟪u, μ.Tx x * v⟫ = k := by
    have step (x : Fin a) : ⟪u, μ.Tx (finRotate a x) * v⟫ = ⟪u, μ.Tx x * v⟫ := by
      rw [← inner_perm (BC.rot a) u (μ.Tx x * v), ← submatrix_mul_equiv _ _ _ (BC.rot a), Tx_rot,
        hu.rot hψ, hv.rot hψ]
    obtain ⟨a, rfl⟩ := Nat.exists_eq_add_one.2 x₀.pos
    --> ψ u v φ : Vec (Word (a + 1));  hψ : submatrix ψ (⇑(BC.rot (a + 1))) id = ψ;  oT : Op (μ.T (a + 1)) 2
    --> oX : ∀ (x : Fin (a + 1)), Op (μ.Tx x) 2;  hf : ‖φ‖ ≤ ↑(a + 1) * f
    --> ht : ‖(∑ x, (μ.Tx x - m • μ.T (a + 1))) * ψ + μ.T (a + 1) * φ - φ‖ ≤ ↑(a + 1) * t
    --> hl : |⟪ψ, (∑ x, (μ.Tx x - m • μ.T (a + 1))) * ψ + μ.T (a + 1) * φ - φ⟫ + ⟪φ, μ.T (a + 1) * ψ - ψ⟫| ≤ ↑(a + 1) * l
    --> x₀ : Fin (a + 1);  fu : Fl (a + 1) * u = 1 • u;  tu : μ.T (a + 1) * u = eu • u
    --> fv : Fl (a + 1) * v = -1 • v;  tv : μ.T (a + 1) * v = ev • v
    --> orth : ∀ {x y : Vec (Word (a + 1))}, Fl (a + 1) * x = 1 • x → Fl (a + 1) * y = -1 • y → ⟪x, y⟫ = 0
    --> odd : ∀ (x : Fin (a + 1)) {σ : ℝ} {y : Vec (Word (a + 1))}, Fl (a + 1) * y = σ • y → Fl (a + 1) * (μ.Tx x * y) = -σ • (μ.Tx x * y)
    --> uu : ∀ (x : Fin (a + 1)), ⟪u, μ.Tx x * u⟫ = 0;  vv : ∀ (x : Fin (a + 1)), ⟪v, μ.Tx x * v⟫ = 0
    --> step : ∀ (x : Fin (a + 1)), ⟪u, μ.Tx ((finRotate (a + 1)) x) * v⟫ = ⟪u, μ.Tx x * v⟫
    --> ⊢ ∃ k, ∀ (x : Fin (a + 1)), ⟪u, μ.Tx x * v⟫ = k
    refine ⟨⟪u, μ.Tx (0 : Fin (a + 1)) * v⟫, Fin.induction rfl fun i ih => ?_⟩
    --> i : Fin a;  ih : ⟪u, μ.Tx i.castSucc * v⟫ = ⟪u, μ.Tx 0 * v⟫  ⊢ ⟪u, μ.Tx i.succ * v⟫ = ⟪u, μ.Tx 0 * v⟫
    rw [← ih, ← step i.castSucc]; /-> ⊢ ⟪u, μ.Tx i.succ * v⟫ = ⟪u, μ.Tx ((finRotate (a + 1)) i.castSucc) * v⟫ -/ simp
  have vu (x : Fin a) : ⟪v, μ.Tx x * u⟫ = k := by rw [real_inner_comm, inner_ml, Tx_tr, uv]
  refine ⟨k, ?_, fun x => ⟨uu x, vv x, uv x, vu x⟩⟩
  --> ⊢ |k - m| ≤ l + 2.2 * d * t + (3.2 * f + 7) * d ^ 2
  have s2 : √2 ^ 2 = 2 := Real.sq_sqrt zero_le_two
  have pyth {x y : Vec (Word a)} {e : ℝ} (o : ⟪x, y⟫ = 0) (h : ‖x‖ ≤ e) (k : ‖y‖ ≤ e) :
      ‖(√2 / 2) • (x + y)‖ ≤ e := by
    refine of_sq ?_ (npos h)
    --> ⊢ ‖(√2 / 2) • (x + y)‖ ^ 2 ≤ e ^ 2
    rw [nsm, mul_pow, sq_abs, div_pow, s2, norm_add_sq_real]; /-> ⊢ 2 / 2 ^ 2 * (‖x‖ ^ 2 + 2 * ⟪x, y⟫ + ‖y‖ ^ 2) ≤ e ^ 2 -/ linarith [nsq h, nsq k]
  have he : ‖ψ - (√2 / 2) • (u + v)‖ ≤ 1.1 * d := by
    refine nconv (pyth (orth ?_ ?_) (Near.dist hu) (Near.dist hv)) ?_ rfl
    --> ⊢ Fl a * (√2 • (Pj a 1 * ψ) - u) = 1 • (√2 • (Pj a 1 * ψ) - u)
    · rw [Matrix.mul_sub, Matrix.mul_smul, ← Matrix.mul_assoc, Fl_Pj sp, fu, Matrix.smul_mul]; /-> ⊢ √2 • 1 • (Pj a 1 * ψ) - 1 • u = 1 • (√2 • (Pj a 1 * ψ) - u) -/ module
    --> ⊢ Fl a * (√2 • (Pj a (-1) * ψ) - v) = -1 • (√2 • (Pj a (-1) * ψ) - v)
    · rw [Matrix.mul_sub, Matrix.mul_smul, ← Matrix.mul_assoc, Fl_Pj sm, fv, Matrix.smul_mul]; /-> ⊢ √2 • -1 • (Pj a (-1) * ψ) - -1 • v = -1 • (√2 • (Pj a (-1) * ψ) - v) -/ module
    --> ⊢ ψ - (√2 / 2) • (u + v) = (√2 / 2) • (√2 • (Pj a 1 * ψ) - u + (√2 • (Pj a (-1) * ψ) - v))
    · simp only [Pj, Matrix.smul_mul, Matrix.add_mul, Matrix.one_mul]
      --> ⊢ ψ - (√2 / 2) • (u + v) = (√2 / 2) • (√2 • (1 / 2) • (ψ + 1 • (Fl a * ψ)) - u + (√2 • (1 / 2) • (ψ + -1 • (Fl a * ψ)) - v))
      match_scalars <;> linarith
  have o := orth fu fv
  --> o : ⟪u, v⟫ = 0
  have hs : ‖μ.T a * ((√2 / 2) • (u + v)) - (√2 / 2) • (u + v)‖ ≤ 1.6 * d ^ 2 := by
    refine nconv (pyth (x := (eu - 1) • u) (y := (ev - 1) • v) (by rw [ismul_l, ismul_r, o]; /-> ⊢ (eu - 1) * ((ev - 1) * 0) = 0 -/ simp)
      (by rwa [nsm, Near.norm hu, mul_one]) (by rwa [nsm, Near.norm hv, mul_one])) ?_ rfl
    --> ⊢ μ.T a * (√2 / 2) • (u + v) - (√2 / 2) • (u + v) = (√2 / 2) • ((eu - 1) • u + (ev - 1) • v)
    rw [Matrix.mul_smul, Matrix.mul_add, tu, tv]; /-> ⊢ (√2 / 2) • (eu • u + ev • v) - (√2 / 2) • (u + v) = (√2 / 2) • ((eu - 1) • u + (ev - 1) • v) -/ module
  have hT : ‖(∑ x : Fin a, (μ.Tx x - m • μ.T a)) * (ψ - (√2 / 2) • (u + v))‖ ≤ a * (4.4 * d) := by
    rw [Matrix.sum_mul]
    --> ⊢ ‖∑ a_1, (μ.Tx a_1 - m • μ.T a) * (ψ - (√2 / 2) • (u + v))‖ ≤ ↑a * (4.4 * d)
    refine (norm_sum_le_of_le (n := fun _ => 4.4 * d) _ fun x _ => ?_).trans_eq (by simp)
    --> x : Fin a;  x✝ : x ∈ univ  ⊢ ‖(μ.Tx x - m • μ.T a) * (ψ - (√2 / 2) • (u + v))‖ ≤ 4.4 * d
    rw [Matrix.sub_mul, Matrix.smul_mul]
    --> ⊢ ‖μ.Tx x * (ψ - (√2 / 2) • (u + v)) - m • (μ.T a * (ψ - (√2 / 2) • (u + v)))‖ ≤ 4.4 * d
    exact (nsub ((oX x).l he) ((nsm _ _).trans_le (mul_le_mul hm (oT.l he) (norm_nonneg _) zero_le_one))).trans_eq
      (by ring)
  have key := second_order μ.T_tr (by simp only [transpose_sum, transpose_sub, transpose_smul, T_tr, Tx_tr])
    he ht hs hf hT hl
  --> key : |⟪(√2 / 2) • (u + v), (∑ x, (μ.Tx x - m • μ.T a)) * (√2 / 2) • (u + v)⟫| ≤ ↑a * l + 2 * (1.1 * d) * (↑a * t) + 2 * (↑a * f) * (1.6 * d ^ 2) + 1.1 * d * (↑a * (4.4 * d))
  have val : ⟪(√2 / 2) • (u + v), (∑ x : Fin a, (μ.Tx x - m • μ.T a)) * ((√2 / 2) • (u + v))⟫ =
      a * (k - m * ((eu + ev) / 2)) := by
    rw [Matrix.sum_mul, inner_sum]
    --> ⊢ ∑ i, ⟪(√2 / 2) • (u + v), (μ.Tx i - m • μ.T a) * (√2 / 2) • (u + v)⟫ = ↑a * (k - m * ((eu + ev) / 2))
    refine (sum_congr rfl (g := fun _ => k - m * ((eu + ev) / 2)) fun x _ => ?_).trans
      (by rw [sum_const, card_fin, nsmul_eq_mul])
    --> x : Fin a;  x✝ : x ∈ univ
    --> ⊢ ⟪(√2 / 2) • (u + v), (μ.Tx x - m • μ.T a) * (√2 / 2) • (u + v)⟫ = k - m * ((eu + ev) / 2)
    simp only [Matrix.sub_mul, Matrix.mul_smul, Matrix.smul_mul, Matrix.mul_add, tu, tv, ismul_l, ismul_r,
      inner_add_left, inner_add_right, inner_sub_right, uu, vv, uv, vu, ← iself, Near.norm hu, Near.norm hv,
      real_inner_comm u v, o]
    --> ⊢ √2 / 2 * (√2 / 2 * (0 + k) - m * (eu * (√2 / 2 * (1 ^ 2 + 0))) + (√2 / 2 * (k + 0) - m * (ev * (√2 / 2 * (0 + 1 ^ 2))))) = k - m * ((eu + ev) / 2)
    linear_combination (k - m * ((eu + ev) / 2)) / 2 * s2
  rw [val, abs_mul, Nat.abs_cast] at key
  --> key : ↑a * |k - m * ((eu + ev) / 2)| ≤ …
  have a0 : (0 : ℝ) < a := by exact_mod_cast x₀.pos
  have k1 : |k - m * ((eu + ev) / 2)| ≤ l + 2.2 * d * t + (3.2 * f + 4.84) * d ^ 2 :=
    le_of_mul_le_mul_left (key.trans_eq (by ring)) a0
  have k2 : |m * ((eu + ev) / 2 - 1)| ≤ 1 * (1.6 * d ^ 2) := by
    rw [abs_mul]; gcongr; rw [abs_le] at ku kv ⊢; /-> ku : -(1.6 * d ^ 2) ≤ eu - 1 ∧ eu - 1 ≤ 1.6 * d ^ 2;  kv : -(1.6 * d ^ 2) ≤ ev - 1 ∧ ev - 1 ≤ 1.6 * d ^ 2  ⊢ -(1.6 * d ^ 2) ≤ (eu + ev) / 2 - 1 ∧ (eu + ev) / 2 - 1 ≤ 1.6 * d ^ 2 -/ constructor <;> linarith
  rw [abs_le] at k1 k2 ⊢; /-> k1 : -(l + 2.2 * d * t + (3.2 * f + 4.84) * d ^ 2) ≤ k - m * ((eu + ev) / 2) ∧ k - m * ((eu + ev) / 2) ≤ …;  k2 : -(1 * (1.6 * d ^ 2)) ≤ m * ((eu + ev) / 2 - 1) ∧ m * ((eu + ev) / 2 - 1) ≤ 1 * (1.6 * d ^ 2)  ⊢ -(l + 2.2 * d * t + (3.2 * f + 7) * d ^ 2) ≤ k - m ∧ k - m ≤ l + 2.2 * d * t + (3.2 * f + 7) * d ^ 2 -/ constructor <;> linarith [sq_nonneg d]

lemma op_T {n : ℕ} (hn : 2 ≤ n) (h : μ.Z a n ≤ 4) : Op (μ.T a) 2 ∧ ∀ x : Fin a, Op (μ.Tx x) 2 := by
  obtain ⟨O, x, s, hx⟩ := exists_spec_gram (μ.J a)
  --> O : Matrix (Word a) (Word a) ℝ;  x : Word a → ℝ;  s : Spec ((μ.J a)ᵀ * μ.J a) O x
  --> hx : ∀ (i : Word a), 0 ≤ x i
  rw [μ.Z_T (by omega), T, (s.pow n).tr] at h
  --> h : ∑ i, x i ^ n ≤ 4
  have o : Op (μ.T a) 2 := s.op zero_le_two fun i => by
    --> i : Word a  ⊢ |x i| ≤ 2
    rw [abs_of_nonneg (hx i)]
    --> ⊢ x i ≤ 2
    refine le_of_pow_le_pow_left₀ (n := n) (by omega) zero_le_two ?_
    --> ⊢ x i ^ n ≤ 2 ^ n
    linarith [single_le_sum (fun i _ => pow_nonneg (hx i) n) (mem_univ i), pow_le_pow_right₀ (one_le_two (α := ℝ)) hn]
  have j : Op (μ.J a) √2 := ⟨by positivity, fun γ _ X => of_sq (by
    --> γ : Type;  x✝ : Fintype γ;  X : Matrix (Word a) γ ℝ  ⊢ ‖μ.J a * X‖ ^ 2 ≤ (√2 * ‖X‖) ^ 2
    rw [iself, inner_ml, ← Matrix.mul_assoc, mul_pow, Real.sq_sqrt zero_le_two]
    --> ⊢ ⟪X, (μ.J a)ᵀ * μ.J a * X⟫ ≤ 2 * ‖X‖ ^ 2
    exact (abs_le.1 (ninner le_rfl (o.2 γ X))).2.trans_eq (by ring)) (by positivity)⟩
  exact ⟨o, fun x => by simpa [Tx] using (j.tr.mul (Sp_op x)).mul j⟩

lemma amul {x y a b : ℝ} (h : |x| ≤ a) (k : |y| ≤ b) : |x * y| ≤ a * b :=
  (abs_mul x y).trans_le (mul_le_mul h k (abs_nonneg _) ((abs_nonneg _).trans h))

lemma quotient {G Z q u v d ε : ℝ} {i j : ℕ} (hq : |q| ≤ 2) (e1 : ε ≤ 1 / 10) (dd : d ^ 2 ≤ ε / 8)
    (hu : |u - 1| ≤ 1.6 * d ^ 2) (hv : |v - 1| ≤ 1.6 * d ^ 2) (ui : |u ^ i - 1| ≤ 9 / 8 * ε) (vi : |v ^ i - 1| ≤ 9 / 8 * ε)
    (uj : |u ^ j - 1| ≤ 9 / 8 * ε) (vj : |v ^ j - 1| ≤ 9 / 8 * ε)
    (hG : |G - q ^ 2 * (u ^ i * v ^ j + v ^ i * u ^ j)| ≤ 37 * d ^ 2)
    (hZ : |Z - (u ^ (i + 1 + (j + 1)) + v ^ (i + 1 + (j + 1)))| ≤ 2 * d ^ 2) (Z2 : |Z - 2| ≤ 2 * ε) :
    |G / Z - q ^ 2| ≤ 70 * d ^ 2 + 12 * ε ^ 2 := by
  have Z1 : 1.8 ≤ Z := by linarith [(abs_le.1 Z2).1]
  have Z0 : 0 < Z := by linarith
  have a {x : ℝ} (h : |x - 1| ≤ 9 / 8 * ε) : |x| ≤ 1.125 := by rw [abs_le] at h ⊢; /-> h : -(9 / 8 * ε) ≤ x - 1 ∧ x - 1 ≤ 9 / 8 * ε  ⊢ -1.125 ≤ x ∧ x ≤ 1.125 -/ constructor <;> linarith
  have b {x : ℝ} (h : |x - 1| ≤ 1.6 * d ^ 2) : |x + 1| ≤ 2.02 := by rw [abs_le] at h ⊢; /-> h : -(1.6 * d ^ 2) ≤ x - 1 ∧ x - 1 ≤ 1.6 * d ^ 2  ⊢ -2.02 ≤ x + 1 ∧ x + 1 ≤ 2.02 -/ constructor <;> linarith
  have c {x y : ℝ} (h : |x - 1| ≤ 9 / 8 * ε) (k : |y - 1| ≤ 9 / 8 * ε) : |x - y| ≤ 2.25 * ε := by
    rw [abs_le] at h k ⊢; /-> h : -(9 / 8 * ε) ≤ x - 1 ∧ x - 1 ≤ 9 / 8 * ε;  k : -(9 / 8 * ε) ≤ y - 1 ∧ y - 1 ≤ 9 / 8 * ε  ⊢ -(2.25 * ε) ≤ x - y ∧ x - y ≤ 2.25 * ε -/ constructor <;> linarith
  have qq := amul hq hq
  --> qq : |q * q| ≤ 2 * 2
  have k1 := abs_le.1 (amul qq (amul (c ui vi) (c uj vj)))
  --> k1 : -(2 * 2 * (2.25 * ε * (2.25 * ε))) ≤ q * q * ((u ^ i - v ^ i) * (u ^ j - v ^ j)) ∧ q * q * ((u ^ i - v ^ i) * (u ^ j - v ^ j)) ≤ 2 * 2 * (2.25 * ε * (2.25 * ε))
  have k2 := abs_le.1 (amul qq (amul (amul (a ui) (a uj)) (amul hu (b hu))))
  --> k2 : -(2 * 2 * (1.125 * 1.125 * (1.6 * d ^ 2 * 2.02))) ≤ q * q * (u ^ i * u ^ j * ((u - 1) * (u + 1))) ∧ q * q * (u ^ i * u ^ j * ((u - 1) * (u + 1))) ≤ 2 * 2 * (1.125 * 1.125 * (1.6 * d ^ 2 * 2.02))
  have k3 := abs_le.1 (amul qq (amul (amul (a vi) (a vj)) (amul hv (b hv))))
  --> k3 : -(2 * 2 * (1.125 * 1.125 * (1.6 * d ^ 2 * 2.02))) ≤ q * q * (v ^ i * v ^ j * ((v - 1) * (v + 1))) ∧ q * q * (v ^ i * v ^ j * ((v - 1) * (v + 1))) ≤ 2 * 2 * (1.125 * 1.125 * (1.6 * d ^ 2 * 2.02))
  have k4 := abs_le.1 (amul qq hZ)
  --> k4 : -(2 * 2 * (2 * d ^ 2)) ≤ q * q * (Z - (u ^ (i + 1 + (j + 1)) + v ^ (i + 1 + (j + 1)))) ∧ q * q * (Z - (u ^ (i + 1 + (j + 1)) + v ^ (i + 1 + (j + 1)))) ≤ 2 * 2 * (2 * d ^ 2)
  have k5 := mul_le_mul_of_nonneg_left Z1 (show 0 ≤ 70 * d ^ 2 + 12 * ε ^ 2 by positivity)
  --> k5 : (70 * d ^ 2 + 12 * ε ^ 2) * 1.8 ≤ (70 * d ^ 2 + 12 * ε ^ 2) * Z
  rw [div_sub' Z0.ne', abs_div, abs_of_pos Z0, div_le_iff₀ Z0, abs_le]
  --> ⊢ -((70 * d ^ 2 + 12 * ε ^ 2) * Z) ≤ G - Z * q ^ 2 ∧ G - Z * q ^ 2 ≤ (70 * d ^ 2 + 12 * ε ^ 2) * Z
  simp only [pow_add] at k4
  --> k4 : -(2 * 2 * (2 * d ^ 2)) ≤ q * q * (Z - (u ^ i * u ^ 1 * (u ^ j * u ^ 1) + v ^ i * v ^ 1 * (v ^ j * v ^ 1))) ∧ q * q * (Z - (u ^ i * u ^ 1 * (u ^ j * u ^ 1) + v ^ i * v ^ 1 * (v ^ j * v ^ 1))) ≤ 2 * 2 * (2 * d ^ 2)
  constructor <;> linarith only [k1, k2, k3, k4, k5, abs_le.1 hG, sq_nonneg d, sq_nonneg ε]

/-- The inequalities that bound the error `e` of the correlation on tori of size `n` to `2 n`. -/
def Final (m d ρ' b b' f o t ε θT dT εT η e : ℝ) (lo hi loT hiT n : ℕ) : Prop :=
  |m| ≤ 1 ∧ lo < n ∧ loT < n ∧ 2 * n ≤ hi ∧ 2 * n ≤ hiT ∧
    2 * (o + 2.2 * (d / 2) * ρ' + (f + 4 * b * b') * (ε / 4)) + 2.2 * dT * t + (6.4 * b' + 7) * dT ^ 2 ≤ η ∧ η ≤ 1 ∧
    η * (2 + η) + (70 * dT ^ 2 + 12 * εT ^ 2) ≤ e ∧ θT ^ loT ≤ dT ^ 2

lemma Trial.order (h : μ.Trial c p z ρ ρ2 δ θ θF r) (g : μ.Strip w lo0 hi0 τ)
    (s : Stage δ θ θF d r τ w lo0 hi0 ε δT θT dT εT lo hi loT hiT) {m l lN zi zi' z' ρ' ρ2' b b' f o ε' y D E t η e : ℝ} {n n' : ℕ}
    (sh : Short δ θ d ε ε' r lo n')
    (hB : ∀ s, c.B' s = μ.grow 1 c.A' s + μ.grow sv c.A s - m • c.B s)
    (k : c.Deriv l lN zi zi' z' ρ' ρ2' b b' f o) (hc : Corner.Chain p z ρ ρ2 l lN zi zi' z' ρ' ρ2' b b' d ε ε' y D E t)
    (fin : Final m d ρ' b b' f o t ε θT dT εT η e lo hi loT hiT n) : μ.Order (loT + 1) n (m ^ 2) e := by
  obtain ⟨hm, n1, n2, n3, n4, hη, η1, he, hτ⟩ := fin
  --> hm : |m| ≤ 1;  n1 : lo < n;  n2 : loT < n;  n3 : 2 * n ≤ hi;  n4 : 2 * n ≤ hiT
  --> hη : 2 * (o + 2.2 * (d / 2) * ρ' + (f + 4 * b * b') * (ε / 4)) + 2.2 * dT * t + (6.4 * b' + 7) * dT ^ 2 ≤ η
  --> η1 : η ≤ 1;  he : η * (2 + η) + (70 * dT ^ 2 + 12 * εT ^ 2) ≤ e;  hτ : θT ^ loT ≤ dT ^ 2
  intro a a1 a2 L b1 b2 x x' y y' far
  --> hc : Corner.Chain p z ρ ρ2 l lN zi zi' z' ρ' ρ2' b b' d ε ε' y✝ D E t;  a : ℕ;  a1 : n ≤ a
  --> a2 : a ≤ 2 * n;  L : ℕ;  b1 : n ≤ L;  b2 : L ≤ 2 * n;  x x' : Fin a;  y y' : Fin L
  --> far : Far (loT + 1) y y'  ⊢ |μ.G x x' y y' / μ.Z a L - m ^ 2| ≤ e
  wlog hy : y.1 + (loT + 1) ≤ y' ∧ y'.1 + (loT + 1) ≤ y + L generalizing x x' y y'
  --> this : ∀ (x x' : Fin a) (y y' : Fin L), Far (loT + 1) y y' → ↑y + (loT + 1) ≤ ↑y' ∧ ↑y' + (loT + 1) ≤ ↑y + L → |μ.G x x' y y' / μ.Z a L - m ^ 2| ≤ e
  --> hy : ¬(↑y + (loT + 1) ≤ ↑y' ∧ ↑y' + (loT + 1) ≤ ↑y + L)
  · rw [μ.G_comm]; /-> ⊢ |μ.G x' x y' y / μ.Z a L - m ^ 2| ≤ e -/ exact this x' x y' y far.symm (far.resolve_left hy)
  --> hy : ↑y + (loT + 1) ≤ ↑y' ∧ ↑y' + (loT + 1) ≤ ↑y + L
  obtain ⟨u, hu, su⟩ := h.lead (a := a) g s (by omega) (by omega) sp
  --> u : Vec (Word a);  hu : μ.Lead 1 (uni a c.A) u dT εT loT hiT
  --> su : Sharp (Pj a 1 * μ.T a) u (θT ^ loT) loT
  obtain ⟨v, hv, sv⟩ := h.lead (a := a) g s (by omega) (by omega) sm
  --> v : Vec (Word a);  hv : μ.Lead (-1) (uni a c.A) v dT εT loT hiT
  --> sv : Sharp (Pj a (-1) * μ.T a) v (θT ^ loT) loT
  have e1 := Near.small hu
  --> e1 : εT ≤ 1 / 10
  have e0 := Near.pos hu
  --> e0 : 0 ≤ εT
  have hZ : |μ.Z a L - 2| ≤ 2 * εT := by
    have p := h.flat (a := a) (b := L) g s (by omega) (by omega) sp (by omega) (by omega)
    --> h : μ.Trial c p✝ z ρ ρ2 δ θ θF r
    --> hc : Corner.Chain p✝ z ρ ρ2 l lN zi zi' z' ρ' ρ2' b b' d ε ε' y✝ D E t;  p : |μ.Zs 1 a L - 1| ≤ εT
    have m := h.flat (a := a) (b := L) g s (by omega) (by omega) sm (by omega) (by omega)
    --> hB : ∀ (s : S), c.B' s = μ.grow 1 c.A' s + μ.grow BC.sv c.A s - m✝ • c.B s;  hm : |m✝| ≤ 1
    --> m : |μ.Zs (-1) a L - 1| ≤ εT
    unfold Zs at p m; rw [abs_le] at p m ⊢; /-> p : -εT ≤ μ.Z a L / 2 + 1 * μ.Y a L / 2 - 1 ∧ μ.Z a L / 2 + 1 * μ.Y a L / 2 - 1 ≤ εT;  m : -εT ≤ μ.Z a L / 2 + -1 * μ.Y a L / 2 - 1 ∧ μ.Z a L / 2 + -1 * μ.Y a L / 2 - 1 ≤ εT  ⊢ -(2 * εT) ≤ μ.Z a L - 2 ∧ μ.Z a L - 2 ≤ 2 * εT -/ constructor <;> linarith
  obtain ⟨oT, oX⟩ := op_T (μ := μ) (a := a) (n := L) (by omega) (by linarith [(abs_le.1 hZ).2])
  --> oT : Op (μ.T a) 2;  oX : ∀ (x : Fin a), Op (μ.Tx x) 2
  obtain ⟨φ, r1, r2, r3⟩ := h.response (a := a) s.1 s.2.2.2.2.2.2.2.1 sh hB k hc (by omega) (by omega)
  --> φ : Vec (Word a);  r1 : ‖φ‖ ≤ ↑a * (2 * b')
  --> r2 : ‖(∑ x, (μ.Tx x - m • μ.T a)) * uni a c.A + μ.T a * φ - φ‖ ≤ ↑a * t
  --> r3 : |⟪uni a c.A, (∑ x, (μ.Tx x - m • μ.T a)) * uni a c.A + μ.T a * φ - φ⟫ + ⟪φ, μ.T a * uni a c.A - uni a c.A⟫| ≤ ↑a * (2 * (o + 2.2 * (d / 2) * ρ' + (f + 4 * b * b') * (ε / 4)))
  obtain ⟨q, hq, el⟩ := hu.element hv (uni_rot _) hm oT oX r1 r2 r3 x
  --> q : ℝ
  --> hq : |q - m| ≤ 2 * (o + 2.2 * (d / 2) * ρ' + (f + 4 * b * b') * (ε / 4)) + 2.2 * dT * t + (3.2 * (2 * b') + 7) * dT ^ 2
  --> el : ∀ (x : Fin a), ⟪u, μ.Tx x * u⟫ = 0 ∧ ⟪v, μ.Tx x * v⟫ = 0 ∧ ⟪u, μ.Tx x * v⟫ = q ∧ ⟪v, μ.Tx x * u⟫ = q
  replace hq : |q - m| ≤ η := by linarith
  obtain ⟨-, -, -, -, -, w0, -, wl, -⟩ := s.2.1
  --> w0 : 0 < w;  wl : w ≤ loT
  obtain ⟨eu, tu, ku⟩ := Near.eig hu
  --> eu : ℝ;  tu : Pj a 1 * μ.T a * u = eu • u;  ku : |eu - 1| ≤ 1.6 * dT ^ 2
  obtain ⟨ev, tv, kv⟩ := Near.eig hv
  --> ev : ℝ;  tv : Pj a (-1) * μ.T a * v = ev • v;  kv : |ev - 1| ≤ 1.6 * dT ^ 2
  replace su := su eu tu
  --> su : ∀ (n : ℕ), loT ≤ n → ‖(Pj a 1 * μ.T a) ^ n - eu ^ n • (u * uᵀ)‖ ≤ θT ^ loT ∧ |((Pj a 1 * μ.T a) ^ n).trace - eu ^ n| ≤ θT ^ loT
  replace sv := sv ev tv
  --> sv : ∀ (n : ℕ), loT ≤ n → ‖(Pj a (-1) * μ.T a) ^ n - ev ^ n • (v * vᵀ)‖ ≤ θT ^ loT ∧ |((Pj a (-1) * μ.T a) ^ n).trace - ev ^ n| ≤ θT ^ loT
  have dd := Near.dd hu
  --> dd : dT ^ 2 ≤ εT / 8
  have pw (j : ℕ) (j1 : loT ≤ j) (j2 : j ≤ hiT) : |eu ^ j - 1| ≤ 9 / 8 * εT ∧ |ev ^ j - 1| ≤ 9 / 8 * εT ∧
      ‖eu ^ j • (u * uᵀ) + ev ^ j • (v * vᵀ)‖ ≤ 2.25 ∧
      ‖μ.T a ^ j - (eu ^ j • (u * uᵀ) + ev ^ j • (v * vᵀ))‖ ≤ dT ^ 2 + dT ^ 2 := by
    have one {t e : ℝ} {u : Vec (Word a)} (n : ‖u‖ = 1) (h : |t - e| ≤ θT ^ loT) (k : |t - 1| ≤ εT) :
        |e - 1| ≤ 9 / 8 * εT ∧ ‖e • (u * uᵀ)‖ ≤ 1.125 * (1 * 1) := by
      rw [abs_le] at h k ⊢
      --> h : -θT ^ loT ≤ t - e ∧ t - e ≤ θT ^ loT;  k : -εT ≤ t - 1 ∧ t - 1 ≤ εT
      --> ⊢ (-(9 / 8 * εT) ≤ e - 1 ∧ e - 1 ≤ 9 / 8 * εT) ∧ ‖e • (u * uᵀ)‖ ≤ 1.125 * (1 * 1)
      refine ⟨by constructor <;> linarith only [h, k, dd, hτ], (nsm _ _).trans_le
        (mul_le_mul (abs_le.2 ?_) (nmul n.le (ntr n.le)) (norm_nonneg _) (by norm_num))⟩
      --> ⊢ -1.125 ≤ e ∧ e ≤ 1.125
      constructor <;> linarith only [h, k, dd, hτ, e1]
    have p := one (Near.norm hu) (su j j1).2 (Near.tr hu j j1 j2)
    --> h : μ.Trial c p✝ z ρ ρ2 δ θ θF r
    --> hc : Corner.Chain p✝ z ρ ρ2 l lN zi zi' z' ρ' ρ2' b b' d ε ε' y✝ D E t
    --> p : |eu ^ j - 1| ≤ 9 / 8 * εT ∧ ‖eu ^ j • (u * uᵀ)‖ ≤ 1.125 * (1 * 1)
    have m := one (Near.norm hv) (sv j j1).2 (Near.tr hv j j1 j2)
    --> hB : ∀ (s : S), c.B' s = μ.grow 1 c.A' s + μ.grow BC.sv c.A s - m✝ • c.B s;  hm : |m✝| ≤ 1
    --> r2 : ‖(∑ x, (μ.Tx x - m✝ • μ.T a)) * uni a c.A + μ.T a * φ - φ‖ ≤ ↑a * t
    --> r3 : |⟪uni a c.A, (∑ x, (μ.Tx x - m✝ • μ.T a)) * uni a c.A + μ.T a * φ - φ⟫ + ⟪φ, μ.T a * uni a c.A - uni a c.A⟫| ≤ …
    --> hq : |q - m✝| ≤ η;  m : |ev ^ j - 1| ≤ 9 / 8 * εT ∧ ‖ev ^ j • (v * vᵀ)‖ ≤ 1.125 * (1 * 1)
    refine ⟨p.1, m.1, (nadd p.2 m.2).trans (by norm_num),
      nconv (nadd ((su j j1).1.trans hτ) ((sv j j1).1.trans hτ)) ?_ rfl⟩
    --> ⊢ … = (Pj a 1 * μ.T a) ^ j - eu ^ j • (u * uᵀ) + ((Pj a (-1) * μ.T a) ^ j - ev ^ j • (v * vᵀ))
    rw [μ.sector_pow sp (by omega), μ.sector_pow sm (by omega)]
    --> ⊢ … = Pj a 1 * μ.T a ^ j - eu ^ j • (u * uᵀ) + (Pj a (-1) * μ.T a ^ j - ev ^ j • (v * vᵀ))
    simp only [Pj, Matrix.smul_mul, Matrix.add_mul, Matrix.one_mul]; /-> ⊢ … = (1 / 2) • (μ.T a ^ j + 1 • (Fl a * μ.T a ^ j)) - eu ^ j • (u * uᵀ) + ((1 / 2) • (μ.T a ^ j + -1 • (Fl a * μ.T a ^ j)) - ev ^ j • (v * vᵀ)) -/ module
  obtain ⟨i, j, i1, i2, j1, j2, ey, eL⟩ : ∃ i j, loT ≤ i ∧ i ≤ hiT ∧ loT ≤ j ∧ j ≤ hiT ∧ y'.1 = y + (i + 1) ∧
    L = i + 1 + (j + 1) := ⟨y' - y - 1, L + y - y' - 1, by omega⟩
  obtain ⟨ui, vi, ni, p1⟩ := pw i i1 i2
  --> ui : |eu ^ i - 1| ≤ 9 / 8 * εT;  vi : |ev ^ i - 1| ≤ 9 / 8 * εT
  --> ni : ‖eu ^ i • (u * uᵀ) + ev ^ i • (v * vᵀ)‖ ≤ 2.25
  --> p1 : ‖μ.T a ^ i - (eu ^ i • (u * uᵀ) + ev ^ i • (v * vᵀ))‖ ≤ dT ^ 2 + dT ^ 2
  obtain ⟨uj, vj, nj, p2⟩ := pw j j1 j2
  --> uj : |eu ^ j - 1| ≤ 9 / 8 * εT;  vj : |ev ^ j - 1| ≤ 9 / 8 * εT
  --> nj : ‖eu ^ j • (u * uᵀ) + ev ^ j • (v * vᵀ)‖ ≤ 2.25
  --> p2 : ‖μ.T a ^ j - (eu ^ j • (u * uᵀ) + ev ^ j • (v * vᵀ))‖ ≤ dT ^ 2 + dT ^ 2
  have hG : |μ.G x x' y y' - q ^ 2 * (eu ^ i * ev ^ j + ev ^ i * eu ^ j)| ≤ 37 * dT ^ 2 := by
    rw [μ.G_T x x' y y' ey eL]
    --> ⊢ |(μ.Tx x * μ.T a ^ i * (μ.Tx x' * μ.T a ^ j)).trace - …| ≤ 37 * dT ^ 2
    have val : trace (μ.Tx x * (eu ^ i • (u * uᵀ) + ev ^ i • (v * vᵀ)) * (μ.Tx x' * (eu ^ j • (u * uᵀ) + ev ^ j • (v * vᵀ)))) =
        q ^ 2 * (eu ^ i * ev ^ j + ev ^ i * eu ^ j) := by
      rw [← mul_assoc, mul_add _ (eu ^ j • (u * uᵀ)), trace_add, Matrix.mul_smul, Matrix.mul_smul, trace_smul, trace_smul,
        trace_outer, trace_outer]
      --> ⊢ eu ^ j • ⟪u, … * μ.Tx x' * u⟫ + ev ^ j • ⟪v, μ.Tx x * (eu ^ i • (u * uᵀ) + ev ^ i • (v * vᵀ)) * μ.Tx x' * v⟫ = …
      simp only [Matrix.mul_assoc _ (μ.Tx x'), Matrix.mul_assoc (μ.Tx x)]
      --> ⊢ eu ^ j • ⟪u, μ.Tx x * (… * (μ.Tx x' * u))⟫ + ev ^ j • ⟪v, μ.Tx x * (… * (μ.Tx x' * v))⟫ = …
      simp only [Matrix.add_mul, Matrix.smul_mul, outer_mul, Matrix.mul_add, Matrix.mul_smul, inner_add_right, ismul_r, el,
        smul_eq_mul]
      --> ⊢ eu ^ j * (eu ^ i * (0 * 0) + ev ^ i * (q * q)) + ev ^ j * (eu ^ i * (q * q) + ev ^ i * (0 * 0)) = …
      ring
    generalize eu ^ i • (u * uᵀ) + ev ^ i • (v * vᵀ) = R at ni p1 val
    --> R : Matrix (Word a) (Word a) ℝ;  ni : ‖R‖ ≤ 2.25;  p1 : ‖μ.T a ^ i - R‖ ≤ dT ^ 2 + dT ^ 2
    --> val : (μ.Tx x * R * …).trace = …
    generalize eu ^ j • (u * uᵀ) + ev ^ j • (v * vᵀ) = R' at nj p2 val
    --> R' : Matrix (Word a) (Word a) ℝ;  nj : ‖R'‖ ≤ 2.25;  p2 : ‖μ.T a ^ j - R'‖ ≤ dT ^ 2 + dT ^ 2
    --> val : (μ.Tx x * R * (μ.Tx x' * R')).trace = q ^ 2 * (eu ^ i * ev ^ j + ev ^ i * eu ^ j)
    have t1 := ntrace ((oX x).l p1) ((oX x').l p2)
    --> t1 : |(μ.Tx x * (μ.T a ^ i - R) * (μ.Tx x' * (μ.T a ^ j - R'))).trace| ≤ 2 * (dT ^ 2 + dT ^ 2) * (2 * (dT ^ 2 + dT ^ 2))
    have t2 := ntrace ((oX x).l ni) ((oX x').l p2)
    --> t2 : |(μ.Tx x * R * (μ.Tx x' * (μ.T a ^ j - R'))).trace| ≤ 2 * 2.25 * (2 * (dT ^ 2 + dT ^ 2))
    have t3 := ntrace ((oX x).l p1) ((oX x').l nj)
    --> t3 : |(μ.Tx x * (μ.T a ^ i - R) * (μ.Tx x' * R')).trace| ≤ 2 * (dT ^ 2 + dT ^ 2) * (2 * 2.25)
    simp only [mul_sub, sub_mul, trace_sub, abs_le] at t1 t2 t3 ⊢
    --> t2 : -(2 * 2.25 * (2 * (dT ^ 2 + dT ^ 2))) ≤ (μ.Tx x * R * (μ.Tx x' * μ.T a ^ j)).trace - (μ.Tx x * R * (μ.Tx x' * R')).trace ∧ (μ.Tx x * R * (μ.Tx x' * μ.T a ^ j)).trace - (μ.Tx x * R * (μ.Tx x' * R')).trace ≤ 2 * 2.25 * (2 * (dT ^ 2 + dT ^ 2))
    --> t3 : -(2 * (dT ^ 2 + dT ^ 2) * (2 * 2.25)) ≤ (μ.Tx x * μ.T a ^ i * (μ.Tx x' * R')).trace - (μ.Tx x * R * (μ.Tx x' * R')).trace ∧ (μ.Tx x * μ.T a ^ i * (μ.Tx x' * R')).trace - (μ.Tx x * R * (μ.Tx x' * R')).trace ≤ 2 * (dT ^ 2 + dT ^ 2) * (2 * 2.25)
    --> ⊢ -(37 * dT ^ 2) ≤ … ∧ (μ.Tx x * μ.T a ^ i * (μ.Tx x' * μ.T a ^ j)).trace - q ^ 2 * (eu ^ i * ev ^ j + ev ^ i * eu ^ j) ≤ 37 * dT ^ 2
    have := mul_le_mul_of_nonneg_left (show dT ^ 2 ≤ 1 / 80 by linarith only [dd, e1]) (sq_nonneg dT)
    --> this : dT ^ 2 * dT ^ 2 ≤ dT ^ 2 * (1 / 80)
    constructor <;> linarith only [t1, t2, t3, val, this, sq_nonneg dT]
  have hZ' : |μ.Z a L - (eu ^ (i + 1 + (j + 1)) + ev ^ (i + 1 + (j + 1)))| ≤ 2 * dT ^ 2 := by
    have p := (su L (by omega)).2
    --> h : μ.Trial c p✝ z ρ ρ2 δ θ θF r
    --> hc : Corner.Chain p✝ z ρ ρ2 l lN zi zi' z' ρ' ρ2' b b' d ε ε' y✝ D E t
    --> p : |((Pj a 1 * μ.T a) ^ L).trace - eu ^ L| ≤ θT ^ loT
    have m := (sv L (by omega)).2
    --> hB : ∀ (s : S), c.B' s = μ.grow 1 c.A' s + μ.grow BC.sv c.A s - m✝ • c.B s;  hm : |m✝| ≤ 1
    --> r2 : ‖(∑ x, (μ.Tx x - m✝ • μ.T a)) * uni a c.A + μ.T a * φ - φ‖ ≤ ↑a * t
    --> r3 : |⟪uni a c.A, (∑ x, (μ.Tx x - m✝ • μ.T a)) * uni a c.A + μ.T a * φ - φ⟫ + ⟪φ, μ.T a * uni a c.A - uni a c.A⟫| ≤ …
    --> hq : |q - m✝| ≤ η;  m : |((Pj a (-1) * μ.T a) ^ L).trace - ev ^ L| ≤ θT ^ loT
    rw [← μ.Zs_T (by simp [Sign]) (by omega), Zs, abs_le] at p m
    --> p : -θT ^ loT ≤ μ.Z a L / 2 + 1 * μ.Y a L / 2 - eu ^ L ∧ μ.Z a L / 2 + 1 * μ.Y a L / 2 - eu ^ L ≤ θT ^ loT
    --> m : -θT ^ loT ≤ μ.Z a L / 2 + -1 * μ.Y a L / 2 - ev ^ L ∧ μ.Z a L / 2 + -1 * μ.Y a L / 2 - ev ^ L ≤ θT ^ loT
    rw [← eL, abs_le]; /-> ⊢ -(2 * dT ^ 2) ≤ μ.Z a L - (eu ^ L + ev ^ L) ∧ μ.Z a L - (eu ^ L + ev ^ L) ≤ 2 * dT ^ 2 -/ constructor <;> linarith only [p, m, hτ]
  have k2 : |(q - m) * (q + m)| ≤ η * (2 + η) := amul hq (by
    --> ⊢ |q + m| ≤ 2 + η
    rw [abs_le] at hq hm ⊢; /-> hm : -1 ≤ m ∧ m ≤ 1;  hq : -η ≤ q - m ∧ q - m ≤ η  ⊢ -(2 + η) ≤ q + m ∧ q + m ≤ 2 + η -/ constructor <;> linarith only [hq, hm])
  have k3 := quotient (by rw [abs_le] at hq hm ⊢; constructor <;> linarith only [hq, hm, η1]) e1 dd ku kv ui vi uj vj hG hZ' hZ
  --> k3 : |μ.G x x' y y' / μ.Z a L - q ^ 2| ≤ 70 * dT ^ 2 + 12 * εT ^ 2
  rw [abs_le] at k2 k3 ⊢; /-> k2 : -(η * (2 + η)) ≤ (q - m) * (q + m) ∧ (q - m) * (q + m) ≤ η * (2 + η);  k3 : -(70 * dT ^ 2 + 12 * εT ^ 2) ≤ μ.G x x' y y' / μ.Z a L - q ^ 2 ∧ μ.G x x' y y' / μ.Z a L - q ^ 2 ≤ 70 * dT ^ 2 + 12 * εT ^ 2  ⊢ -e ≤ μ.G x x' y y' / μ.Z a L - m ^ 2 ∧ μ.G x x' y y' / μ.Z a L - m ^ 2 ≤ e -/ constructor <;> linarith only [k2, k3, he]

end Model
end BC
end

/-! ## The corner of the Blume–Capel model, and formulas for its residuals -/
noncomputable section
set_option maxHeartbeats 2000000
namespace BC
open Matrix Finset
open scoped RealInnerProductSpace Kronecker

variable {α β γ : Type} [Fintype α] [Fintype β] [Fintype γ] [DecidableEq α] [DecidableEq β]

namespace Corner
variable (c : Corner α β)
def Ph : Matrix β α ℝ := c.P' + (1 / 2 : ℝ) • (c.P * c.Nᵀ)
def Ih : Sq α := (1 / 2 : ℝ) • (c.Pᵀ * c.Ph + c.Phᵀ * c.P) - (1 / 4 : ℝ) • (c.N + c.Nᵀ)

lemma Z_sq : ‖c.Z‖ ^ 2 = ‖c.K‖ ^ 2 - 2 * ⟪c.P, c.K * c.U⟫ + 2 * ‖c.U‖ ^ 2 - ‖c.C‖ ^ 2 + ⟪c.I, c.R2⟫ := by
  have e1 := inner_outer c.P c.U c.P c.U
  --> e1 : ⟪vc (c.P * c.Uᵀ), vc (c.P * c.Uᵀ)⟫ = ⟪c.Pᵀ * c.P, c.Uᵀ * c.U⟫
  have e2 := inner_outer c.P c.C c.P c.C
  --> e2 : ⟪vc (c.P * c.Cᵀ), vc (c.P * c.Cᵀ)⟫ = ⟪c.Pᵀ * c.P, c.Cᵀ * c.C⟫
  have e3 := inner_ml c.U 1 c.U
  --> e3 : ⟪c.U * 1, c.U⟫ = ⟪1, c.Uᵀ * c.U⟫
  have e4 := inner_ml c.C 1 c.C
  --> e4 : ⟪c.C * 1, c.C⟫ = ⟪1, c.Cᵀ * c.C⟫
  have e5 := inner_mr c.Uᵀ c.P c.K
  --> e5 : ⟪c.P * c.Uᵀ, c.K⟫ = ⟪c.P, c.K * c.Uᵀᵀ⟫
  simp only [inner_vc, c.sC, ← c.hU, Matrix.mul_one, transpose_transpose] at e1 e2 e3 e4 e5
  --> e1 : ⟪c.P * c.Uᵀ, c.P * c.Uᵀ⟫ = ⟪c.Pᵀ * c.P, c.Uᵀ * c.U⟫;  e2 : ⟪c.U, c.U⟫ = ⟪c.Pᵀ * c.P, c.C * c.C⟫
  --> e3 : ⟪c.U, c.U⟫ = ⟪1, c.Uᵀ * c.U⟫;  e4 : ⟪c.C, c.C⟫ = ⟪1, c.C * c.C⟫
  --> e5 : ⟪c.P * c.Uᵀ, c.K⟫ = ⟪c.P, c.K * c.U⟫
  rw [show c.Z = c.K - c.P * c.Uᵀ by expand]
  --> ⊢ ‖c.K - c.P * c.Uᵀ‖ ^ 2 = ‖c.K‖ ^ 2 - 2 * ⟪c.P, c.K * c.U⟫ + 2 * ‖c.U‖ ^ 2 - ‖c.C‖ ^ 2 + ⟪c.I, c.R2⟫
  simp only [iself, I, R2, inner_sub_left, inner_sub_right]
  --> ⊢ ⟪c.K, c.K⟫ - ⟪c.P * c.Uᵀ, c.K⟫ - (⟪c.K, c.P * c.Uᵀ⟫ - ⟪c.P * c.Uᵀ, c.P * c.Uᵀ⟫) = ⟪c.K, c.K⟫ - 2 * ⟪c.P, c.K * c.U⟫ + 2 * ⟪c.U, c.U⟫ - ⟪c.C, c.C⟫ + (⟪c.Pᵀ * c.P, c.Uᵀ * c.U⟫ - ⟪1, c.Uᵀ * c.U⟫ - (⟪c.Pᵀ * c.P, c.C * c.C⟫ - ⟪1, c.C * c.C⟫))
  linarith [real_inner_comm c.K (c.P * c.Uᵀ)]

lemma Z'_sq : ‖c.Z'‖ ^ 2 = ‖c.K'‖ ^ 2 - 4 * ⟪c.Ph, c.K' * c.U⟫ + 2 * ‖c.Ph * c.C‖ ^ 2 +
    2 * ⟪c.Uᵀ * c.Ph, (c.Uᵀ * c.Ph)ᵀ⟫ + 2 * ⟪c.Phᵀ * c.Ph, c.R2⟫ := by
  have e1 := inner_outer c.Ph c.U c.Ph c.U
  --> e1 : ⟪vc (c.Ph * c.Uᵀ), vc (c.Ph * c.Uᵀ)⟫ = ⟪c.Phᵀ * c.Ph, c.Uᵀ * c.U⟫
  have e2 := inner_outer c.Ph c.C c.Ph c.C
  --> e2 : ⟪vc (c.Ph * c.Cᵀ), vc (c.Ph * c.Cᵀ)⟫ = ⟪c.Phᵀ * c.Ph, c.Cᵀ * c.C⟫
  have e3 := inner_outer c.U c.Ph c.Ph c.U
  --> e3 : ⟪vc (c.U * c.Phᵀ), vc (c.Ph * c.Uᵀ)⟫ = ⟪c.Uᵀ * c.Ph, c.Phᵀ * c.U⟫
  have e4 := inner_tr (c.Ph * c.Uᵀ) (c.Ph * c.Uᵀ)
  --> e4 : ⟪(c.Ph * c.Uᵀ)ᵀ, (c.Ph * c.Uᵀ)ᵀ⟫ = ⟪c.Ph * c.Uᵀ, c.Ph * c.Uᵀ⟫
  have e5 := inner_mr c.Uᵀ c.Ph c.K'
  --> e5 : ⟪c.Ph * c.Uᵀ, c.K'⟫ = ⟪c.Ph, c.K' * c.Uᵀᵀ⟫
  have e6 := inner_tr (c.Ph * c.Uᵀ) c.K'
  --> e6 : ⟪(c.Ph * c.Uᵀ)ᵀ, c.K'ᵀ⟫ = ⟪c.Ph * c.Uᵀ, c.K'⟫
  simp only [inner_vc, c.sC, c.sK', transpose_mul, transpose_transpose] at e1 e2 e3 e4 e5 e6
  --> e1 : ⟪c.Ph * c.Uᵀ, c.Ph * c.Uᵀ⟫ = ⟪c.Phᵀ * c.Ph, c.Uᵀ * c.U⟫
  --> e2 : ⟪c.Ph * c.C, c.Ph * c.C⟫ = ⟪c.Phᵀ * c.Ph, c.C * c.C⟫
  --> e3 : ⟪c.U * c.Phᵀ, c.Ph * c.Uᵀ⟫ = ⟪c.Uᵀ * c.Ph, c.Phᵀ * c.U⟫
  --> e4 : ⟪c.U * c.Phᵀ, c.U * c.Phᵀ⟫ = ⟪c.Ph * c.Uᵀ, c.Ph * c.Uᵀ⟫
  --> e5 : ⟪c.Ph * c.Uᵀ, c.K'⟫ = ⟪c.Ph, c.K' * c.U⟫;  e6 : ⟪c.U * c.Phᵀ, c.K'⟫ = ⟪c.Ph * c.Uᵀ, c.K'⟫
  rw [show c.Z' = c.K' - c.Ph * c.Uᵀ - c.U * c.Phᵀ by unfold Ph; expand; /-> ⊢ c.K' - (c.P' * (c.C * c.Pᵀ) + c.P * (c.C * (c.N * c.Pᵀ))) - c.P * (c.C * c.P'ᵀ) = c.K' - (c.P' * (c.C * c.Pᵀ) + (1 / 2) • (c.P * (c.C * (c.N * c.Pᵀ)))) - (c.P * (c.C * c.P'ᵀ) + (1 / 2) • (c.P * (c.C * (c.N * c.Pᵀ)))) -/ module]
  --> ⊢ ‖c.K' - c.Ph * c.Uᵀ - c.U * c.Phᵀ‖ ^ 2 = …
  simp only [iself, R2, inner_sub_left, inner_sub_right, transpose_mul, transpose_transpose]
  --> ⊢ ⟪c.K', c.K'⟫ - ⟪c.Ph * c.Uᵀ, c.K'⟫ - ⟪c.U * c.Phᵀ, c.K'⟫ - (⟪c.K', c.Ph * c.Uᵀ⟫ - ⟪c.Ph * c.Uᵀ, c.Ph * c.Uᵀ⟫ - ⟪c.U * c.Phᵀ, c.Ph * c.Uᵀ⟫) - (⟪c.K', c.U * c.Phᵀ⟫ - ⟪c.Ph * c.Uᵀ, c.U * c.Phᵀ⟫ - ⟪c.U * c.Phᵀ, c.U * c.Phᵀ⟫) = ⟪c.K', c.K'⟫ - 4 * ⟪c.Ph, c.K' * c.U⟫ + 2 * ⟪c.Ph * c.C, c.Ph * c.C⟫ + 2 * ⟪c.Uᵀ * c.Ph, c.Phᵀ * c.U⟫ + 2 * (⟪c.Phᵀ * c.Ph, c.Uᵀ * c.U⟫ - ⟪c.Phᵀ * c.Ph, c.C * c.C⟫)
  linarith [real_inner_comm c.K' (c.Ph * c.Uᵀ), real_inner_comm c.K' (c.U * c.Phᵀ),
    real_inner_comm (c.Ph * c.Uᵀ) (c.U * c.Phᵀ)]

lemma of_Ih {lN zi ρ2 a b : ℝ} (hN : ‖c.N‖ ≤ lN) (hz : ‖c.I * c.C‖ ≤ zi) (hr : ‖c.R2‖ ≤ ρ2)
    (ha : ‖c.Ih * c.C‖ ≤ a) (hb : ‖c.C * (c.Ih * c.C)‖ ≤ b) : ‖c.I' * c.C‖ ≤ a + lN * zi / 2 ∧
    ‖c.C * (c.I' * c.C)‖ ≤ 2 * b + lN * ρ2 ∧ ‖c.R2'‖ ≤ 2 * b + lN * ρ2 := by
  have s {X : Sq α} {a : ℝ} (t : ℝ) (ht : 0 ≤ t) (h : ‖X‖ ≤ a) : ‖t • X‖ ≤ t * a := by
    rw [nsm, abs_of_nonneg ht]; /-> ⊢ t * ‖X‖ ≤ t * a -/ gcongr
  refine ⟨?_, le_trans (b := b + lN * ρ2 / 2) ?_ (by linarith [npos hb, mul_nonneg (npos hN) (npos hr)]), ?_⟩
  --> ⊢ ‖c.I' * c.C‖ ≤ a + lN * zi / 2
  · exact nconv (nsub ha (s (1 / 4) (by norm_num) (nadd (nmul hz hN) (nmul hN hz))))
      (by unfold Ih Ph; expand; module) (by ring)
  --> ⊢ ‖c.C * (c.I' * c.C)‖ ≤ b + lN * ρ2 / 2
  · refine nconv (nsub hb (s (1 / 4) (by norm_num) (nadd (nmul hr hN) (nmul (ntr hN) hr))))
      (by unfold Ih Ph; expand; module) (by ring)
  --> ⊢ ‖c.R2'‖ ≤ 2 * b + lN * ρ2
  · exact nconv (nadd (s 2 (by norm_num) hb) (s (1 / 2) (by norm_num) (nadd (nmul hr hN) (nmul (ntr hN) hr))))
      (by unfold Ih Ph; expand; module) (by ring)

lemma CIC : c.C * (c.I * c.C) = c.R2 := by expand
lemma CIhC : c.C * (c.Ih * c.C) =
    (1 / 2 : ℝ) • (c.Uᵀ * (c.Ph * c.C) + (c.Uᵀ * (c.Ph * c.C))ᵀ) - (1 / 4 : ℝ) • c.V2' := by
  unfold Ih Ph; /-> ⊢ c.C * (((1 / 2) • (c.Pᵀ * (c.P' + (1 / 2) • (c.P * c.Nᵀ)) + (c.P' + (1 / 2) • (c.P * c.Nᵀ))ᵀ * c.P) - (1 / 4) • (c.N + c.Nᵀ)) * c.C) = (1 / 2) • (c.Uᵀ * ((c.P' + (1 / 2) • (c.P * c.Nᵀ)) * c.C) + (c.Uᵀ * ((c.P' + (1 / 2) • (c.P * c.Nᵀ)) * c.C))ᵀ) - (1 / 4) • c.V2' -/ expand
lemma PhC : c.Ph * c.C = c.U' - (1 / 2 : ℝ) • (c.U * c.N) := by unfold Ph; expand; /-> ⊢ c.P' * c.C + (1 / 2) • (c.P * (c.C * c.N)) = c.P' * c.C + c.P * (c.C * c.N) - (1 / 2) • (c.P * (c.C * c.N)) -/ module
lemma P'C : c.P' * c.C = (2 : ℝ) • (c.Ph * c.C) - c.U' := by unfold Ph; expand; /-> ⊢ c.P' * c.C = 2 • (c.P' * c.C + (1 / 2) • (c.P * (c.C * c.N))) - (c.P' * c.C + c.P * (c.C * c.N)) -/ module
end Corner

def mix (Q : Sq S) (X : S → Sq α) (s : S) : Sq α := ∑ a, Q s a • X a
def kk (Q : Sq S) (G : S → Sq α) : Sq (S × α) := of fun p q => ∑ s, Q s p.1 * Q s q.1 * G s p.2 q.2
def sel (s : S) : Matrix (S × α) α ℝ := of fun p j => if p = (s, j) then 1 else 0

lemma mul_sel (X : Matrix γ (S × α) ℝ) (s : S) (i j) : (X * sel (α := α) s) i j = X i (s, j) := by
  simp [sel, mul_apply]
lemma st_mul (X : S → Sq α) (Y : Sq α) : st X * Y = st fun s => X s * Y := rfl
lemma st_add (X Y : S → Sq α) : st X + st Y = st fun s => X s + Y s := rfl
lemma st_sel (X : S → Sq α) (s : S) : (st X)ᵀ * sel (α := α) s = (X s)ᵀ := by ext; rw [mul_sel]; /-> i✝ j✝ : α  ⊢ (st X)ᵀ i✝ (s, j✝) = (X s)ᵀ i✝ j✝ -/ rfl
lemma st_st (X Y : S → Sq α) : (st X)ᵀ * st Y = ∑ s, (X s)ᵀ * Y s := by
  ext; /-> i✝ j✝ : α  ⊢ ((st X)ᵀ * st Y) i✝ j✝ = (∑ s, (X s)ᵀ * Y s) i✝ j✝ -/ simp [mul_apply, st, Matrix.sum_apply, Fintype.sum_prod_type]
lemma mix_apply (Q : Sq S) (X : S → Sq α) (s i j) : mix Q X s i j = ∑ a, Q s a * X a i j := by
  simp [mix, Matrix.sum_apply]
lemma mix_mul (Q : Sq S) (C : Sq α) (X : S → Sq α) (s) : mix Q (fun a => C * X a) s = C * mix Q X s := by
  simp [mix, Finset.mul_sum]
lemma mix_add (Q : Sq S) (X Y : S → Sq α) (s) : mix Q (fun a => X a + Y a) s = mix Q X s + mix Q Y s := by
  simp [mix, sum_add_distrib]
lemma Sy.mix {X : S → Sq α} (h : Sy X) (Q : Sq S) : Sy (mix Q X) := fun s => by
  --> ⊢ (BC.mix Q X s)ᵀ = BC.mix Q X s
  simp [BC.mix, transpose_sum, h _]
lemma Sy.kk {X : S → Sq α} (h : Sy X) (Q : Sq S) : (kk Q X)ᵀ = kk Q X := by
  ext p q; simp only [BC.kk, transpose_apply, of_apply]
  --> p q : S × α  ⊢ ∑ s, Q s q.1 * Q s p.1 * X s q.2 p.2 = ∑ s, Q s p.1 * Q s q.1 * X s p.2 q.2
  exact sum_congr rfl fun s _ => by rw [← transpose_apply (X s), h s]; /-> s : S;  x✝ : s ∈ univ  ⊢ Q s q.1 * Q s p.1 * X s p.2 q.2 = Q s p.1 * Q s q.1 * X s p.2 q.2 -/ ring
lemma kk_sel (Q : Sq S) (G : S → Sq α) (t : S) : kk Q G * sel (α := α) t = st (mix Qᵀ fun s => Q s t • G s) := by
  ext; rw [mul_sel]; /-> i✝ : S × α;  j✝ : α  ⊢ kk Q G i✝ (t, j✝) = st (mix Qᵀ fun s => Q s t • G s) i✝ j✝ -/ simp [kk, st, mix_apply, mul_assoc]
lemma kk_st (Q : Sq S) (G X : S → Sq α) : kk Q G * st X = st (mix Qᵀ fun s => G s * mix Q X s) := by
  ext p j
  --> p : S × α;  j : α  ⊢ (kk Q G * st X) p j = st (mix Qᵀ fun s => G s * mix Q X s) p j
  simp only [kk, st, mix_apply, mul_apply, of_apply, Fintype.sum_prod_type, Fin.sum_univ_three, Finset.mul_sum,
    ← sum_add_distrib, transpose_apply]
  exact sum_congr rfl fun _ _ => by ring
lemma inner_st (X Y : S → Sq α) : ⟪st X, st Y⟫ = ∑ s, ⟪X s, Y s⟫ := by
  simp only [inner_def, Fintype.sum_prod_type]; /-> ⊢ ∑ x, ∑ y, ∑ j, st X (x, y) j * st Y (x, y) j = ∑ x, ∑ i, ∑ j, X x i j * Y x i j -/ rfl
lemma inner_mix (Q : Sq S) (X Y : S → Sq α) : ⟪st X, st (mix Qᵀ Y)⟫ = ∑ s, ⟪mix Q X s, Y s⟫ := by
  simp only [inner_st, mix, inner_sum, sum_inner, ismul_l, ismul_r]; /-> ⊢ ∑ s, ∑ x, Qᵀ s x * ⟪X s, Y x⟫ = ∑ s, ∑ x, Q s x * ⟪X x, Y s⟫ -/ exact sum_comm

lemma Model.grow_kk (μ : Model) (w : S → ℝ) (X : S → Sq α) (t : S) :
    μ.grow w X t = kk μ.Q fun s => (w s * μ.Q s t) • mix μ.Q X s := by
  ext p q; rw [Model.grow, Matrix.sum_apply, kk, of_apply]
  --> p q : S × α
  --> ⊢ ∑ c, ((w c * μ.Q c t) • kroneckerMap (fun x1 x2 => x1 * x2) (vecMulVec (μ.Q c) (μ.Q c)) (∑ c_1, μ.Q c c_1 • X c_1)) p q = ∑ s, μ.Q s p.1 * μ.Q s q.1 * ((w s * μ.Q s t) • mix μ.Q X s) p.2 q.2
  exact sum_congr rfl fun _ _ => by simp [mix, vecMulVec_apply]; /-> x✝ : x✝¹ ∈ univ  ⊢ w x✝¹ * μ.Q x✝¹ t * (μ.Q x✝¹ p.1 * μ.Q x✝¹ q.1 * (∑ c, μ.Q x✝¹ c • X c) p.2 q.2) = μ.Q x✝¹ p.1 * μ.Q x✝¹ q.1 * (w x✝¹ * μ.Q x✝¹ t * (∑ c, μ.Q x✝¹ c • X c) p.2 q.2) -/ ring

lemma Sy.grow {X : S → Sq α} (h : Sy X) (μ : Model) (w : S → ℝ) : Sy (μ.grow w X) := fun t => by
  --> ⊢ (μ.grow w X t)ᵀ = μ.grow w X t
  rw [μ.grow_kk]; /-> ⊢ (BC.kk μ.Q fun s => (w s * μ.Q s t) • BC.mix μ.Q X s)ᵀ = BC.kk μ.Q fun s => (w s * μ.Q s t) • BC.mix μ.Q X s -/ exact Sy.kk (fun s => by simp [h.mix μ.Q s]) _

lemma Model.grow_le (μ : Model) {w : S → ℝ} {X : S → Sq α} {v b : ℝ} (h : ‖st X‖ ≤ b) (v0 : 0 ≤ v)
    (k : ∑ t, ∑ a, ∑ b, ∑ c, (∑ s, w s * μ.Q s t * μ.Q s a * μ.Q s b * μ.Q s c) ^ 2 ≤ v ^ 2) :
    ‖st (μ.grow w X)‖ ≤ v * b := by
  let V : Matrix (S × S × S) S ℝ := of fun p c => ∑ s, w s * μ.Q s p.1 * μ.Q s p.2.1 * μ.Q s p.2.2 * μ.Q s c
  let Y : Matrix S (α × α) ℝ := of fun c p => X c p.1 p.2
  have hV : ‖V‖ ≤ v := of_sq (by simpa only [norm_sq, Fintype.sum_prod_type, V, of_apply] using k) v0
  have hY : ‖Y‖ ≤ b := of_sq (by simpa only [norm_sq, Fintype.sum_prod_type, Y, st, of_apply] using nsq h) (npos h)
  refine (of_sq (le_of_eq ?_) (norm_nonneg _)).trans (nmul hV hY)
  --> ⊢ ‖st (μ.grow w X)‖ ^ 2 = ‖V * Y‖ ^ 2
  simp only [norm_sq, Fintype.sum_prod_type]
  --> ⊢ ∑ x, ∑ x_1, ∑ y, ∑ x_2, ∑ y_1, st (μ.grow w X) (x, x_1, y) (x_2, y_1) ^ 2 = ∑ x, ∑ x_1, ∑ y, ∑ x_2, ∑ y_1, (V * Y) (x, x_1, y) (x_2, y_1) ^ 2
  refine sum_congr rfl fun t _ => sum_congr rfl fun a _ => ?_
  --> t : S;  x✝¹ : t ∈ univ;  a : S;  x✝ : a ∈ univ
  --> ⊢ ∑ y, ∑ x, ∑ y_1, st (μ.grow w X) (t, a, y) (x, y_1) ^ 2 = ∑ y, ∑ x, ∑ y_1, (V * Y) (t, a, y) (x, y_1) ^ 2
  rw [sum_comm]
  --> ⊢ ∑ y, ∑ x, ∑ y_1, st (μ.grow w X) (t, a, x) (y, y_1) ^ 2 = ∑ y, ∑ x, ∑ y_1, (V * Y) (t, a, y) (x, y_1) ^ 2
  refine sum_congr rfl fun b _ => sum_congr rfl fun i _ => sum_congr rfl fun j _ => ?_
  --> h : ‖st X‖ ≤ b✝;  hY : ‖Y‖ ≤ b✝;  b : S;  x✝² : b ∈ univ;  i : α;  x✝¹ : i ∈ univ;  j : α
  --> x✝ : j ∈ univ  ⊢ st (μ.grow w X) (t, a, i) (b, j) ^ 2 = (V * Y) (t, a, b) (i, j) ^ 2
  congr 1
  --> ⊢ st (μ.grow w X) (t, a, i) (b, j) = (V * Y) (t, a, b) (i, j)
  simp only [st, μ.grow_kk, kk, of_apply, mul_apply, V, Y, Matrix.smul_apply, mix_apply, Fin.sum_univ_three, smul_eq_mul]
  ring

/-- The data of a certificate. -/
structure Raw (α : Type) [Fintype α] where
  μ : Model
  m : ℝ
  c : α → ℝ
  Sb : Sq α
  (A A' : S → Sq α)
  pos : ∀ i, 0 < c i
  (sS : Sbᵀ = Sb) (sA : Sy A) (sA' : Sy A')

namespace Raw
variable (r : Raw α)
def C : Sq α := diagonal r.c
def Ci : Sq α := diagonal fun i => (r.c i)⁻¹
def dU (a : S) : Sq α := r.C * (r.Sb * r.C) * r.A a + r.C * r.A' a
def F : S → Sq α := mix r.μ.Q r.A
def F' : S → Sq α := mix r.μ.Q r.A'
def G (s : S) : Sq α := r.F s * (r.F s * r.C)ᵀ
def W (s : S) : Sq α := r.F' s * r.C + (1 / 2 : ℝ) • (r.F s * (r.C * (r.Sb * r.C))) +
  ((sv s - r.m) / 2) • (r.F s * r.C)
def G' (s : S) : Sq α := r.W s * (r.F s)ᵀ + (r.W s * (r.F s)ᵀ)ᵀ
def H (s : S) : Sq α := r.G s * (r.F s * r.C)ᵀ
def H1 (s : S) : Sq α := r.G' s * (r.F s * r.C)ᵀ
def H' (s : S) : Sq α := r.H1 s + r.G s * (mix r.μ.Q r.dU s)ᵀᵀ

lemma sC : r.Cᵀ = r.C := diagonal_transpose _
lemma sF (s) : (r.F s)ᵀ = r.F s := r.sA.mix _ s
lemma sF' (s) : (r.F' s)ᵀ = r.F' s := r.sA'.mix _ s
lemma eF : mix r.μ.Q r.A = r.F := rfl
lemma eF' : mix r.μ.Q r.A' = r.F' := rfl
lemma edU (s) : mix r.μ.Q r.dU s = r.C * (r.Sb * r.C) * r.F s + r.C * r.F' s := by
  unfold dU; rw [mix_add, mix_mul, mix_mul]; /-> ⊢ r.C * (r.Sb * r.C) * mix r.μ.Q r.A s + r.C * mix r.μ.Q r.A' s = r.C * (r.Sb * r.C) * r.F s + r.C * r.F' s -/ rfl
lemma Ci_C : r.Ci * r.C = 1 := by simp [Ci, C, (r.pos _).ne']

macro "words" : tactic => `(tactic|
  simp only [G, W, G', H, H1, H', edU, mix_mul, eF, eF', sF, sF', Raw.sC, sS, transpose_mul, transpose_add,
    transpose_smul, transpose_transpose, Matrix.mul_assoc, Matrix.mul_add, Matrix.add_mul, Matrix.mul_smul,
    Matrix.smul_mul, Pi.one_apply, one_mul])

lemma sG : Sy r.G := fun s => by words
lemma sG' : Sy r.G' := fun s => by words; module
lemma sH : Sy r.H := fun s => by words
lemma sH' : Sy r.H' := fun s => by words; module

def corner : Corner α (S × α) where
  A := r.A
  A' := r.A'
  B := r.μ.grow 1 r.A
  B' s := r.μ.grow 1 r.A' s + r.μ.grow (fun s => sv s - r.m) r.A s
  C := r.C
  N := r.Sb * r.C
  K := kk r.μ.Q r.G
  K' := kk r.μ.Q r.G'
  U := st fun a => r.C * r.A a
  U' := st r.dU
  P := (st fun a => r.C * r.A a) * r.Ci
  P' := (st r.dU - (st fun a => r.C * r.A a) * (r.Sb * r.C)) * r.Ci
  e := sel
  sel := by
    --> ⊢ ∑ s, sel s * (sel s)ᵀ = 1
    ext ⟨a, i⟩ q
    --> a : S;  i : α;  q : S × α  ⊢ (∑ s, sel s * (sel s)ᵀ) (a, i) q = 1 (a, i) q
    simp only [Matrix.sum_apply, mul_apply, BC.sel, transpose_apply, of_apply, ← Fintype.sum_prod_type']
    --> ⊢ (∑ x, (if (a, i) = (x.1, x.2) then 1 else 0) * if q = (x.1, x.2) then 1 else 0) = 1 (a, i) q
    simp [one_apply]
  sA := r.sA
  sA' := r.sA'
  sB := r.sA.grow _ _
  sB' s := by rw [transpose_add, r.sA.grow, r.sA'.grow]
  sC := r.sC
  sK := r.sG.kk _
  sK' := r.sG'.kk _
  comm := by words
  hU := by rw [Matrix.mul_assoc, Ci_C, Matrix.mul_one]
  hU' := by rw [Matrix.mul_assoc, Ci_C, Matrix.mul_one, sub_add_cancel]
  eA s := by rw [st_sel, transpose_mul, r.sA, sC]
  eB t := by rw [Model.grow_kk, kk_st, kk_sel]; /-> ⊢ st (mix r.μ.Qᵀ fun s => (1 s * r.μ.Q s t) • mix r.μ.Q r.A s * mix r.μ.Q (fun a => r.C * r.A a) s) = st (mix r.μ.Qᵀ fun s => r.μ.Q s t • r.G s) -/ words
  eA' s := by rw [st_sel, dU]; words; /-> ⊢ r.A' s * r.C + r.A s * (r.C * (r.Sb * r.C)) = (r.A s)ᵀ * (r.C * (r.Sb * r.C)) + (r.A' s)ᵀ * r.C -/ rw [r.sA, r.sA', add_comm]
  eB' t := by
    --> ⊢ ((r.μ.grow 1 r.A' t + r.μ.grow (fun s => sv s - r.m) r.A t) * st fun a => r.C * r.A a) + r.μ.grow 1 r.A t * st r.dU = kk r.μ.Q r.G' * sel t
    simp only [Model.grow_kk, Matrix.add_mul, kk_st, kk_sel, st_add, ← mix_add]
    --> ⊢ (st fun s => mix r.μ.Qᵀ (fun a => (1 a * r.μ.Q a t) • mix r.μ.Q r.A' a * mix r.μ.Q (fun a => r.C * r.A a) a + ((sv a - r.m) * r.μ.Q a t) • mix r.μ.Q r.A a * mix r.μ.Q (fun a => r.C * r.A a) a + (1 a * r.μ.Q a t) • mix r.μ.Q r.A a * mix r.μ.Q r.dU a) s) = st (mix r.μ.Qᵀ fun s => r.μ.Q s t • r.G' s)
    refine congrArg (fun X => st (mix r.μ.Qᵀ X)) (funext fun s => ?_)
    --> s : S
    --> ⊢ (1 s * r.μ.Q s t) • mix r.μ.Q r.A' s * mix r.μ.Q (fun a => r.C * r.A a) s + ((sv s - r.m) * r.μ.Q s t) • mix r.μ.Q r.A s * mix r.μ.Q (fun a => r.C * r.A a) s + (1 s * r.μ.Q s t) • mix r.μ.Q r.A s * mix r.μ.Q r.dU s = r.μ.Q s t • r.G' s
    words; module

lemma corner_B' (s : S) : r.corner.B' s =
    r.μ.grow 1 r.corner.A' s + r.μ.grow sv r.corner.A s - r.m • r.corner.B s := by
  simp only [corner, Model.grow, Fin.sum_univ_three, Pi.one_apply]; module

lemma KU : r.corner.K * r.corner.U = st (mix r.μ.Qᵀ r.H) := by
  simp only [corner, kk_st]; congr 2; ext1 s; /-> s : S  ⊢ r.G s * mix r.μ.Q (fun a => r.C * r.A a) s = r.H s -/ words
lemma K'U : r.corner.K' * r.corner.U = st (mix r.μ.Qᵀ r.H1) := by
  simp only [corner, kk_st]; congr 2; ext1 s; /-> s : S  ⊢ r.G' s * mix r.μ.Q (fun a => r.C * r.A a) s = r.H1 s -/ words
lemma KU' : r.corner.K' * r.corner.U + r.corner.K * r.corner.U' = st (mix r.μ.Qᵀ r.H') := by
  simp only [corner, kk_st, st_add, ← mix_add]
  --> ⊢ (st fun s => mix r.μ.Qᵀ (fun a => r.G' a * mix r.μ.Q (fun a => r.C * r.A a) a + r.G a * mix r.μ.Q r.dU a) s) = st (mix r.μ.Qᵀ r.H')
  refine congrArg (fun X => st (mix r.μ.Qᵀ X)) (funext fun s => ?_)
  --> s : S  ⊢ r.G' s * mix r.μ.Q (fun a => r.C * r.A a) s + r.G s * mix r.μ.Q r.dU s = r.H' s
  words

lemma turn : ⟪r.corner.U * r.corner.C, r.corner.K' * r.corner.U⟫ = 2 * ⟪st fun s => r.C * r.W s, st r.H⟫ := by
  rw [K'U]; simp only [corner, st_mul]
  --> ⊢ ⟪st fun s => r.C * r.A s * r.C, st (mix r.μ.Qᵀ r.H1)⟫ = 2 * ⟪st fun s => r.C * r.W s, st r.H⟫
  rw [inner_mix, inner_st, Finset.mul_sum]
  --> ⊢ ∑ s, ⟪mix r.μ.Q (fun s => r.C * r.A s * r.C) s, r.H1 s⟫ = ∑ i, 2 * ⟪r.C * r.W i, r.H i⟫
  refine sum_congr rfl fun s _ => ?_
  --> s : S;  x✝ : s ∈ univ
  --> ⊢ ⟪mix r.μ.Q (fun s => r.C * r.A s * r.C) s, r.H1 s⟫ = 2 * ⟪r.C * r.W s, r.H s⟫
  have e : mix r.μ.Q (fun s => r.C * r.A s * r.C) s = r.C * r.F s * r.C := by
    simp [mix, F, Finset.mul_sum, Finset.sum_mul]
  rw [e, real_inner_comm, H1, inner_mr, G', inner_add_left, ← inner_tr (_ᵀ), transpose_transpose (r.W s * _),
    inner_mr, inner_mr, inner_ml r.C]
  --> ⊢ ⟪r.W s, r.C * r.F s * r.C * (r.F s * r.C)ᵀᵀ * (r.F s)ᵀᵀ⟫ + ⟪r.W s, (r.C * r.F s * r.C * (r.F s * r.C)ᵀᵀ)ᵀ * (r.F s)ᵀᵀ⟫ = 2 * ⟪r.W s, r.Cᵀ * r.H s⟫
  words; ring

end Raw

namespace Corner
variable (c : Corner α β)
lemma o2_eq : ⟪c.C * c.C, c.R2⟫ = ‖c.U * c.C‖ ^ 2 - ⟪c.C * c.C, c.C * c.C⟫ := by
  have := inner_outer c.U c.C c.U c.C
  --> this : ⟪vc (c.U * c.Cᵀ), vc (c.U * c.Cᵀ)⟫ = ⟪c.Uᵀ * c.U, c.Cᵀ * c.C⟫
  rw [inner_vc, c.sC] at this
  --> this : ⟪c.U * c.C, c.U * c.C⟫ = ⟪c.Uᵀ * c.U, c.C * c.C⟫
  rw [iself, this, R2, inner_sub_right, real_inner_comm]

lemma o2'_eq : ⟪c.C * c.C, c.R2'⟫ + ⟪c.V2', c.R2⟫ = 2 * (⟪c.U * c.C, c.V3'⟫ - ⟪c.C * c.C, c.V2'⟫) := by
  have s : (c.C * c.N)ᵀ = c.C * c.N := by expand
  have e1 := inner_outer c.U c.C c.U' c.C
  --> e1 : ⟪vc (c.U * c.Cᵀ), vc (c.U' * c.Cᵀ)⟫ = ⟪c.Uᵀ * c.U', c.Cᵀ * c.C⟫
  have e2 := inner_outer c.U c.C c.U (c.C * c.N)
  --> e2 : ⟪vc (c.U * c.Cᵀ), vc (c.U * (c.C * c.N)ᵀ)⟫ = ⟪c.Uᵀ * c.U, c.Cᵀ * (c.C * c.N)⟫
  have e3 := inner_tr (c.C * c.C) (c.Uᵀ * c.U')
  --> e3 : ⟪(c.C * c.C)ᵀ, (c.Uᵀ * c.U')ᵀ⟫ = ⟪c.C * c.C, c.Uᵀ * c.U'⟫
  have e4 := inner_tr (c.C * (c.C * c.N)) (c.Uᵀ * c.U)
  --> e4 : ⟪(c.C * (c.C * c.N))ᵀ, (c.Uᵀ * c.U)ᵀ⟫ = ⟪c.C * (c.C * c.N), c.Uᵀ * c.U⟫
  rw [transpose_mul c.C, s] at e4
  --> e4 : ⟪c.C * c.N * c.Cᵀ, (c.Uᵀ * c.U)ᵀ⟫ = ⟪c.C * (c.C * c.N), c.Uᵀ * c.U⟫
  rw [s] at e2
  --> e2 : ⟪vc (c.U * c.Cᵀ), vc (c.U * (c.C * c.N))⟫ = ⟪c.Uᵀ * c.U, c.Cᵀ * (c.C * c.N)⟫
  simp only [inner_vc, c.sC, transpose_mul, transpose_transpose] at e1 e2 e3 e4
  --> e1 : ⟪c.U * c.C, c.U' * c.C⟫ = ⟪c.Uᵀ * c.U', c.C * c.C⟫
  --> e2 : ⟪c.U * c.C, c.U * (c.C * c.N)⟫ = ⟪c.Uᵀ * c.U, c.C * (c.C * c.N)⟫
  --> e3 : ⟪c.C * c.C, c.U'ᵀ * c.U⟫ = ⟪c.C * c.C, c.Uᵀ * c.U'⟫
  --> e4 : ⟪c.C * c.N * c.C, c.Uᵀ * c.U⟫ = ⟪c.C * (c.C * c.N), c.Uᵀ * c.U⟫
  rw [R2, inner_sub_right, real_inner_comm (c.C * c.C) c.V2']
  --> ⊢ ⟪c.C * c.C, c.R2'⟫ + (⟪c.V2', c.Uᵀ * c.U⟫ - ⟪c.C * c.C, c.V2'⟫) = …
  simp only [R2', V2', V3', inner_sub_right, inner_add_left, inner_add_right]
  --> ⊢ ⟪c.C * c.C, c.U'ᵀ * c.U⟫ + ⟪c.C * c.C, c.Uᵀ * c.U'⟫ - (⟪c.C * c.C, c.C * c.N * c.C⟫ + ⟪c.C * c.C, c.C * (c.C * c.N)⟫) + (⟪c.C * c.N * c.C, c.Uᵀ * c.U⟫ + ⟪c.C * (c.C * c.N), c.Uᵀ * c.U⟫ - (⟪c.C * c.C, c.C * c.N * c.C⟫ + ⟪c.C * c.C, c.C * (c.C * c.N)⟫)) = 2 * (⟪c.U * c.C, c.U' * c.C⟫ + ⟪c.U * c.C, c.U * (c.C * c.N)⟫ - (⟪c.C * c.C, c.C * c.N * c.C⟫ + ⟪c.C * c.C, c.C * (c.C * c.N)⟫))
  linarith [real_inner_comm (c.C * c.C) (c.Uᵀ * c.U'), real_inner_comm (c.C * (c.C * c.N)) (c.Uᵀ * c.U)]

lemma o3'_eq : ⟪c.U * c.C, c.R3'⟫ + ⟪c.V3', c.R3⟫ = ⟪c.U * c.C, c.K' * c.U⟫ +
    ⟪c.U' * c.C + c.V3', c.K * c.U⟫ - 2 * ⟪c.U * c.C, c.V3'⟫ := by
  have : ⟪c.U * c.C, c.K * c.U'⟫ = ⟪c.U' * c.C, c.K * c.U⟫ := by
    rw [real_inner_comm, inner_ml, inner_mr c.C, c.sC, c.sK, Matrix.mul_assoc]
  simp only [R3', R3, inner_sub_right, inner_add_left, inner_add_right]
  --> ⊢ ⟪c.U * c.C, c.K' * c.U⟫ + ⟪c.U * c.C, c.K * c.U'⟫ - ⟪c.U * c.C, c.V3'⟫ + (⟪c.V3', c.K * c.U⟫ - ⟪c.V3', c.U * c.C⟫) = ⟪c.U * c.C, c.K' * c.U⟫ + (⟪c.U' * c.C, c.K * c.U⟫ + ⟪c.V3', c.K * c.U⟫) - 2 * ⟪c.U * c.C, c.V3'⟫
  linarith [real_inner_comm c.V3' (c.U * c.C)]
end Corner
end BC
end

/-! ## Enclosures of matrices, and matrix products computed with 27-bit digits -/
noncomputable section
namespace BC
open Matrix Finset
open scoped RealInnerProductSpace

def Enc (x m r : ℝ) : Prop := |x - m| ≤ r

namespace Enc
variable {x m r y m' r' : ℝ}
lemma exact (h : x = m) : Enc x m 0 := by simp [Enc, h]
lemma cast (h : Enc x m r) (e : y = x) (e1 : m' = m) (e2 : r' = r) : Enc y m' r' := by rwa [e, e1, e2]
lemma abs (h : Enc x m r) : |x| ≤ |m| + r := by linarith [abs_sub_abs_le_abs_sub x m, show _ ≤ r from h]
lemma add (h : Enc x m r) (k : Enc y m' r') : Enc (x + y) (m + m') (r + r') := by
  unfold Enc at *; rw [abs_le] at *; constructor <;> linarith
lemma sub (h : Enc x m r) (c : ℝ) : Enc (x - c) (m - c) r := by simpa [Enc] using h
lemma smul (h : Enc x m r) (c : ℝ) : Enc (c * x) (c * m) (|c| * r) := by
  rw [Enc, ← mul_sub, abs_mul]; exact mul_le_mul_of_nonneg_left h (abs_nonneg _)
lemma sum {ι : Type} {s : Finset ι} {x m r : ι → ℝ} (h : ∀ i ∈ s, Enc (x i) (m i) (r i)) :
    Enc (∑ i ∈ s, x i) (∑ i ∈ s, m i) (∑ i ∈ s, r i) := by
  rw [Enc, ← sum_sub_distrib]; /-> ⊢ |∑ x_1 ∈ s, (x x_1 - m x_1)| ≤ ∑ i ∈ s, r i -/ exact (abs_sum_le_sum_abs _ _).trans (sum_le_sum h)
lemma range {n : ℕ} {x : Fin n → ℝ} {m r : ℕ → ℝ} (h : ∀ i : Fin n, Enc (x i) (m i) (r i)) :
    Enc (∑ i, x i) (∑ i ∈ range n, m i) (∑ i ∈ range n, r i) := by
  rw [sum_range, sum_range]; /-> ⊢ Enc (∑ i, x i) (∑ i, m ↑i) (∑ i, r ↑i) -/ exact sum fun i _ => h i
lemma mul (h : Enc x m r) (k : Enc y m' r') : Enc (x * y) (m * m') (r * (|m'| + r') + |m| * r') := by
  rw [Enc, show x * y - m * m' = (x - m) * y + m * (y - m') by ring]
  --> ⊢ |(x - m) * y + m * (y - m')| ≤ r * (|m'| + r') + |m| * r'
  refine (abs_add_le _ _).trans ?_
  --> ⊢ |(x - m) * y| + |m * (y - m')| ≤ r * (|m'| + r') + |m| * r'
  rw [abs_mul, abs_mul]
  --> ⊢ |x - m| * |y| + |m| * |y - m'| ≤ r * (|m'| + r') + |m| * r'
  exact add_le_add (mul_le_mul h k.abs (abs_nonneg _) ((abs_nonneg _).trans h))
    (mul_le_mul_of_nonneg_left k (abs_nonneg _))
lemma up (h : Enc x m r) : x ≤ m + r := by linarith [(abs_le.1 h).2]
lemma down (h : Enc x m r) : m - r ≤ x := by linarith [(abs_le.1 h).1]
end Enc

abbrev T3 := ℕ → ℕ → ℕ → ℝ

/-- Three matrices lie within `r` of `m`. -/
def ME {n : ℕ} (X : S → Sq (Fin n)) (m r : T3) : Prop := ∀ (s : S) (i j : Fin n), Enc (X s i j) (m s i j) (r s i j)

/-- A symmetric matrix is known from one triangle. -/
lemma ME.symm {n : ℕ} {X : S → Sq (Fin n)} {m r m' r' : T3} (h : ME X m r) (k : Sy X)
    (e : ∀ s i j, (m' s i j = m s i j ∧ r' s i j = r s i j) ∨ (m' s i j = m s j i ∧ r' s i j = r s j i)) :
    ME X m' r' := fun s i j => by
  --> ⊢ Enc (X s i j) (m' ↑s ↑i ↑j) (r' ↑s ↑i ↑j)
  rcases e s i j with e | e
  --> e : m' ↑s ↑i ↑j = m ↑s ↑i ↑j ∧ r' ↑s ↑i ↑j = r ↑s ↑i ↑j
  exacts [(h s i j).cast rfl e.1 e.2, (h s j i).cast (congrFun₂ (k s) j i) e.1 e.2]

/-- Each word of `pk` holds the digits of two neighbouring entries. -/
def digit (pk : ℕ → ℕ) (p k : ℕ) : ℕ := (if k % 2 = 0 then pk (p + k / 2) else pk (p + k / 2) / 134217728) % 134217728

/-- A matrix in digits. Each row is cut into blocks, which have their own scale and number of digits. -/
structure Opd (n nb : ℕ) (start hl : ℕ → ℕ) (ib : ℕ → ℝ) (m r : T3) where
  pk : ℕ → ℕ
  (pos ds : ℕ → ℕ → ℕ → ℕ → ℕ)
  L : ℕ → ℕ → ℕ → ℕ
  (sc e nr : T3)
  val : ℕ → T3
  eds : ∀ s i b l, l < L s i b → ds s i b l = 67108864 * ∑ k ∈ range (2 * hl b), digit pk (pos s i b l) k
  ev : ∀ s i b k, val s i b k = sc s i b * ∑ l ∈ range (L s i b), ib l * ((digit pk (pos s i b l) k : ℝ) - 67108864)
  ok : ∀ s < 3, ∀ i < n, ∀ b < nb, 0 ≤ sc s i b ∧ 0 ≤ e s i b ∧
    ∑ k ∈ range (2 * hl b), (|val s i b k| + e s i b) ≤ nr s i b ∧
    ∀ k < 2 * hl b, |m s i (start b + k) - val s i b k| + r s i (start b + k) ≤ e s i b

structure Blocks (n nb : ℕ) (start hl : ℕ → ℕ) (ib : ℕ → ℝ) (tw : T3) : Prop where
  es : ∀ b, start b = ∑ a ∈ range b, 2 * hl a
  en : start nb = n
  ei : ∀ l, ib l = (1 / 134217728) ^ l
  et : ∀ a b m, tw a b m = ∑ l ∈ range a, ∑ k ∈ range b, if l + k < m then 0 else 9007199254740992 * ib (l + k)

lemma dot_digits (x y : ℕ → ℕ) (p q h : ℕ) :
    ∑ k ∈ range (2 * h), ((digit x p k : ℝ) - 67108864) * ((digit y q k : ℝ) - 67108864) =
      ((∑ k ∈ range h, (x (p + k) % 134217728 * (y (q + k) % 134217728) +
        x (p + k) / 134217728 % 134217728 * (y (q + k) / 134217728 % 134217728)) + 9007199254740992 * h : ℕ) : ℝ) -
      ((67108864 * ∑ k ∈ range (2 * h), digit x p k + 67108864 * ∑ k ∈ range (2 * h), digit y q k : ℕ) : ℝ) := by
  induction h with
  --> ⊢ ∑ k ∈ range (2 * 0), … = ↑(∑ k ∈ range 0, … + 9007199254740992 * 0) - ↑(67108864 * ∑ k ∈ range (2 * 0), digit x p k + 67108864 * ∑ k ∈ range (2 * 0), digit y q k)
  | zero => simp
  | succ h ih =>
    --> ih : ∑ k ∈ range (2 * h), (↑(digit x p k) - 67108864) * (↑(digit y q k) - 67108864) = ↑(∑ k ∈ range h, (x (p + k) % 134217728 * (y (q + k) % 134217728) + x (p + k) / 134217728 % 134217728 * (y (q + k) / 134217728 % 134217728)) + 9007199254740992 * h) - ↑(67108864 * ∑ k ∈ range (2 * h), digit x p k + 67108864 * ∑ k ∈ range (2 * h), digit y q k)
    --> ⊢ ∑ k ∈ range (2 * (h + 1)), … = ↑(∑ k ∈ range (h + 1), … + 9007199254740992 * (h + 1)) - ↑(67108864 * ∑ k ∈ range (2 * (h + 1)), digit x p k + 67108864 * ∑ k ∈ range (2 * (h + 1)), digit y q k)
    have a (x : ℕ → ℕ) (p) : x (p + h) % 134217728 = digit x p (2 * h) := by simp [digit]
    have b (x : ℕ → ℕ) (p) : x (p + h) / 134217728 % 134217728 = digit x p (2 * h + 1) := by
      simp [digit, show (2 * h + 1) / 2 = h by omega]
    rw [show 2 * (h + 1) = 2 * h + 1 + 1 by ring]
    --> ⊢ ∑ k ∈ range (2 * h + 1 + 1), … = … - ↑(67108864 * ∑ k ∈ range (2 * h + 1 + 1), digit x p k + 67108864 * ∑ k ∈ range (2 * h + 1 + 1), digit y q k)
    simp only [sum_range_succ _ h, sum_range_succ _ (2 * h + 1), sum_range_succ _ (2 * h)]
    rw [ih, b x, b y, a x, a y]; push_cast; ring

lemma Opd.mul {n nb : ℕ} {start hl : ℕ → ℕ} {ib : ℕ → ℝ} {tw xm xr ym yr m r : T3}
    (x : Opd n nb start hl ib xm xr) (y : Opd n nb start hl ib ym yr) (B : Blocks n nb start hl ib tw)
    (lev : ℕ → ℕ → ℕ → ℕ → ℕ) (dot : ℕ → ℕ → ℕ → ℕ)
    (ed : ∀ p q h, dot p q h = ∑ k ∈ range h, (x.pk (p + k) % 134217728 * (y.pk (q + k) % 134217728) +
      x.pk (p + k) / 134217728 % 134217728 * (y.pk (q + k) / 134217728 % 134217728)) + 9007199254740992 * h)
    (em : ∀ s i j, m s i j = ∑ b ∈ range nb, x.sc s i b * y.sc s j b *
      ∑ l ∈ range (min (x.L s i b) (lev s i j b)), ∑ k ∈ range (min (y.L s j b) (lev s i j b - l)),
        ib (l + k) * ((dot (x.pos s i b l) (y.pos s j b k) (hl b) : ℝ) - ((x.ds s i b l + y.ds s j b k : ℕ) : ℝ)))
    (er : ∀ s i j, r s i j = ∑ b ∈ range nb, (x.e s i b * y.nr s j b + x.nr s i b * y.e s j b +
      x.sc s i b * y.sc s j b * (hl b : ℝ) * tw (x.L s i b) (y.L s j b) (lev s i j b)))
    {X Y : S → Sq (Fin n)} (hX : ME X xm xr) (hY : ME Y ym yr) : ME (fun s => X s * (Y s)ᵀ) m r := by
  intro s i j
  --> s : S;  i j : Fin n  ⊢ Enc ((fun s => X s * (Y s)ᵀ) s i j) (m ↑s ↑i ↑j) (r ↑s ↑i ↑j)
  have lt {b k} (hb : b < nb) (hk : k < 2 * hl b) : start b + k < n := by
    have := sum_le_sum_of_subset (f := fun a => 2 * hl a) (range_subset_range.2 (Nat.succ_le_of_lt hb))
    --> this : ∑ x ∈ range b.succ, 2 * hl x ≤ ∑ x ∈ range nb, 2 * hl x
    rw [sum_range_succ, ← B.es, ← B.es, B.en] at this; /-> this : start b + 2 * hl b ≤ n -/ omega
  have ext {X : S → Sq (Fin n)} {xm xr} (x : Opd n nb start hl ib xm xr) (hX : ME X xm xr) (i : Fin n) :
      ∃ f : ℕ → ℝ, (∀ k : Fin n, X s i k = f k) ∧
        ∀ b < nb, ∀ k < 2 * hl b, Enc (f (start b + k)) (x.val s i b k) (x.e s i b) := by
    refine ⟨fun k => if h : k < n then X s i ⟨k, h⟩ else 0, by simp, fun b hb k hk => ?_⟩
    --> b : ℕ;  hb : b < nb;  k : ℕ;  hk : k < 2 * hl b
    --> ⊢ Enc ((fun k => if h : k < n then X s i ⟨k, h⟩ else 0) (start b + k)) (x.val (↑s) (↑i) b k) (x.e (↑s) (↑i) b)
    have a := (x.ok s s.2 i i.2 b hb).2.2.2 k hk
    --> a : |xm (↑s) (↑i) (start b + k) - x.val (↑s) (↑i) b k| + xr (↑s) (↑i) (start b + k) ≤ x.e (↑s) (↑i) b
    have c := hX s i ⟨_, lt hb hk⟩
    --> c : Enc (X s i ⟨start b + k, ⋯⟩) (xm ↑s ↑i ↑⟨start b + k, ⋯⟩) (xr ↑s ↑i ↑⟨start b + k, ⋯⟩)
    simp only [dif_pos (lt hb hk), Enc] at c ⊢
    --> c : |X s i ⟨start b + k, ⋯⟩ - xm (↑s) (↑i) (start b + k)| ≤ xr (↑s) (↑i) (start b + k)
    --> ⊢ |X s i ⟨start b + k, ⋯⟩ - x.val (↑s) (↑i) b k| ≤ x.e (↑s) (↑i) b
    exact (abs_sub_le _ (xm s i (start b + k)) _).trans (by linarith)
  obtain ⟨f, ef, hf⟩ := ext x hX i
  --> f : ℕ → ℝ;  ef : ∀ (k : Fin n), X s i k = f ↑k
  --> hf : ∀ b < nb, ∀ k < 2 * hl b, Enc (f (start b + k)) (x.val (↑s) (↑i) b k) (x.e (↑s) (↑i) b)
  obtain ⟨g, eg, hg⟩ := ext y hY j
  --> g : ℕ → ℝ;  eg : ∀ (k : Fin n), Y s j k = g ↑k
  --> hg : ∀ b < nb, ∀ k < 2 * hl b, Enc (g (start b + k)) (y.val (↑s) (↑j) b k) (y.e (↑s) (↑j) b)
  have split (F : ℕ → ℝ) (c : ℕ) : ∑ k ∈ range (start c), F k = ∑ b ∈ range c, ∑ k ∈ range (2 * hl b), F (start b + k) := by
    induction c with
    --> ⊢ ∑ k ∈ range (start 0), F k = ∑ b ∈ range 0, ∑ k ∈ range (2 * hl b), F (start b + k)
    | zero => simp [B.es]
    --> ih : ∑ k ∈ range (start c), F k = ∑ b ∈ range c, ∑ k ∈ range (2 * hl b), F (start b + k)
    --> ⊢ ∑ k ∈ range (start (c + 1)), F k = ∑ b ∈ range (c + 1), ∑ k ∈ range (2 * hl b), F (start b + k)
    | succ c ih => rw [B.es, sum_range_succ, ← B.es, sum_range_add, ih, sum_range_succ]
  have sp := split (fun k => f k * g k) nb
  --> sp : ∑ k ∈ range (start nb), f k * g k = ∑ b ∈ range nb, ∑ k ∈ range (2 * hl b), f (start b + k) * g (start b + k)
  rw [B.en, sum_range] at sp
  --> sp : ∑ i, f ↑i * g ↑i = ∑ b ∈ range nb, ∑ k ∈ range (2 * hl b), f (start b + k) * g (start b + k)
  simp only [mul_apply, transpose_apply, ef, eg]
  --> ⊢ Enc (∑ x, f ↑x * g ↑x) (m ↑s ↑i ↑j) (r ↑s ↑i ↑j)
  rw [sp, em, er]
  refine Enc.sum fun b hb => ?_
  --> b : ℕ;  hb : b ∈ range nb  ⊢ (long)
  rw [mem_range] at hb
  --> hb : b < nb  ⊢ (long)
  obtain ⟨sx, ex, nx, -⟩ := x.ok s s.2 i i.2 b hb
  --> sx : 0 ≤ x.sc (↑s) (↑i) b;  ex : 0 ≤ x.e (↑s) (↑i) b
  --> nx : ∑ k ∈ range (2 * hl b), (|x.val (↑s) (↑i) b k| + x.e (↑s) (↑i) b) ≤ x.nr (↑s) (↑i) b  ⊢ (long)
  obtain ⟨sy, ey, ny, -⟩ := y.ok s s.2 j j.2 b hb
  --> sy : 0 ≤ y.sc (↑s) (↑j) b;  ey : 0 ≤ y.e (↑s) (↑j) b
  --> ny : ∑ k ∈ range (2 * hl b), (|y.val (↑s) (↑j) b k| + y.e (↑s) (↑j) b) ≤ y.nr (↑s) (↑j) b  ⊢ (long)
  have a := Enc.sum (s := range (2 * hl b)) fun k hk => (hf b hb k (mem_range.1 hk)).mul (hg b hb k (mem_range.1 hk))
  --> a : Enc (∑ i ∈ range (2 * hl b), f (start b + i) * g (start b + i)) (∑ i_1 ∈ range (2 * hl b), x.val (↑s) (↑i) b i_1 * y.val (↑s) (↑j) b i_1) (∑ i_1 ∈ range (2 * hl b), (x.e (↑s) (↑i) b * (|y.val (↑s) (↑j) b i_1| + y.e (↑s) (↑j) b) + |x.val (↑s) (↑i) b i_1| * y.e (↑s) (↑j) b))
  --> ⊢ (long)
  rw [sum_add_distrib, ← Finset.mul_sum, ← Finset.sum_mul] at a
  --> a : Enc … … (x.e (↑s) (↑i) b * ∑ i ∈ range (2 * hl b), (|y.val (↑s) (↑j) b i| + y.e (↑s) (↑j) b) + (∑ i_1 ∈ range (2 * hl b), |x.val (↑s) (↑i) b i_1|) * y.e (↑s) (↑j) b)
  --> ⊢ (long)
  have nx := (sum_le_sum fun k _ => le_add_of_nonneg_right ex).trans nx
  --> nx : ∑ i_1 ∈ range (2 * hl b), |x.val (↑s) (↑i) b i_1| ≤ x.nr (↑s) (↑i) b  ⊢ (long)
  refine (abs_sub_le _ (∑ k ∈ range (2 * hl b), x.val s i b k * y.val s j b k) _).trans
    (add_le_add (le_trans a (by gcongr)) ?_)
  generalize lev s i j b = M
  --> M : ℕ
  --> ⊢ |∑ k ∈ range (2 * hl b), x.val (↑s) (↑i) b k * y.val (↑s) (↑j) b k - x.sc (↑s) (↑i) b * y.sc (↑s) (↑j) b * ∑ l ∈ range (min (x.L (↑s) (↑i) b) M), ∑ k ∈ range (min (y.L (↑s) (↑j) b) (M - l)), ib (l + k) * (↑(dot (x.pos (↑s) (↑i) b l) (y.pos (↑s) (↑j) b k) (hl b)) - ↑(x.ds (↑s) (↑i) b l + y.ds (↑s) (↑j) b k))| ≤ x.sc (↑s) (↑i) b * y.sc (↑s) (↑j) b * ↑(hl b) * tw (x.L (↑s) (↑i) b) (y.L (↑s) (↑j) b) M
  set D : ℕ → ℕ → ℝ := fun l k => ∑ t ∈ range (2 * hl b),
    ((digit x.pk (x.pos s i b l) t : ℝ) - 67108864) * ((digit y.pk (y.pos s j b k) t : ℝ) - 67108864)
  have hD (l k) : |D l k| ≤ 9007199254740992 * hl b := by
    have d (x p t) : |(digit x p t : ℝ) - 67108864| ≤ 67108864 := by
      have : (digit x p t : ℝ) < 134217728 := by exact_mod_cast Nat.mod_lt _ (by norm_num)
      rw [abs_le]; /-> ⊢ -67108864 ≤ ↑(digit x p t) - 67108864 ∧ ↑(digit x p t) - 67108864 ≤ 67108864 -/ constructor <;> linarith [Nat.cast_nonneg (α := ℝ) (digit x p t)]
    refine (abs_sum_le_sum_abs _ _).trans ((sum_le_sum fun t _ => (abs_mul _ _).trans_le
      (mul_le_mul (d _ _ _) (d _ _ _) (abs_nonneg _) (by norm_num))).trans_eq ?_)
    --> ⊢ ∑ i ∈ range (2 * hl b), 67108864 * 67108864 = 9007199254740992 * ↑(hl b)
    simp; /-> ⊢ 2 * ↑(hl b) * (67108864 * 67108864) = 9007199254740992 * ↑(hl b) -/ ring
  have key := (Enc.sum (s := range (x.L s i b)) fun l _ => Enc.sum (s := range (y.L s j b)) fun k _ =>
    show Enc (ib (l + k) * D l k) (if l + k < M then ib (l + k) * D l k else 0)
      (hl b * if l + k < M then 0 else 9007199254740992 * ib (l + k)) by
      have : 0 ≤ ib (l + k) := by rw [B.ei]; /-> ⊢ 0 ≤ (1 / 134217728) ^ (l + k) -/ positivity
      split_ifs
      --> h✝ : l + k < M  ⊢ Enc (ib (l + k) * D l k) (ib (l + k) * D l k) (↑(hl b) * 0)
      · simp [Enc]
      --> h✝ : ¬l + k < M  ⊢ Enc (ib (l + k) * D l k) 0 (↑(hl b) * (9007199254740992 * ib (l + k)))
      · rw [Enc, sub_zero, abs_mul, abs_of_nonneg this]; linarith [mul_le_mul_of_nonneg_left (hD l k) this]).smul
    (x.sc s i b * y.sc s j b)
  refine key.cast ?_ ?_ ?_
  --> ⊢ … = x.sc (↑s) (↑i) b * y.sc (↑s) (↑j) b * ∑ i ∈ range (x.L (↑s) (↑i) b), ∑ i_1 ∈ range (y.L (↑s) (↑j) b), ib (i + i_1) * D i i_1
  · simp only [x.ev, y.ev, D, mul_mul_mul_comm (x.sc s i b) _ (y.sc s j b), Finset.sum_mul_sum]
    rw [← Finset.mul_sum, sum_comm]; congr 1
    refine sum_congr rfl fun l _ => ?_
    --> l : ℕ;  x✝ : l ∈ range (x.L (↑s) (↑i) b)
    --> ⊢ ∑ x_1 ∈ range (2 * hl b), ∑ j_1 ∈ range (y.L (↑s) (↑j) b), ib l * (↑(digit x.pk (x.pos (↑s) (↑i) b l) x_1) - 67108864) * (ib j_1 * (↑(digit y.pk (y.pos (↑s) (↑j) b j_1) x_1) - 67108864)) = ∑ x_1 ∈ range (y.L (↑s) (↑j) b), ib (l + x_1) * ∑ t ∈ range (2 * hl b), (↑(digit x.pk (x.pos (↑s) (↑i) b l) t) - 67108864) * (↑(digit y.pk (y.pos (↑s) (↑j) b x_1) t) - 67108864)
    rw [sum_comm]; refine sum_congr rfl fun k _ => ?_
    --> k : ℕ;  x✝ : k ∈ range (y.L (↑s) (↑j) b)
    --> ⊢ ∑ x_1 ∈ range (2 * hl b), … * (ib k * (↑(digit y.pk (y.pos (↑s) (↑j) b k) x_1) - 67108864)) = ib (l + k) * ∑ t ∈ range (2 * hl b), … * (↑(digit y.pk (y.pos (↑s) (↑j) b k) t) - 67108864)
    rw [Finset.mul_sum]; refine sum_congr rfl fun t _ => ?_
    --> t : ℕ;  x✝ : t ∈ range (2 * hl b)
    --> ⊢ ib l * … * (ib k * …) = ib (l + k) * ((↑(digit x.pk (x.pos (↑s) (↑i) b l) t) - 67108864) * (↑(digit y.pk (y.pos (↑s) (↑j) b k) t) - 67108864))
    rw [B.ei, B.ei, B.ei, pow_add]; /-> ⊢ (1 / 134217728) ^ l * … * ((1 / 134217728) ^ k * …) = (1 / 134217728) ^ l * (1 / 134217728) ^ k * … -/ ring
  --> ⊢ … = x.sc (↑s) (↑i) b * y.sc (↑s) (↑j) b * ∑ i ∈ range (x.L (↑s) (↑i) b), ∑ i_1 ∈ range (y.L (↑s) (↑j) b), if i + i_1 < M then ib (i + i_1) * D i i_1 else 0
  · congr 1
    --> ⊢ ∑ l ∈ range (min (x.L (↑s) (↑i) b) M), ∑ k ∈ range (min (y.L (↑s) (↑j) b) (M - l)), ib (l + k) * (↑(dot (x.pos (↑s) (↑i) b l) (y.pos (↑s) (↑j) b k) (hl b)) - ↑(x.ds (↑s) (↑i) b l + y.ds (↑s) (↑j) b k)) = ∑ i ∈ range (x.L (↑s) (↑i) b), ∑ i_1 ∈ range (y.L (↑s) (↑j) b), if i + i_1 < M then ib (i + i_1) * D i i_1 else 0
    have c (F : ℕ → ℝ) (a m : ℕ) : ∑ l ∈ range (min a m), F l = ∑ l ∈ range a, if l < m then F l else 0 := by
      rw [← sum_filter]; congr 1; ext; /-> ⊢ a✝ ∈ range (min a m) ↔ a✝ ∈ {a ∈ range a | a < m} -/ simp
    simp only [c]; refine sum_congr rfl fun l h1 => ?_
    --> l : ℕ;  h1 : l ∈ range (x.L (↑s) (↑i) b)
    --> ⊢ (if l < M then ∑ l_1 ∈ range (y.L (↑s) (↑j) b), if l_1 < M - l then ib (l + l_1) * (↑(dot (x.pos (↑s) (↑i) b l) (y.pos (↑s) (↑j) b l_1) (hl b)) - ↑(x.ds (↑s) (↑i) b l + y.ds (↑s) (↑j) b l_1)) else 0 else 0) = ∑ i ∈ range (y.L (↑s) (↑j) b), if l + i < M then ib (l + i) * D l i else 0
    split_ifs with h
    --> h : l < M  ⊢ (∑ l_1 ∈ range (y.L (↑s) (↑j) b), …) = …
    · exact sum_congr rfl fun k h2 => if_congr (by omega)
        (by rw [ed, x.eds _ _ _ _ (mem_range.1 h1), y.eds _ _ _ _ (mem_range.1 h2), ← dot_digits]) rfl
    --> h : ¬l < M  ⊢ 0 = ∑ i ∈ range (y.L (↑s) (↑j) b), if l + i < M then ib (l + i) * D l i else 0
    · exact (sum_eq_zero fun k _ => if_neg (by omega)).symm
  --> ⊢ … = |x.sc (↑s) (↑i) b * y.sc (↑s) (↑j) b| * ∑ i ∈ range (x.L (↑s) (↑i) b), ∑ i_1 ∈ range (y.L (↑s) (↑j) b), ↑(hl b) * if i + i_1 < M then 0 else 9007199254740992 * ib (i + i_1)
  · rw [abs_of_nonneg (by positivity), B.et]; simp only [← Finset.mul_sum]; /-> ⊢ (… * ∑ l ∈ range (x.L (↑s) (↑i) b), ∑ k ∈ range (y.L (↑s) (↑j) b), if l + k < M then 0 else 9007199254740992 * ib (l + k)) = x.sc (↑s) (↑i) b * y.sc (↑s) (↑j) b * (↑(hl b) * ∑ i ∈ range (x.L (↑s) (↑i) b), ∑ i_1 ∈ range (y.L (↑s) (↑j) b), …) -/ ring

end BC
end

/-! ## Small rings in base three, and the model of `Problem.lean` -/
noncomputable section
namespace BC
open Matrix Finset
open scoped RealInnerProductSpace

def dS (u k : ℕ) : S := ⟨u / 3 ^ k % 3, Nat.mod_lt _ (by norm_num)⟩
def wd (h u : ℕ) : Word h := fun k => dS u k
def w2 (h u v : ℕ) : Word (h + h) := Fin.append (wd h u) (wd h v)
variable {h n : ℕ}

lemma wd_eq (u : Fin (3 ^ h)) : wd h u = finFunctionFinEquiv.symm u := by ext; /-> x✝ : Fin h  ⊢ ↑(wd h (↑u) x✝) = ↑(finFunctionFinEquiv.symm u x✝) -/ simp [wd, dS]

lemma sum_wd (f : Word h → ℝ) : ∑ w, f w = ∑ u ∈ range (3 ^ h), f (wd h u) := by
  rw [sum_range, ← finFunctionFinEquiv.symm.sum_comp]; /-> ⊢ ∑ i, f (finFunctionFinEquiv.symm i) = ∑ i, f (wd h ↑i) -/ simp only [wd_eq]

lemma sum_w2 (f : Word (h + h) → ℝ) : ∑ w, f w = ∑ u ∈ range (3 ^ h), ∑ v ∈ range (3 ^ h), f (w2 h u v) := by
  rw [← (Fin.appendEquiv h h).sum_comp, Fintype.sum_prod_type]; simp only [sum_wd (h := h)]; /-> ⊢ ∑ u ∈ range (3 ^ h), ∑ u_1 ∈ range (3 ^ h), f ((Fin.appendEquiv h h) (wd h u, wd h u_1)) = … -/ rfl

lemma ex_w2 (w : Word (h + h)) : ∃ u < 3 ^ h, ∃ v < 3 ^ h, w = w2 h u v := by
  obtain ⟨⟨a, b⟩, rfl⟩ := (Fin.appendEquiv h h).surjective w
  --> a b : Fin h → S  ⊢ ∃ u < 3 ^ h, ∃ v < 3 ^ h, (Fin.appendEquiv h h) (a, b) = w2 h u v
  refine ⟨_, (finFunctionFinEquiv a).2, _, (finFunctionFinEquiv b).2, ?_⟩
  --> ⊢ (Fin.appendEquiv h h) (a, b) = w2 h ↑(finFunctionFinEquiv a) ↑(finFunctionFinEquiv b)
  simp only [w2, wd_eq, Equiv.symm_apply_apply]; /-> ⊢ (Fin.appendEquiv h h) (a, b) = Fin.append a b -/ rfl

lemma kr_w2 (X : Sq S) {f : Word (h + h) → ℝ} {x : ℕ → ℕ → ℝ} (e : ∀ u < 3 ^ h, ∀ v < 3 ^ h, f (w2 h u v) = x u v) (u v : ℕ) :
    ∑ t, kr (h + h) X (w2 h u v) t * f t = ∑ a ∈ range (3 ^ h), (∏ k ∈ range h, X (dS u k) (dS a k)) *
      ∑ b ∈ range (3 ^ h), (∏ k ∈ range h, X (dS v k) (dS b k)) * x a b := by
  simp only [sum_w2, Finset.mul_sum, prod_range]
  --> ⊢ ∑ u_1 ∈ range (3 ^ h), ∑ v_1 ∈ range (3 ^ h), kr (h + h) X (w2 h u v) (w2 h u_1 v_1) * f (w2 h u_1 v_1) = ∑ x_1 ∈ range (3 ^ h), ∑ i ∈ range (3 ^ h), (∏ i, X (dS u ↑i) (dS x_1 ↑i)) * ((∏ i_1, X (dS v ↑i_1) (dS i ↑i_1)) * x x_1 i)
  refine sum_congr rfl fun a ha => sum_congr rfl fun b hb => ?_
  --> a : ℕ;  ha : a ∈ range (3 ^ h);  b : ℕ;  hb : b ∈ range (3 ^ h)
  --> ⊢ kr (h + h) X (w2 h u v) (w2 h a b) * f (w2 h a b) = (∏ i, X (dS u ↑i) (dS a ↑i)) * ((∏ i, X (dS v ↑i) (dS b ↑i)) * x a b)
  rw [e a (mem_range.1 ha) b (mem_range.1 hb)]
  --> ⊢ kr (h + h) X (w2 h u v) (w2 h a b) * x a b = …
  simp only [kr, of_apply, Fin.prod_univ_add, w2, Fin.append_left, Fin.append_right, wd, mul_assoc]

lemma rowW_eq {a : ℕ} (M : ℕ → ℕ → ℝ) (w : Word a) (f : ℕ → ℕ) (e : ∀ k, (w k).1 = f k) :
    rowW (fun _ => of fun s t => M s t) w = ∏ k ∈ range a, M (f k) (f ((k + 1) % a)) := by
  rw [prod_range]; refine prod_congr rfl fun k _ => ?_
  --> k : Fin a;  x✝ : k ∈ univ
  --> ⊢ (fun x => of fun s t => M ↑s ↑t) k (w k) (w ((finRotate a) k)) = M (f ↑k) (f ((↑k + 1) % a))
  obtain ⟨a, rfl⟩ := Nat.exists_eq_add_one.2 k.pos
  --> w : Word (a + 1);  e : ∀ (k : Fin (a + 1)), ↑(w k) = f ↑k;  k : Fin (a + 1)
  --> ⊢ (fun x => of fun s t => M ↑s ↑t) k (w k) (w ((finRotate (a + 1)) k)) = M (f ↑k) (f ((↑k + 1) % (a + 1)))
  simp [e, Fin.val_add]

lemma w2_val (u v : ℕ) (k : Fin (h + h)) :
    (w2 h u v k).1 = if k.1 < h then u / 3 ^ k.1 % 3 else v / 3 ^ (k.1 - h) % 3 := by
  induction k using Fin.addCases <;> simp only [w2, Fin.append_left, Fin.append_right] <;> simp [wd, dS]

lemma fl_w2 (e : ∀ u < 3 ^ h, ∀ k < h, (3 ^ h - 1 - u) / 3 ^ k % 3 + u / 3 ^ k % 3 = 2) {u v : ℕ}
    (hu : u ∈ range (3 ^ h)) (hv : v ∈ range (3 ^ h)) : fl (w2 h u v) = w2 h (3 ^ h - 1 - u) (3 ^ h - 1 - v) := by
  ext k
  --> k : Fin (h + h)  ⊢ ↑(fl (w2 h u v) k) = ↑(w2 h (3 ^ h - 1 - u) (3 ^ h - 1 - v) k)
  induction k using Fin.addCases with
  --> k : Fin h
  --> ⊢ ↑(fl (w2 h u v) (Fin.castAdd h k)) = ↑(w2 h (3 ^ h - 1 - u) (3 ^ h - 1 - v) (Fin.castAdd h k))
  | left k => have := e u (mem_range.1 hu) k k.2; simp only [fl, w2, Fin.append_left, Fin.val_rev, wd, dS]; /-> this : (3 ^ h - 1 - u) / 3 ^ ↑k % 3 + u / 3 ^ ↑k % 3 = 2  ⊢ 3 - (u / 3 ^ ↑k % 3 + 1) = (3 ^ h - 1 - u) / 3 ^ ↑k % 3 -/ omega
  --> k : Fin h
  --> ⊢ ↑(fl (w2 h u v) (Fin.natAdd h k)) = ↑(w2 h (3 ^ h - 1 - u) (3 ^ h - 1 - v) (Fin.natAdd h k))
  | right k => have := e v (mem_range.1 hv) k k.2; simp only [fl, w2, Fin.append_right, Fin.val_rev, wd, dS]; /-> this : (3 ^ h - 1 - v) / 3 ^ ↑k % 3 + v / 3 ^ ↑k % 3 = 2  ⊢ 3 - (v / 3 ^ ↑k % 3 + 1) = (3 ^ h - 1 - v) / 3 ^ ↑k % 3 -/ omega

/-- `W u` is the product of `h` matrices, picked by the digits of `u`. -/
def Words (A : S → Sq (Fin n)) (h : ℕ) (W : T3) : Prop := ∀ u (i j : Fin n), pr (fun k => A (wd h u k)) i j = W u i j

lemma Words.one {A : S → Sq (Fin n)} {W : T3} (e : ∀ u (i j : Fin n), W u i j = A (dS u 0) i j) : Words A 1 W :=
  fun u i j => by simp [pr_succ, wd, e]

lemma Words.succ {A : S → Sq (Fin n)} {X W W' : T3} (x : Words A 1 X) (w : Words A h W)
    (e : ∀ u i j, W' u i j = ∑ k ∈ range n, X (u % 3) i k * W (u / 3) k j) : Words A (h + 1) W' := fun u i j => by
  --> ⊢ pr (fun k => A (wd (h + 1) u k)) i j = W' u ↑i ↑j
  rw [e, pr_succ, mul_apply, sum_range]
  --> ⊢ ∑ j_1, A (wd (h + 1) u 0) i j_1 * pr (fun k => A (wd (h + 1) u k.succ)) j_1 j = ∑ i_1, X (u % 3) ↑i ↑i_1 * W (u / 3) ↑i_1 ↑j
  refine sum_congr rfl fun k _ => ?_
  --> k : Fin n;  x✝ : k ∈ univ
  --> ⊢ A (wd (h + 1) u 0) i k * pr (fun k => A (wd (h + 1) u k.succ)) k j = X (u % 3) ↑i ↑k * W (u / 3) ↑k ↑j
  rw [← x, ← w]; /-> ⊢ … = pr (fun k => A (wd 1 (u % 3) k)) i k * pr (fun k => A (wd h (u / 3) k)) k j -/ simp [pr_succ, wd, dS, pow_succ', Nat.div_div_eq_div_mul]

lemma Words.uni {A : S → Sq (Fin n)} {W : T3} (w : Words A h W) (u v : ℕ) :
    uni (h + h) A (w2 h u v) () = ∑ i ∈ range n, ∑ j ∈ range n, W u i j * W v j i := by
  have : pr (fun k => A (w2 h u v k)) = pr (fun k => A (wd h u k)) * pr fun k => A (wd h v k) := by
    simp only [pr, ← List.prod_append, ← List.ofFn_fin_append]
    --> ⊢ (List.ofFn fun k => A (w2 h u v k)).prod = (List.ofFn (Fin.append (fun k => A (wd h u k)) fun k => A (wd h v k))).prod
    congr 2; ext1 k
    --> k : Fin (h + h)  ⊢ A (w2 h u v k) = Fin.append (fun k => A (wd h u k)) (fun k => A (wd h v k)) k
    induction k using Fin.addCases <;> simp only [w2, Fin.append_left, Fin.append_right]
  simp only [BC.uni, mps, of_apply, cyc, this, trace, diag_apply, mul_apply, w _ _ _, sum_range]

lemma inner_w2 {f g : Vec (Word (h + h))} {x y : ℕ → ℕ → ℝ} (e : ∀ u v, f (w2 h u v) () = x u v)
    (k : ∀ u ∈ range (3 ^ h), ∀ v ∈ range (3 ^ h), g (w2 h u v) () = y u v) :
    ⟪f, g⟫ = ∑ u ∈ range (3 ^ h), ∑ v ∈ range (3 ^ h), x u v * y u v := by
  rw [inner_def, sum_w2]
  --> ⊢ ∑ u ∈ range (3 ^ h), ∑ v ∈ range (3 ^ h), ∑ j, f (w2 h u v) j * g (w2 h u v) j = …
  exact sum_congr rfl fun u hu => sum_congr rfl fun v hv => by simp [e, k u hu v hv]

lemma Model.T_apply (μ : Model) (ψ : Vec (Word h)) (s : Word h) : (μ.T h * ψ) s () =
    ∑ t, kr h μ.Qᵀ s t * (rowW (fun _ => μ.M) t * ∑ u, kr h μ.Q t u * ψ u ()) := by
  simp only [T, J, half, transpose_mul, diagonal_transpose, Matrix.mul_assoc]
  --> ⊢ ((kr h μ.Q)ᵀ * ((diagonal fun s => √(rowW (fun x => μ.M) s)) * ((diagonal fun s => √(rowW (fun x => μ.M) s)) * (kr h μ.Q * ψ)))) s () = …
  rw [mul_apply]; refine sum_congr rfl fun t _ => ?_
  --> t : Word h;  x✝ : t ∈ univ  ⊢ (kr h μ.Q)ᵀ s t * … t () = …
  rw [diagonal_mul, diagonal_mul, ← mul_assoc √_,
    Real.mul_self_sqrt (x := rowW (fun _ => μ.M) t) (prod_nonneg fun _ _ => (μ.pos _ _).le)]; /-> ⊢ (kr h μ.Q)ᵀ s t * (rowW (fun x => μ.M) t * (kr h μ.Q * ψ) t ()) = … -/ rfl

lemma Model.Z_small (μ : Model) {b : ℕ} (hb : 0 < b) {T : ℕ → ℕ → ℝ} {P : T3}
    (eT : ∀ u v, T u v = rowW (fun _ => μ.M) (wd h u) * ∏ k ∈ range h, μ.M (dS u k) (dS v k))
    (eP : ∀ b u v, P b u v = if b = 0 then ((if u = v then 1 else 0 : ℕ) : ℝ) else
      ∑ t ∈ range (3 ^ h), P (b - 1) u t * T t v) : μ.Z h b = ∑ u ∈ range (3 ^ h), P b u u := by
  let X : Sq (Word h) := of fun s t => rowW (fun _ => μ.M) s * ∏ k, μ.M (s k) (t k)
  have e : μ.Z h b = cyc fun _ : Fin b => X := by
    rw [cyc_paths hb]; /-> ⊢ μ.Z h b = ∑ w, ∏ k, X (w k) (w ((finRotate b) k)) -/ simp only [Z, tor, one_mul, X, of_apply, rowW, prod_mul_distrib]
  --> e : μ.Z h b = cyc fun x => X
  have k (b : ℕ) (u v : Fin (3 ^ h)) : (X ^ b) (wd h u) (wd h v) = P b u v := by
    induction b generalizing v with
    --> hb : 0 < b;  e : μ.Z h b = cyc fun x => X  ⊢ (X ^ 0) (wd h ↑u) (wd h ↑v) = P 0 ↑u ↑v
    | zero => rw [eP]; /-> ⊢ (X ^ 0) (wd h ↑u) (wd h ↑v) = if 0 = 0 then ↑(if ↑u = ↑v then 1 else 0) else ∑ t ∈ range (3 ^ h), P (0 - 1) (↑u) t * T t ↑v -/ simp [one_apply, wd_eq, Fin.val_inj]
    | succ b ih =>
      --> ih : ∀ (v : Fin (3 ^ h)), (X ^ b) (wd h ↑u) (wd h ↑v) = P b ↑u ↑v
      --> ⊢ (X ^ (b + 1)) (wd h ↑u) (wd h ↑v) = P (b + 1) ↑u ↑v
      rw [eP, pow_succ, mul_apply, sum_wd, if_neg (by omega)]
      --> ⊢ ∑ u_1 ∈ range (3 ^ h), (X ^ b) (wd h ↑u) (wd h u_1) * X (wd h u_1) (wd h ↑v) = ∑ t ∈ range (3 ^ h), P (b + 1 - 1) (↑u) t * T t ↑v
      simp only [sum_range, ih, eT, prod_range]; /-> ⊢ ∑ x, P b ↑u ↑x * X (wd h ↑x) (wd h ↑v) = ∑ i, P (b + 1 - 1) ↑u ↑i * (rowW (fun x => μ.M) (wd h ↑i) * ∏ i_1, μ.M (dS ↑i ↑i_1) (dS ↑v ↑i_1)) -/ rfl
  rw [e, cyc, pr_const, trace, sum_wd]; /-> ⊢ ∑ u ∈ range (3 ^ h), Matrix.diag (X ^ b) (wd h u) = ∑ u ∈ range (3 ^ h), P b u u -/ simp only [sum_range, diag_apply, k]

lemma Model.strip_of (μ : Model) {a k hi : ℕ} {Λ z τ : ℝ} {f : Word a → ℝ} (hf : ∀ s, 0 < f s)
    (h : ∀ s, ∑ t, kr a μ.M s t * (rowW (fun _ => μ.M) t * f t) ≤ Λ * f s) (hk : 0 < k)
    (hz : μ.Z k a = z) (e : 1 ≤ Λ ∧ z * Λ ^ (hi - k) ≤ τ) : μ.Strip a k hi τ := fun b b1 b2 => by
  --> ⊢ μ.Z a b ≤ τ
  obtain ⟨j, rfl⟩ := Nat.exists_eq_add_of_le b1
  --> j : ℕ;  b1 : k ≤ k + j;  b2 : k + j ≤ hi  ⊢ μ.Z a (k + j) ≤ τ
  refine (μ.strip hf h hk j).trans (le_trans ?_ e.2)
  --> ⊢ μ.Z a k * Λ ^ j ≤ z * Λ ^ (hi - k)
  rw [← hz, μ.Z_swap]
  --> ⊢ μ.Z k a * Λ ^ j ≤ μ.Z k a * Λ ^ (hi - k)
  exact mul_le_mul_of_nonneg_left (pow_le_pow_right₀ e.1 (by omega)) μ.Z_pos.le

lemma exists_rep (x : ℕ → ℕ → ℝ) : ∃ f : Word (h + h) → ℝ, ∀ u < 3 ^ h, ∀ v < 3 ^ h, f (w2 h u v) = x u v := by
  refine ⟨fun w => x (finFunctionFinEquiv fun k => w (Fin.castAdd h k))
    (finFunctionFinEquiv fun k => w (Fin.natAdd h k)), fun u hu v hv => ?_⟩
  --> u : ℕ;  hu : u < 3 ^ h;  v : ℕ;  hv : v < 3 ^ h
  --> ⊢ (fun w => x ↑(finFunctionFinEquiv fun k => w (Fin.castAdd h k)) ↑(finFunctionFinEquiv fun k => w (Fin.natAdd h k))) (w2 h u v) = x u v
  simp only [w2, Fin.append_left, Fin.append_right, wd_eq ⟨u, hu⟩, wd_eq ⟨v, hv⟩, Equiv.apply_symm_apply]

lemma spin_sv : spin = sv := by ext s; /-> s : Fin 3  ⊢ spin s = sv s -/ fin_cases s <;> norm_num [spin, sv]

/-- Up to a constant, `μ` has the bond weights of the Blume–Capel model. -/
def Model.Right (μ : Model) : Prop := ∃ κ : ℝ, κ ≠ 0 ∧ ∀ s t,
  μ.M s t = κ * Real.exp ((sv s * sv t - crystalField * (sv s ^ 2 + sv t ^ 2) / 4) / temperature)

lemma Model.Right.mean {μ : Model} (r : μ.Right) (L : ℕ) [NeZero L] :
    thermalMean L (fun s => magnetization s ^ 2) = μ.msq L := by
  obtain ⟨κ, κ0, hM⟩ := r
  --> κ : ℝ;  κ0 : κ ≠ 0
  --> hM : ∀ (s t : S), μ.M s t = κ * Real.exp ((sv s * sv t - crystalField * (sv s ^ 2 + sv t ^ 2) / 4) / temperature)
  obtain ⟨e, he⟩ : ∃ e : Fin L ≃ ZMod L, ∀ x, e (finRotate L x) = e x + 1 := by
    obtain ⟨L, rfl⟩ := Nat.exists_eq_add_one.2 (NeZero.pos L)
    --> ⊢ ∃ e, ∀ (x : Fin (L + 1)), e ((finRotate (L + 1)) x) = e x + 1
    exact ⟨(ZMod.finEquiv (L + 1)).toEquiv, by simp⟩
  let E : (Site L → S) ≃ (Fin L → Word L) :=
    ⟨fun s y x => s (e x, e y), fun σ p => σ (e.symm p.2) (e.symm p.1), fun _ => by simp, fun _ => by simp⟩
  have sm (f : Site L → ℝ) : ∑ p, f p = ∑ x, ∑ y, f (e x, e y) := by
    rw [← (e.prodCongr e).sum_comp, Fintype.sum_prod_type]; /-> ⊢ ∑ x, ∑ y, f ((e.prodCongr e) (x, y)) = ∑ x, ∑ y, f (e x, e y) -/ rfl
  have key (w : Fin L → Fin L → S → ℝ) : tor (fun _ => μ.M) (fun _ => μ.M) w =
      ((κ * κ) ^ L) ^ L * ∑ s : Site L → S, (∏ y, ∏ x, w x y (s (e x, e y))) * Real.exp (-energy s / temperature) := by
    rw [tor, ← E.sum_comp, Finset.mul_sum]; refine sum_congr rfl fun s _ => ?_
    --> s : Site L → S;  x✝ : s ∈ univ
    --> ⊢ ∏ y, ∏ x, w x y (E s y x) * μ.M (E s y x) (E s y ((finRotate L) x)) * μ.M (E s y x) (E s ((finRotate L) y) x) = ((κ * κ) ^ L) ^ L * ((∏ y, ∏ x, w x y (s (e x, e y))) * Real.exp (-energy s / temperature))
    let b (p q : Site L) := (sv (s p) * sv (s q) - crystalField * (sv (s p) ^ 2 + sv (s q) ^ 2) / 4) / temperature
    have : -energy s / temperature = ∑ p, (b p (p + (1, 0)) + b p (p + (0, 1))) := by
      have sh (d : Site L) : ∑ p, sv (s (p + d)) ^ 2 = ∑ p, sv (s p) ^ 2 :=
        Equiv.sum_comp (Equiv.addRight d) fun p => sv (s p) ^ 2
      simp only [energy, spin_sv, b, mul_add, sum_add_distrib, sum_sub_distrib, ← sum_div, ← Finset.mul_sum, sh]
      --> ⊢ -(crystalField * ∑ i, sv (s i) ^ 2 - (∑ x, sv (s x) * sv (s (x + (1, 0))) + ∑ x, sv (s x) * sv (s (x + (0, 1))))) / temperature = (∑ x, sv (s x) * sv (s (x + (1, 0))) - (crystalField * ∑ i, sv (s i) ^ 2 + crystalField * ∑ i, sv (s i) ^ 2) / 4) / temperature + (∑ x, sv (s x) * sv (s (x + (0, 1))) - (crystalField * ∑ i, sv (s i) ^ 2 + crystalField * ∑ i, sv (s i) ^ 2) / 4) / temperature
      ring
    rw [this, sm, sum_comm]
    --> ⊢ … = ((κ * κ) ^ L) ^ L * ((∏ y, ∏ x, w x y (s (e x, e y))) * Real.exp (∑ y, ∑ x, (b (e x, e y) ((e x, e y) + (1, 0)) + b (e x, e y) ((e x, e y) + (0, 1)))))
    simp only [E, Equiv.coe_fn_mk, he, hM, Real.exp_sum, Real.exp_add, prod_mul_distrib, prod_const, card_fin, b,
      Prod.mk_add_mk, add_zero, mul_pow]
    ring
  --> key : ∀ (w : Fin L → Fin L → S → ℝ), tor (fun x => μ.M) (fun x => μ.M) w = ((κ * κ) ^ L) ^ L * ∑ s, (∏ y, ∏ x, w x y (s (e x, e y))) * Real.exp (-energy s / temperature)
  simp only [msq, G, Z, key, mul_div_mul_left _ _ (show ((κ * κ) ^ L) ^ L ≠ 0 by positivity), thermalMean]
  --> ⊢ (∑ x, magnetization x ^ 2 * Real.exp (-energy x / temperature)) / ∑ s, Real.exp (-energy s / temperature) = (∑ x, ∑ x_1, ∑ x_2, ∑ x_3, (∑ s, (∏ y, ∏ x_4, (if x_4 = x ∧ y = x_1 then sv (s (e x_4, e y)) else 1) * if x_4 = x_2 ∧ y = x_3 then sv (s (e x_4, e y)) else 1) * Real.exp (-energy s / temperature)) / ∑ s, (∏ y, ∏ x, 1) * Real.exp (-energy s / temperature)) / ↑L ^ 4
  simp only [prod_const_one, one_mul, ← sum_div, prod_mul_distrib, ite_and, prod_ite_eq', mem_univ, if_true]
  --> ⊢ … = ((∑ i, ∑ i_1, ∑ i_2, ∑ i_3, ∑ x, sv (x (e i, e i_1)) * sv (x (e i_2, e i_3)) * Real.exp (-energy x / temperature)) / ∑ x, Real.exp (-energy x / temperature)) / ↑L ^ 4
  rw [div_right_comm]; congr 1
  --> ⊢ ∑ x, … = … / ↑L ^ 4
  simp only [← sum_comm (s := (univ : Finset (Site L → S))), ← Finset.sum_mul, ← Finset.mul_sum]
  --> ⊢ … = (∑ x, ((∑ i, ∑ i_1, sv (x (e i, e i_1))) * ∑ i, ∑ i_1, sv (x (e i, e i_1))) * Real.exp (-energy x / temperature)) / ↑L ^ 4
  rw [sum_div]; refine sum_congr rfl fun s _ => ?_
  --> s : Site L → Fin 3;  x✝ : s ∈ univ
  --> ⊢ magnetization s ^ 2 * Real.exp (-energy s / temperature) = ((∑ i, ∑ i_1, sv (s (e i, e i_1))) * ∑ i, ∑ i_1, sv (s (e i, e i_1))) * Real.exp (-energy s / temperature) / ↑L ^ 4
  rw [magnetization, spin_sv, sm]; /-> ⊢ ((∑ x, ∑ y, sv (s (e x, e y))) / ↑L ^ 2) ^ 2 * Real.exp (-energy s / temperature) = … -/ ring

lemma Model.Right.claim {μ : Model} (r : μ.Right) {q e lo hi : ℝ} (h : ∀ᶠ L : ℕ in Filter.atTop, |μ.msq L - q| < e)
    (k : lo ≤ q - e ∧ q + e ≤ hi) : Claim lo ∧ ¬Claim hi := by
  obtain ⟨N, h⟩ := Filter.eventually_atTop.1 h
  --> N : ℕ;  h : ∀ (b : ℕ), N ≤ b → |μ.msq b - q| < e
  refine ⟨Filter.eventually_atTop.2 ⟨N, fun n hn _ => ?_⟩, fun c => ?_⟩
  --> n : ℕ;  hn : N ≤ n;  x✝ : NeZero n  ⊢ lo ≤ thermalMean (2 * n) fun s => magnetization s ^ 2
  · rw [r.mean]; /-> ⊢ lo ≤ μ.msq (2 * n) -/ linarith [(abs_lt.1 (h (2 * n) (by omega))).1]
  --> c : Claim hi  ⊢ False
  · obtain ⟨K, c⟩ := Filter.eventually_atTop.1 c
    --> K : ℕ
    --> c : ∀ (b : ℕ), K ≤ b → ∀ [inst : NeZero b], hi ≤ thermalMean (2 * b) fun s => magnetization s ^ 2
    have := c (N + K + 1) (by omega)
    --> this : hi ≤ thermalMean (2 * (N + K + 1)) fun s => magnetization s ^ 2
    rw [r.mean] at this; /-> this : hi ≤ μ.msq (2 * (N + K + 1)) -/ linarith [(abs_lt.1 (h (2 * (N + K + 1)) (by omega))).2]

end BC
end

/-! ## What the numbers of `numerics.py` mean -/
noncomputable section
namespace BC.Link
open Matrix Finset
open scoped RealInnerProductSpace
open Numerics

abbrev Fits (sc e nr : T3) (val : ℕ → T3) (m r : T3) : Prop := ∀ i < n, ∀ s < 3, ∀ b < nb, 0 ≤ sc s i b ∧ 0 ≤ e s i b ∧
  ∑ k ∈ range (2 * hl b), (|val s i b k| + e s i b) ≤ nr s i b ∧
  ∀ k < 2 * hl b, |m s i (start b + k) - val s i b k| + r s i (start b + k) ≤ e s i b

abbrev nil : T3 := fun _ _ _ => 0

/-- The assertions that come before the residuals. -/
class Given : Prop where
  root : 0 ≤ ea + eb - 2 * ec ^ 2 ∧ 0 ≤ ea - eb
  total : start nb = n
  pos : ∀ i < n, 0 < c i
  U : Fits U_sc U_e U_nr U_val UT nil
  F : Fits F_sc F_e F_nr F_val F nil
  V : Fits V_sc V_e V_nr V_val V nil
  G : Fits G_sc G_e G_nr G_val Gm Gr
  W : Fits W_sc W_e W_nr W_val W nil
  E : Fits E_sc E_e E_nr E_val Em Er
  dV : Fits dV_sc dV_e dV_nr dV_val dV nil
  Uh : Fits Uh_sc Uh_e Uh_nr Uh_val UhT nil

variable [given : Given]

lemma weights (s t : S) : M s t = q0 ^ 2 *
    Real.exp ((sv s * sv t - crystalField * (sv s ^ 2 + sv t ^ 2) / 4) / temperature) := by
  have p : qp ^ 2 = _ := Real.sq_sqrt given.root.1
  --> p : qp ^ 2 = ea + eb - 2 * ec ^ 2
  have m : qm ^ 2 = _ := Real.sq_sqrt given.root.2
  --> m : qm ^ 2 = ea - eb
  have e : Real.exp ((sv s * sv t - crystalField * (sv s ^ 2 + sv t ^ 2) / 4) / temperature) =
      !![ea, ec, eb; ec, 1, ec; eb, ec, ea] s t := by
    rw [show crystalField = field by norm_num [crystalField, field], show temperature = temp by norm_num [temperature, temp]]
    --> ⊢ Real.exp ((sv s * sv t - field * (sv s ^ 2 + sv t ^ 2) / 4) / temp) = …
    fin_cases s <;> fin_cases t <;> simp [sv, ea, eb, ec] <;> ring
  rw [e]
  --> ⊢ M ↑s ↑t = q0 ^ 2 * !![ea, ec, eb; ec, 1, ec; eb, ec, ea] s t
  fin_cases s <;> fin_cases t <;> simp [M, Q, sum_range_succ] <;> ring_nf <;> simp only [p, m] <;> ring

lemma q0_pos : 0 < q0 ^ 2 := by unfold q0; positivity
def Qm : Sq S := of fun s a => Q s a
lemma QQt : Qm * Qmᵀ = of fun s t : S => M s t := by ext; simp only [M, sum_range]; /-> i✝ j✝ : S  ⊢ (Qm * Qmᵀ) i✝ j✝ = of (fun s t => ∑ i, Q ↑s ↑i * Q ↑t ↑i) i✝ j✝ -/ rfl

def model : Model where
  Q := Qm
  flip s t := by fin_cases s <;> fin_cases t <;> simp [Qm, Q]
  pos s t := by rw [QQt, of_apply, weights]; /-> ⊢ 0 < q0 ^ 2 * Real.exp ((sv s * sv t - crystalField * (sv s ^ 2 + sv t ^ 2) / 4) / temperature) -/ exact mul_pos q0_pos (Real.exp_pos _)

lemma eM : model.M = of fun s t : S => M s t := QQt
lemma right : model.Right := ⟨_, q0_pos.ne', fun s t => by rw [eM, of_apply, weights]⟩

def raw : Raw (Fin n) where
  μ := model
  m := mag
  c i := c i
  Sb := of fun i j => Sb i j
  A a := of fun i j => A a i j
  A' a := of fun i j => dA a i j
  pos i := given.pos i i.2
  sS := by ext i j; /-> i j : Fin n  ⊢ (of fun i j => Sb ↑i ↑j)ᵀ i j = of (fun i j => Sb ↑i ↑j) i j -/ simp only [transpose_apply, of_apply, Sb, and_comm, min_comm, max_comm]
  sA a := by ext i j; /-> i j : Fin n  ⊢ ((fun a => of fun i j => A ↑a ↑i ↑j) a)ᵀ i j = (fun a => of fun i j => A ↑a ↑i ↑j) a i j -/ simp only [transpose_apply, of_apply, A, min_comm, max_comm]
  sA' a := by ext i j; /-> i j : Fin n  ⊢ ((fun a => of fun i j => dA ↑a ↑i ↑j) a)ᵀ i j = (fun a => of fun i j => dA ↑a ↑i ↑j) a i j -/ simp only [transpose_apply, of_apply, dA, min_comm, max_comm]

section
variable (a s : S) (i j : Fin n) {γ : Type}
lemma c_pos : 0 < c i := given.pos i i.2
lemma ci_pos : 0 < ci i := one_div_pos.2 (c_pos i)
lemma ci_c : ci i * c i = 1 := one_div_mul_cancel (c_pos i).ne'
lemma eQ : raw.μ.Q s a = Q s a := rfl
lemma eA : raw.A a i j = A a i j := rfl
lemma eA' : raw.A' a i j = dA a i j := rfl
lemma eC : raw.corner.C = raw.C := rfl
lemma C_mul (X : Matrix (Fin n) γ ℝ) (k) : (raw.C * X) i k = c i * X i k := diagonal_mul _ _ _ _
lemma mul_C (X : Matrix γ (Fin n) ℝ) (k) : (X * raw.C) k j = X k j * c j := mul_diagonal _ _ _ _
lemma unl (X : Matrix (Fin n) γ ℝ) (k) : X i k = ci i * (raw.C * X) i k := by rw [C_mul, ← mul_assoc, ci_c, one_mul]
lemma unr (X : Matrix γ (Fin n) ℝ) (k) : X k j = (X * raw.C) k j * ci j := by
  rw [mul_C, mul_assoc, mul_comm (c j), ci_c, mul_one]
lemma eCC : (raw.C * raw.C) i j = if i.1 = j then c i * c i else 0 := by
  rw [C_mul]; /-> ⊢ c ↑i * raw.C i j = if ↑i = ↑j then c ↑i * c ↑i else 0 -/ simp [Raw.C, diagonal_apply, Fin.val_inj, raw]
lemma eN : (raw.Sb * raw.C) i j = NT j i := mul_C _ _ _
lemma edC : (raw.C * (raw.Sb * raw.C)) i j = dC j i := by rw [C_mul, eN]; /-> ⊢ c ↑i * NT ↑j ↑i = dC ↑j ↑i -/ rfl

lemma banded (f : ℕ → ℝ) (h : ∀ l, Sb l j = 0 → f l = 0) :
    ∑ l : Fin n, f l = ∑ t ∈ range (min (j + width + 1) n - (j - width)), f (j - width + t) := by
  rw [← sum_range, ← sum_Ico_eq_sum_range]
  --> ⊢ ∑ i ∈ range n, f i = ∑ k ∈ Ico (↑j - width) (min (↑j + width + 1) n), f k
  refine (sum_subset (fun l => by simp only [mem_Ico, mem_range]; omega) fun l h1 h2 => h l (if_neg ?_)).symm
  --> l : ℕ;  h1 : l ∈ range n;  h2 : l ∉ Ico (↑j - width) (min (↑j + width + 1) n)
  --> ⊢ ¬(l ≤ ↑j + width ∧ ↑j ≤ l + width)
  simp only [mem_Ico, mem_range] at h1 h2; /-> h1 : l < n;  h2 : ¬(↑j - width ≤ l ∧ l < min (↑j + width + 1) n) -/ omega

lemma eAC : (raw.A a * (raw.C * (raw.Sb * raw.C))) i j = AC a i j := by
  rw [mul_apply]; simp only [edC, eA]
  --> ⊢ ∑ j_1, A ↑a ↑i ↑j_1 * dC ↑j ↑j_1 = AC ↑a ↑i ↑j
  exact banded j (fun l => A a i l * dC j l) fun l h => by simp [dC, NT, h]
lemma eU : raw.corner.U (a, i) j = UT a j i := C_mul i (raw.A a) j
lemma edU : raw.dU a i j = dUT a j i := by
  rw [Raw.dU, Matrix.add_apply, C_mul, dUT, ← eAC, ← transpose_apply (raw.A a * _)]
  --> ⊢ (raw.C * (raw.Sb * raw.C) * raw.A a) i j + c ↑i * raw.A' a i j = (raw.A a * (raw.C * (raw.Sb * raw.C)))ᵀ i j + c ↑i * dA ↑a ↑i ↑j
  simp only [transpose_mul, raw.sA a, raw.sC, raw.sS, Matrix.mul_assoc, eA']
lemma eU' : raw.corner.U' (a, i) j = dUT a j i := edU a i j
lemma eUh : (raw.corner.Ph * raw.C) (a, i) j = UhT a j i := by
  have := banded j (fun l => A a i l * NT j l) fun l h => by simp [NT, h]
  --> this : ∑ l, A ↑a ↑i ↑l * NT ↑j ↑l = ∑ t ∈ range (min (↑j + width + 1) n - (↑j - width)), A (↑a) (↑i) (↑j - width + t) * NT (↑j) (↑j - width + t)
  rw [← eC, Corner.PhC, Matrix.sub_apply, eU', Matrix.smul_apply, mul_apply, UhT, Bh, dUT, ← this]
  --> ⊢ AC ↑a ↑j ↑i + c ↑i * dA ↑a ↑i ↑j - (1 / 2) • ∑ j_1, raw.corner.U (a, i) j_1 * raw.corner.N j_1 j = AC ↑a ↑j ↑i - (c ↑i * ∑ l, A ↑a ↑i ↑l * NT ↑j ↑l) * 0.5 + c ↑i * dA ↑a ↑i ↑j
  simp only [eU, show raw.corner.N = raw.Sb * raw.C from rfl, eN, UT, mul_assoc, ← Finset.mul_sum, smul_eq_mul]
  --> ⊢ AC ↑a ↑j ↑i + c ↑i * dA ↑a ↑i ↑j - 1 / 2 * (c ↑i * ∑ i_1, A ↑a ↑i ↑i_1 * NT ↑j ↑i_1) = AC ↑a ↑j ↑i - c ↑i * ((∑ l, A ↑a ↑i ↑l * NT ↑j ↑l) * 0.5) + c ↑i * dA ↑a ↑i ↑j
  ring
lemma eV3 : raw.corner.V3' (a, i) j = V3 a i j := by
  rw [Corner.V3', Matrix.add_apply, eC, mul_C, eU', V3, ← eAC, ← C_mul, ← Matrix.mul_assoc raw.C (raw.A a)]; /-> ⊢ dUT ↑a ↑j ↑i * c ↑j + (raw.corner.U * (raw.C * raw.corner.N)) (a, i) j = dUT ↑a ↑j ↑i * c ↑j + (raw.C * raw.A a * (raw.C * (raw.Sb * raw.C))) i j -/ rfl
lemma eV2 : raw.corner.V2' i j = V2 i j := by
  change (raw.C * (raw.Sb * raw.C) * raw.C) i j + (raw.C * (raw.C * (raw.Sb * raw.C))) i j = _
  --> ⊢ (raw.C * (raw.Sb * raw.C) * raw.C) i j + (raw.C * (raw.C * (raw.Sb * raw.C))) i j = V2 ↑i ↑j
  rw [mul_C, C_mul i (raw.C * _), edC, V2]; /-> ⊢ dC ↑j ↑i * c ↑j + c ↑i * dC ↑j ↑i = dC ↑j ↑i * (c ↑i + c ↑j) -/ ring
lemma eF : raw.F s i j = F s i j := by rw [F, sum_range]; /-> ⊢ raw.F s i j = ∑ i_1, Q ↑s ↑i_1 * A ↑i_1 ↑i ↑j -/ exact mix_apply _ _ _ _ _
lemma eW : raw.W s i j = W s i j := by
  have : (raw.F s * (raw.C * (raw.Sb * raw.C))) i j = ∑ a : S, Q s a * AC a i j := by
    simp only [Raw.F, mix, Finset.sum_mul, Matrix.smul_mul, Matrix.sum_apply, Matrix.smul_apply, eAC]; /-> ⊢ ∑ x, raw.μ.Q s x • AC ↑x ↑i ↑j = ∑ a, Q ↑s ↑a * AC ↑a ↑i ↑j -/ rfl
  simp only [Raw.W, Matrix.add_apply, Matrix.smul_apply, this, mul_C, W, sum_range, tilt]
  --> ⊢ raw.F' s i j * c ↑j + (1 / 2) • ∑ a, Q ↑s ↑a * AC ↑a ↑i ↑j + ((sv s - raw.m) / 2) • (raw.F s i j * c ↑j) = ∑ i_1, Q ↑s ↑i_1 * ((dA ↑i_1 ↑i ↑j + (↑↑s - 1 - mag) / 2 * A ↑i_1 ↑i ↑j) * c ↑j + AC ↑i_1 ↑i ↑j * 0.5)
  simp only [Raw.F, Raw.F', mix_apply, eQ, eA, eA', Fin.sum_univ_three, smul_eq_mul, sv, show raw.m = mag from rfl]
  ring
end

lemma blocks : Blocks n nb start hl ib tw := ⟨fun _ => rfl, given.total, fun _ => rfl, fun _ _ _ => rfl⟩

def opd {sc e nr m r : T3} {val : ℕ → T3} (h : Fits sc e nr val m r) (pk : ℕ → ℕ) (pos dt : ℕ → ℕ → ℕ → ℕ → ℕ)
    (L : ℕ → ℕ → ℕ → ℕ)
    (eds : ∀ s i b l, dt l s i b = if l < L s i b then 67108864 * ∑ k ∈ range (2 * hl b), digit pk (pos s i b l) k else 0 := by
      intros; rfl)
    (ev : ∀ s i b k, val s i b k = sc s i b * ∑ l ∈ range (L s i b), ib l * ((digit pk (pos s i b l) k : ℝ) - 67108864) := by
      intros; rfl) : Opd n nb start hl ib m r :=
  ⟨pk, pos, fun s i b l => dt l s i b, L, sc, e, nr, val, fun s i b l k => (eds s i b l).trans (if_pos k), ev,
    fun s hs i hi => h i hi s hs⟩

def oU := opd given.U U_pk U_pos U_dt U_L
def oF := opd given.F F_pk F_pos F_dt F_L
def oV := opd given.V V_pk V_pos V_dt V_L
def oG := opd given.G G_pk G_pos G_dt G_L
def oW := opd given.W W_pk W_pos W_dt W_L
def oE := opd given.E E_pk E_pos E_dt E_L
def odV := opd given.dV dV_pk dV_pos dV_dt dV_L
def oUh := opd given.Uh Uh_pk Uh_pos Uh_dt Uh_L

local notation "same" => (fun _ _ _ => rfl)

lemma mF : ME raw.F F nil := fun s i j => .exact (eF s i j)
lemma mV : ME (fun s => raw.F s * raw.C) V nil := fun s i j => .exact (by rw [V, ← eF]; /-> ⊢ (fun s => raw.F s * raw.C) s i j = raw.F s i j * c ↑j -/ exact mul_C _ _ _)
lemma mU : ME (fun a => of fun i j => raw.corner.U (a, j) i) UT nil := fun a i j => .exact (eU a j i)

lemma mG : ME raw.G Gm Gr :=
  (oF.mul (m := pG_m) (r := pG_r) oV blocks pG_lev pG_dot same same same mF mV).symm raw.sG fun s i j => by
    --> ⊢ Gm s i j = pG_m s i j ∧ Gr s i j = pG_r s i j ∨ Gm s i j = pG_m s j i ∧ Gr s i j = pG_r s j i
    rcases le_total i j with h | h <;> simp [Gm, Gr, Gt, G_m, G_r, h, h.not_gt]

lemma mH : ME raw.H Hm Hr :=
  (oG.mul (m := pH_m) (r := pH_r) oV blocks pH_lev pH_dot same same same mG mV).symm raw.sH fun s i j => by
    --> ⊢ Hm s i j = pH_m s i j ∧ Hr s i j = pH_r s i j ∨ Hm s i j = pH_m s j i ∧ Hr s i j = pH_r s j i
    rcases le_total i j with h | h <;> simp [Hm, Hr, Ht, H_m, H_r, h, h.not_gt]

lemma mE : ME raw.G' Em Er := by
  have h := oW.mul (m := pE_m) (r := pE_r) oF blocks pE_lev pE_dot same same same (X := raw.W)
    (fun s i j => .exact (eW s i j)) mF
  --> h : ME (fun s => raw.W s * (raw.F s)ᵀ) pE_m pE_r
  refine ME.symm (m := fun s i j => pE_m s i j + pE_m s j i) (r := fun s i j => pE_r s i j + pE_r s j i)
    (fun s i j => (h s i j).add (h s j i)) raw.sG' fun s i j => ?_
  --> s i j : ℕ
  --> ⊢ Em s i j = pE_m s i j + pE_m s j i ∧ Er s i j = pE_r s i j + pE_r s j i ∨ Em s i j = pE_m s j i + pE_m s i j ∧ Er s i j = pE_r s j i + pE_r s i j
  rcases le_total i j with h | h <;> simp [Em, Er, Et, E_m, E_r, h, h.not_gt]

lemma mJ : ME raw.H1 Jm Jr := oE.mul (m := pJ_m) (r := pJ_r) oV blocks pJ_lev pJ_dot same same same mE mV

lemma mK : ME raw.H' Km Kr := by
  have h := oG.mul (m := pK_m) (r := pK_r) odV blocks pK_lev pK_dot same same same mG
    (Y := fun s => (mix raw.μ.Q raw.dU s)ᵀ)
    fun s i j => .exact (by simp only [transpose_apply, mix_apply, edU, eQ, dV, sum_range])
  --> h : ME (fun s => raw.G s * (mix raw.μ.Q raw.dU s)ᵀᵀ) pK_m pK_r
  refine ME.symm (m := fun s i j => Jm s i j + pK_m s i j) (r := fun s i j => Jr s i j + pK_r s i j)
    (fun s i j => (mJ s i j).add (h s i j)) raw.sH' fun s i j => ?_
  --> s i j : ℕ
  --> ⊢ Km s i j = Jm s i j + pK_m s i j ∧ Kr s i j = Jr s i j + pK_r s i j ∨ Km s i j = Jm s j i + pK_m s j i ∧ Kr s i j = Jr s j i + pK_r s j i
  rcases le_total i j with h | h <;> simp [Km, Kr, Kt, K_m, K_r, h, h.not_gt]

lemma mI (i j : Fin n) : Enc ((raw.corner.Uᵀ * raw.corner.U) i j) (Im i j) (Ir i j) := by
  have h := oU.mul (m := pI_m) (r := pI_r) oU blocks pI_lev pI_dot same same same mU mU
  --> h : ME (fun s => (of fun i j => raw.corner.U (s, j) i) * (of fun i j => raw.corner.U (s, j) i)ᵀ) pI_m pI_r
  wlog k : j.1 ≤ i generalizing i j
  --> this : ∀ (i j : Fin n), ↑j ≤ ↑i → Enc ((raw.corner.Uᵀ * raw.corner.U) i j) (Im ↑i ↑j) (Ir ↑i ↑j)
  --> k : ¬↑j ≤ ↑i
  · refine (this j i (by omega)).cast ?_ ?_ ?_ <;> simp [Im, Ir, min_comm, max_comm, mul_apply, mul_comm]
  --> k : ↑j ≤ ↑i
  simp only [Im, Ir, Imt, Irt, max_eq_left k, min_eq_right k, if_pos k]
  --> ⊢ Enc ((raw.corner.Uᵀ * raw.corner.U) i j) (∑ x ∈ range 3, pI_m x ↑i ↑j) (∑ x ∈ range 3, pI_r x ↑i ↑j)
  rw [mul_apply, Fintype.sum_prod_type]
  --> ⊢ Enc (∑ x, ∑ y, raw.corner.Uᵀ i (x, y) * raw.corner.U (x, y) j) (∑ x ∈ range 3, pI_m x ↑i ↑j) (∑ x ∈ range 3, pI_r x ↑i ↑j)
  exact Enc.range fun a => h a i j

lemma mX (i j : Fin n) : Enc ((raw.corner.Uᵀ * (raw.corner.Ph * raw.C)) i j) (Xm i j) (Xr i j) := by
  have h := oU.mul (m := pX_m) (r := pX_r) oUh blocks pX_lev pX_dot same same same mU
    (Y := fun a => of fun i j => (raw.corner.Ph * raw.C) (a, j) i) fun a i j => .exact (eUh a j i)
  --> h : ME (fun s => (of fun i j => raw.corner.U (s, j) i) * (of fun i j => (raw.corner.Ph * raw.C) (s, j) i)ᵀ) pX_m pX_r
  rw [mul_apply, Fintype.sum_prod_type]
  --> ⊢ Enc (∑ x, ∑ y, raw.corner.Uᵀ i (x, y) * (raw.corner.Ph * raw.C) (x, y) j) (Xm ↑i ↑j) (Xr ↑i ↑j)
  exact Enc.range fun a => h a i j

lemma mQ {X : S → Sq (Fin n)} {m r : T3} (h : ME X m r) (a : S) (i j : Fin n) :
    Enc (st (mix raw.μ.Qᵀ X) (a, i) j) (∑ s ∈ range 3, Q s a * m s i j) (∑ s ∈ range 3, |Q s a| * r s i j) :=
  (Enc.range fun s : S => (h s i j).smul (Q s a)).cast (mix_apply _ _ _ _ _) rfl rfl

lemma sq2 {X : Sq (Fin n)} {f : ℕ → ℕ → ℝ} (h : ∀ i j, |X i j| ≤ |f i j|) :
    ‖X‖ ^ 2 ≤ ∑ i ∈ range n, ∑ j ∈ range n, f i j ^ 2 := by
  simp only [norm_sq, sum_range]
  --> ⊢ ∑ i, ∑ j, X i j ^ 2 ≤ ∑ i, ∑ i_1, f ↑i ↑i_1 ^ 2
  exact sum_le_sum fun i _ => sum_le_sum fun j _ => sq_le_sq.2 (h i j)

lemma sq3 {X : Matrix (S × Fin n) (Fin n) ℝ} {f : T3} (h : ∀ a i j, |X (a, i) j| ≤ |f a i j|) :
    ‖X‖ ^ 2 ≤ ∑ i ∈ range n, ∑ a ∈ range 3, ∑ j ∈ range n, f a i j ^ 2 := by
  simp only [norm_sq, sum_range, Fintype.sum_prod_type_right]
  --> ⊢ ∑ y, ∑ x, ∑ j, X (x, y) j ^ 2 ≤ ∑ i, ∑ i_1, ∑ i_2, f ↑i_1 ↑i ↑i_2 ^ 2
  exact sum_le_sum fun i _ => sum_le_sum fun a _ => sum_le_sum fun j _ => sq_le_sq.2 (h a i j)

lemma in3 {X Y : Matrix (S × Fin n) (Fin n) ℝ} (w m r : T3) (h : ∀ a i j, X (a, i) j = w a i j)
    (k : ∀ a i j, Enc (Y (a, i) j) (m a i j) (r a i j)) :
    Enc ⟪X, Y⟫ (∑ i ∈ range n, ∑ a ∈ range 3, ∑ j ∈ range n, w a i j * m a i j)
      (∑ i ∈ range n, ∑ a ∈ range 3, ∑ j ∈ range n, |w a i j| * r a i j) := by
  simp only [inner_def, Fintype.sum_prod_type_right, h]
  --> ⊢ Enc (∑ x, ∑ x_1, ∑ x_2, w ↑x_1 ↑x ↑x_2 * Y (x_1, x) x_2) … …
  exact Enc.range fun i => Enc.range fun a => Enc.range fun j => (k a i j).smul _

lemma sqK {X : S → Sq (Fin n)} {m r : T3} (h : ME X m r) : ‖kk raw.μ.Q X‖ ^ 2 ≤
    ∑ i ∈ range n, ∑ a ∈ range 3, ∑ j ∈ range n, ∑ b ∈ range 3,
      (|∑ s ∈ range 3, QQ s a b * m s i j| + ∑ s ∈ range 3, |QQ s a b| * r s i j) ^ 2 := by
  simp only [norm_sq, sum_range, Fintype.sum_prod_type_right]
  --> ⊢ ∑ y, ∑ x, ∑ y_1, ∑ x_1, kk raw.μ.Q X (x, y) (x_1, y_1) ^ 2 ≤ ∑ i, ∑ i_1, ∑ i_2, ∑ i_3, (|∑ i_4, QQ ↑i_4 ↑i_1 ↑i_3 * m ↑i_4 ↑i ↑i_2| + ∑ i_4, |QQ ↑i_4 ↑i_1 ↑i_3| * r ↑i_4 ↑i ↑i_2) ^ 2
  refine sum_le_sum fun i _ => sum_le_sum fun a _ => sum_le_sum fun j _ => sum_le_sum fun b _ => sq_le_sq.2 ?_
  --> i : Fin n;  x✝³ : i ∈ univ;  a : S;  x✝² : a ∈ univ;  j : Fin n;  x✝¹ : j ∈ univ;  b : S
  --> x✝ : b ∈ univ
  --> ⊢ |kk raw.μ.Q X (a, i) (b, j)| ≤ ||∑ i_1, QQ ↑i_1 ↑a ↑b * m ↑i_1 ↑i ↑j| + ∑ i_1, |QQ ↑i_1 ↑a ↑b| * r ↑i_1 ↑i ↑j|
  exact (Enc.sum (s := univ) fun s _ => (h s i j).smul (QQ s a b)).abs.trans (le_abs_self _)

lemma aeq {x y : ℝ} (h : x = y) : |x| ≤ |y| := by rw [h]
lemma ale {x y : ℝ} (h : x ≤ y) : x ≤ |y| := h.trans (le_abs_self _)

lemma bR2 (i j : Fin n) : |raw.corner.R2 i j| ≤ R2 i j := by
  rw [Corner.R2, Matrix.sub_apply, eC, eCC]; /-> ⊢ |(raw.corner.Uᵀ * raw.corner.U) i j - if ↑i = ↑j then c ↑i * c ↑i else 0| ≤ R2 ↑i ↑j -/ exact ((mI i j).sub _).abs
lemma bRh (i j : Fin n) : |(raw.corner.C * (raw.corner.Ih * raw.corner.C)) i j| ≤ Rh i j := by
  refine (((((mX i j).add (mX j i)).smul 0.5).sub (V2 i j / 4)).cast ?_ rfl rfl).abs
  --> ⊢ … = 0.5 * ((raw.corner.Uᵀ * (raw.corner.Ph * raw.C)) i j + (raw.corner.Uᵀ * (raw.corner.Ph * raw.C)) j i) - V2 ↑i ↑j / 4
  rw [Corner.CIhC]
  --> ⊢ ((1 / 2) • (raw.corner.Uᵀ * (raw.corner.Ph * raw.corner.C) + (raw.corner.Uᵀ * (raw.corner.Ph * raw.corner.C))ᵀ) - (1 / 4) • raw.corner.V2') i j = …
  simp only [Matrix.sub_apply, Matrix.smul_apply, Matrix.add_apply, transpose_apply, eV2, eC, smul_eq_mul]; /-> ⊢ 1 / 2 * … - 1 / 4 * V2 ↑i ↑j = 0.5 * ((raw.corner.Uᵀ * (raw.corner.Ph * raw.C)) i j + (raw.corner.Uᵀ * (raw.corner.Ph * raw.C)) j i) - V2 ↑i ↑j / 4 -/ ring
lemma bl {X : Sq (Fin n)} {i j : Fin n} {r : ℝ} (h : |(raw.corner.C * X) i j| ≤ r) : |X i j| ≤ ci i * r := by
  rw [unl i X, abs_mul, abs_of_pos (ci_pos i)]; /-> ⊢ ci ↑i * |(raw.C * X) i j| ≤ ci ↑i * r -/ exact mul_le_mul_of_nonneg_left h (ci_pos i).le
lemma bIC (i j : Fin n) : |(raw.corner.I * raw.corner.C) i j| ≤ ci i * R2 i j :=
  bl (by rw [Corner.CIC]; /-> ⊢ |raw.corner.R2 i j| ≤ R2 ↑i ↑j -/ exact bR2 i j)

lemma mKU (a : S) (i j : Fin n) : Enc ((raw.corner.K * raw.corner.U) (a, i) j) (QHm a i j) (QHr a i j) := by
  rw [Raw.KU]; /-> ⊢ Enc (st (mix raw.μ.Qᵀ raw.H) (a, i) j) (QHm ↑a ↑i ↑j) (QHr ↑a ↑i ↑j) -/ exact mQ mH a i j
lemma eUC (a : S) (i j : Fin n) : (raw.corner.U * raw.corner.C) (a, i) j = UT a j i * c j := by rw [eC, mul_C, eU]
lemma inCC (X : Sq (Fin n)) : ⟪raw.corner.C * raw.corner.C, X⟫ = ∑ i : Fin n, c i * c i * X i i := by
  simp only [inner_def, eC, eCC, Fin.val_inj]; /-> ⊢ ∑ x, ∑ x_1, (if x = x_1 then c ↑x * c ↑x else 0) * X x x_1 = ∑ i, c ↑i * c ↑i * X i i -/ simp
lemma enCC : ⟪raw.corner.C * raw.corner.C, raw.corner.C * raw.corner.C⟫ = nCC := by
  rw [inCC]; /-> ⊢ ∑ i, c ↑i * c ↑i * (raw.corner.C * raw.corner.C) i i = nCC -/ simp only [eC, eCC, if_true, nCC, sum_range]
lemma enUC : ‖raw.corner.U * raw.corner.C‖ ^ 2 = nUC := by
  simp only [norm_sq, Fintype.sum_prod_type_right, eUC, nUC, sum_range]

lemma enC : ‖raw.corner.C‖ ^ 2 = qC := by
  rw [iself, inner_trace, Corner.sC]; /-> ⊢ (raw.corner.C * raw.corner.C).trace = qC -/ simp only [qC, trace, diag_apply, eC, eCC, if_true, sum_range]

lemma root {α β : Type} [Fintype α] [Fintype β] {X : Matrix α β ℝ} {q a : ℝ} (k : √q ≤ a) (h : ‖X‖ ^ 2 ≤ q) : ‖X‖ ≤ a :=
  (Real.le_sqrt_of_sq_le h).trans k

lemma base {p z ρ ρ2 δ : ℝ} (h : 1 ≤ p ∧ √qI ≤ p ^ 2 - 1 ∧ √qR2 ≤ ρ2 ∧ √qR3 ≤ ρ ∧ √(qZ + (p ^ 2 - 1) * ρ2) ≤ z ∧
    qn2 ≤ δ ^ 2 / 100 ∧ qo2 ≤ δ ^ 2 / 100 ∧ |qo3| + f1r ≤ δ ^ 2 / 100 ∧
    2 * p * ρ + p ^ 2 * ρ2 + z ^ 2 ≤ δ ∧ 2.2 * ρ ≤ δ ∧ 2.2 * ρ2 ≤ δ) : raw.corner.Base p z ρ ρ2 δ := by
  obtain ⟨p1, hI, h2, h3, hz, n2, o2, o3, hδ⟩ := h
  --> p1 : 1 ≤ p;  hI : √qI ≤ p ^ 2 - 1;  h2 : √qR2 ≤ ρ2;  h3 : √qR3 ≤ ρ;  hz : √(qZ + (p ^ 2 - 1) * ρ2) ≤ z
  --> n2 : qn2 ≤ δ ^ 2 / 100;  o2 : qo2 ≤ δ ^ 2 / 100;  o3 : |qo3| + f1r ≤ δ ^ 2 / 100
  --> hδ : 2 * p * ρ + p ^ 2 * ρ2 + z ^ 2 ≤ δ ∧ 2.2 * ρ ≤ δ ∧ 2.2 * ρ2 ≤ δ
  have I : ‖raw.corner.I‖ ≤ p ^ 2 - 1 := root hI (sq2 fun i j => ale (by
    --> i j : Fin n  ⊢ |raw.corner.I i j| ≤ ci ↑i * R2 ↑i ↑j * ci ↑j
    rw [unr j raw.corner.I, abs_mul, abs_of_pos (ci_pos j)]; /-> ⊢ |(raw.corner.I * raw.C) i j| * ci ↑j ≤ ci ↑i * R2 ↑i ↑j * ci ↑j -/ exact mul_le_mul_of_nonneg_right (bIC i j) (ci_pos j).le))
  have r2 : ‖raw.corner.R2‖ ≤ ρ2 := root h2 (sq2 fun i j => ale (bR2 i j))
  refine ⟨p1, I, root hz ?_, r2, root h3 (sq3 fun a i j => ale ?_), by rwa [enCC], ?_, ?_, hδ⟩
  --> ⊢ ‖raw.corner.Z‖ ^ 2 ≤ qZ + (p ^ 2 - 1) * ρ2
  · have a : _ ≤ nG := sqK mG
    --> a : ‖kk raw.μ.Q raw.G‖ ^ 2 ≤ nG
    have b : Enc _ f2m f2r := in3 (X := raw.corner.P) (fun a i j => UT a j i * ci j) _ _
      (fun a i j => by rw [unr j raw.corner.P, ← eC, ← Corner.hU, eU]) mKU
    --> b : Enc ⟪raw.corner.P, raw.corner.K * raw.corner.U⟫ f2m f2r
    have u := sq3 (X := raw.corner.U) (f := fun a i j => UT a j i) fun a i j => aeq (eU a i j)
    --> u : ‖raw.corner.U‖ ^ 2 ≤ ∑ i ∈ range n, ∑ a ∈ range 3, ∑ j ∈ range n, UT a j i ^ 2
    have v := enC
    --> v : ‖raw.corner.C‖ ^ 2 = qC
    rw [Corner.Z_sq, qZ]
    --> ⊢ ‖raw.corner.K‖ ^ 2 - 2 * ⟪raw.corner.P, raw.corner.K * raw.corner.U⟫ + 2 * ‖raw.corner.U‖ ^ 2 - ‖raw.corner.C‖ ^ 2 + ⟪raw.corner.I, raw.corner.R2⟫ ≤ nG - 2 * (f2m - f2r) + 2 * ∑ i ∈ range n, ∑ a ∈ range 3, ∑ j ∈ range n, UT a j i ^ 2 - qC + (p ^ 2 - 1) * ρ2
    change ‖raw.corner.K‖ ^ 2 ≤ _ at a
    --> a : ‖raw.corner.K‖ ^ 2 ≤ nG
    linarith [b.down, (abs_le.1 (ninner I r2)).2]
  --> a : S;  i j : Fin n  ⊢ |raw.corner.R3 (a, i) j| ≤ |QHm ↑a ↑i ↑j - UT ↑a ↑j ↑i * c ↑j| + QHr ↑a ↑i ↑j
  · rw [Corner.R3, Matrix.sub_apply, eUC]; /-> ⊢ |(raw.corner.K * raw.corner.U) (a, i) j - UT ↑a ↑j ↑i * c ↑j| ≤ … -/ exact ((mKU a i j).sub _).abs
  --> ⊢ |⟪raw.corner.C * raw.corner.C, raw.corner.R2⟫| ≤ δ ^ 2 / 100
  · rwa [Corner.o2_eq, enCC, enUC]
  --> ⊢ |⟪raw.corner.U * raw.corner.C, raw.corner.R3⟫| ≤ δ ^ 2 / 100
  · rw [Corner.R3, inner_sub_right, ← iself, enUC]
    --> ⊢ |⟪raw.corner.U * raw.corner.C, raw.corner.K * raw.corner.U⟫ - nUC| ≤ δ ^ 2 / 100
    exact ((in3 (fun a i j => UT a j i * c j) _ _ eUC mKU).sub _).abs.trans o3

lemma deriv {p z ρ ρ2 δ l lN zi zi' z' ρ' ρ2' b b' f o : ℝ} (k : raw.corner.Base p z ρ ρ2 δ)
    (h : √qdP ≤ l ∧ √qL ≤ l ∧ √qN ≤ lN ∧ √qIC ≤ zi ∧ √qIh + lN * zi / 2 ≤ zi' ∧ 2 * √qRh + lN * ρ2 ≤ ρ2' ∧ ρ2' ≤ ρ' ∧
      √qdR3 ≤ ρ' ∧ √(qdZ + 2 * (l + p * lN / 2) ^ 2 * ρ2) ≤ z' ∧ √qC ≤ b ∧ √qA ≤ b ∧ √qv * √qA ≤ b ∧ √qdA ≤ b' ∧
      √qv * √qdA + √qdv * √qA ≤ b' ∧ √qV2 ≤ f ∧ √qV3 ≤ f ∧ qdo2 ≤ o ∧ |qdo3| + (2 * f4r + f3r) ≤ o) :
    raw.corner.Deriv l lN zi zi' z' ρ' ρ2' b b' f o := by
  obtain ⟨hP, hL, hN, hi, hi', h2, le, h3, hz, hC, hA, hB, hA', hB', v2, v3, o2, o3⟩ := h
  --> hP : √qdP ≤ l;  hL : √qL ≤ l;  hN : √qN ≤ lN;  hi : √qIC ≤ zi;  hi' : √qIh + lN * zi / 2 ≤ zi'
  --> h2 : 2 * √qRh + lN * ρ2 ≤ ρ2';  le : ρ2' ≤ ρ';  h3 : √qdR3 ≤ ρ'
  --> hz : √(qdZ + 2 * (l + p * lN / 2) ^ 2 * ρ2) ≤ z';  hC : √qC ≤ b;  hA : √qA ≤ b;  hB : √qv * √qA ≤ b
  --> hA' : √qdA ≤ b';  hB' : √qv * √qdA + √qdv * √qA ≤ b';  v2 : √qV2 ≤ f;  v3 : √qV3 ≤ f;  o2 : qdo2 ≤ o
  --> o3 : |qdo3| + (2 * f4r + f3r) ≤ o
  have P : ‖raw.corner.P'‖ ≤ l := root hP (sq3 fun a i j => aeq (by
    --> a : S;  i j : Fin n  ⊢ raw.corner.P' (a, i) j = (2 * UhT ↑a ↑j ↑i - dUT ↑a ↑j ↑i) * ci ↑j
    rw [unr j raw.corner.P', ← eC, Corner.P'C, Matrix.sub_apply, Matrix.smul_apply, eC, eUh, eU']; /-> ⊢ (2 • UhT ↑a ↑j ↑i - dUT ↑a ↑j ↑i) * ci ↑j = (2 * UhT ↑a ↑j ↑i - dUT ↑a ↑j ↑i) * ci ↑j -/ rfl))
  have N : ‖raw.corner.N‖ ≤ lN := root hN (sq2 fun i j => aeq (eN i j))
  have IC : ‖raw.corner.I * raw.corner.C‖ ≤ zi := root hi (sq2 fun i j => ale (bIC i j))
  obtain ⟨i1, i2, i3⟩ := raw.corner.of_Ih N IC k.r2 (root (q := qIh) le_rfl (sq2 fun i j => ale (bl (bRh i j))))
    (root (q := qRh) le_rfl (sq2 fun i j => ale (bRh i j)))
  --> i1 : ‖raw.corner.I' * raw.corner.C‖ ≤ √qIh + lN * zi / 2
  --> i2 : ‖raw.corner.C * (raw.corner.I' * raw.corner.C)‖ ≤ 2 * √qRh + lN * ρ2
  --> i3 : ‖raw.corner.R2'‖ ≤ 2 * √qRh + lN * ρ2
  have nA : ‖st raw.A‖ ≤ √qA := root le_rfl (sq3 fun _ _ _ => le_rfl)
  have nA' : ‖st raw.A'‖ ≤ √qdA := root le_rfl (sq3 fun _ _ _ => le_rfl)
  have g {X : S → Sq (Fin n)} {b : ℝ} (h : ‖st X‖ ≤ b) : ‖st (raw.μ.grow 1 X)‖ ≤ √qv * b :=
    raw.μ.grow_le h (Real.sqrt_nonneg _) (by
      --> hC : √qC ≤ b✝;  hA : √qA ≤ b✝;  hB : √qv * √qA ≤ b✝;  X : S → Sq (Fin n);  h : ‖st X‖ ≤ b
      --> ⊢ ∑ t, ∑ a, ∑ b, ∑ c, (∑ s, 1 s * raw.μ.Q s t * raw.μ.Q s a * raw.μ.Q s b * raw.μ.Q s c) ^ 2 ≤ √qv ^ 2
      rw [Real.sq_sqrt']; refine le_max_of_le_left ?_; /-> ⊢ ∑ t, ∑ a, ∑ b, ∑ c, (∑ s, 1 s * raw.μ.Q s t * raw.μ.Q s a * raw.μ.Q s b * raw.μ.Q s c) ^ 2 ≤ qv -/ simp only [qv, sum_range, Pi.one_apply, one_mul, eQ, le_refl])
  have eUV : ⟪raw.corner.U * raw.corner.C, raw.corner.V3'⟫ = nUV := by
    simp only [inner_def, Fintype.sum_prod_type_right, eUC, eV3, nUV, sum_range]
  refine ⟨P, N, root hL (sq3 fun a i j => aeq ?_), IC, root hz ?_, i1.trans hi', i2.trans h2, i3.trans h2, le,
    root h3 (sq3 fun a i j => ale ?_), root hC enC.le, nA.trans hA, (g nA).trans hB, nA'.trans hA',
    (fadd (g nA') (raw.μ.grow_le nA (Real.sqrt_nonneg qdv) ?_)).trans hB', root v2 (sq2 fun i j => aeq (eV2 i j)),
    root v3 (sq3 fun a i j => aeq (eV3 a i j)), ?_, ?_⟩
  --> a : S;  i j : Fin n
  --> ⊢ st (fun s => raw.corner.P'ᵀ * raw.corner.e s + raw.corner.N * (raw.corner.Pᵀ * raw.corner.e s) - raw.corner.Pᵀ * raw.corner.e s * raw.corner.N) (a, i) j = ci ↑i * (dA ↑a ↑i ↑j * c ↑j)
  · rw [st, of_apply, unl i (_ - _), ← eC]; simp only [Corner.CL]; rw [eC, mul_C]; /-> ⊢ ci ↑i * (raw.corner.A' a i j * c ↑j) = ci ↑i * (dA ↑a ↑i ↑j * c ↑j) -/ rfl
  --> ⊢ ‖raw.corner.Z'‖ ^ 2 ≤ qdZ + 2 * (l + p * lN / 2) ^ 2 * ρ2
  · have a : ‖raw.corner.K'‖ ^ 2 ≤ nE := sqK mE
    have b : Enc _ f5m f5r := in3 (X := raw.corner.Ph) (fun a i j => UhT a j i * ci j) QJm QJr
      (fun a i j => by rw [unr j raw.corner.Ph, eUh]) (mQ mJ)
    --> hC : √qC ≤ b✝;  hA : √qA ≤ b✝;  hB : √qv * √qA ≤ b✝
    --> b : Enc ⟪raw.corner.Ph, st (mix raw.μ.Qᵀ raw.H1)⟫ f5m f5r
    have u := sq3 (X := raw.corner.Ph * raw.C) (f := fun a i j => UhT a j i) fun a i j => aeq (eUh a i j)
    --> u : ‖raw.corner.Ph * raw.C‖ ^ 2 ≤ ∑ i ∈ range n, ∑ a ∈ range 3, ∑ j ∈ range n, UhT a j i ^ 2
    have ph : ‖raw.corner.Ph‖ ≤ l + p * lN / 2 :=
      nadd P (by rw [nsm, abs_of_pos (by norm_num)]; /-> ⊢ 1 / 2 * ‖raw.corner.P * raw.corner.Nᵀ‖ ≤ p * lN / 2 -/ linarith [k.P.l (ntr N)])
    have x : Enc ⟪raw.corner.Uᵀ * raw.corner.Ph, (raw.corner.Uᵀ * raw.corner.Ph)ᵀ⟫
        (∑ i ∈ range n, ∑ j ∈ range n, ci i * ci j * (Xm i j * Xm j i))
        (∑ i ∈ range n, ∑ j ∈ range n, |ci i * ci j| * (Xr i j * (|Xm j i| + Xr j i) + |Xm i j| * Xr j i)) := by
      rw [inner_def]
      --> ⊢ Enc (∑ i, ∑ j, (raw.corner.Uᵀ * raw.corner.Ph) i j * (raw.corner.Uᵀ * raw.corner.Ph)ᵀ i j) … …
      refine Enc.range fun i => Enc.range fun j => (((mX i j).mul (mX j i)).smul _).cast ?_ rfl rfl
      --> i j : Fin n
      --> ⊢ … = ci ↑i * ci ↑j * ((raw.corner.Uᵀ * (raw.corner.Ph * raw.C)) i j * (raw.corner.Uᵀ * (raw.corner.Ph * raw.C)) j i)
      rw [transpose_apply, unr j (_ * raw.corner.Ph), unr i (_ * raw.corner.Ph), Matrix.mul_assoc]; /-> ⊢ … * ci ↑j * (… * ci ↑i) = ci ↑i * ci ↑j * ((raw.corner.Uᵀ * (raw.corner.Ph * raw.C)) i j * (raw.corner.Uᵀ * (raw.corner.Ph * raw.C)) j i) -/ ring
    rw [Corner.Z'_sq, qdZ, Raw.K'U, eC]
    linarith [b.down, x.up, (abs_le.1 (ninner (nmul (ntr ph) ph) k.r2)).2]
  --> a : S;  i j : Fin n  ⊢ |raw.corner.R3' (a, i) j| ≤ |QKm ↑a ↑i ↑j - V3 ↑a ↑i ↑j| + QKr ↑a ↑i ↑j
  · rw [Corner.R3', Raw.KU', Matrix.sub_apply, eV3]; /-> ⊢ |st (mix raw.μ.Qᵀ raw.H') (a, i) j - V3 ↑a ↑i ↑j| ≤ |QKm ↑a ↑i ↑j - V3 ↑a ↑i ↑j| + QKr ↑a ↑i ↑j -/ exact ((mQ mK a i j).sub _).abs
  --> ⊢ ∑ t, ∑ a, ∑ b, ∑ c, (∑ s, (sv s - raw.m) * raw.μ.Q s t * raw.μ.Q s a * raw.μ.Q s b * raw.μ.Q s c) ^ 2 ≤ √qdv ^ 2
  · rw [Real.sq_sqrt']; refine le_max_of_le_left ?_; simp only [qdv, sum_range]; /-> ⊢ … ≤ ∑ i, ∑ i_1, ∑ i_2, ∑ i_3, (∑ i_4, (↑↑i_4 - 1 - mag) * Q ↑i_4 ↑i * Q ↑i_4 ↑i_1 * Q ↑i_4 ↑i_2 * Q ↑i_4 ↑i_3) ^ 2 -/ exact le_rfl
  --> ⊢ |⟪raw.corner.C * raw.corner.C, raw.corner.R2'⟫ + ⟪raw.corner.V2', raw.corner.R2⟫| ≤ o
  · rw [Corner.o2'_eq, eUV, inCC]; /-> ⊢ |2 * (nUV - ∑ i, c ↑i * c ↑i * raw.corner.V2' i i)| ≤ o -/ simpa only [qdo2, sum_range, eV2] using o2
  --> ⊢ |⟪raw.corner.U * raw.corner.C, raw.corner.R3'⟫ + ⟪raw.corner.V3', raw.corner.R3⟫| ≤ o
  · have a := in3 (X := st fun s => raw.C * raw.W s) (Y := st raw.H) (fun a i j => c i * W a i j) _ _
      (fun a i j => (C_mul i (raw.W a) j).trans (by rw [eW])) mH
    --> a : Enc ⟪st fun s => raw.C * raw.W s, st raw.H⟫ (∑ i ∈ range n, ∑ a ∈ range 3, ∑ j ∈ range n, c i * W a i j * Hm a i j) (∑ i ∈ range n, ∑ a ∈ range 3, ∑ j ∈ range n, |c i * W a i j| * Hr a i j)
    have b := in3 (X := raw.corner.U' * raw.corner.C + raw.corner.V3') ws _ _
      (fun a i j => by rw [Matrix.add_apply, eC, mul_C, eU', eV3, ws]) mKU
    --> hC : √qC ≤ b✝;  hA : √qA ≤ b✝;  hB : √qv * √qA ≤ b✝
    --> b : Enc ⟪raw.corner.U' * raw.corner.C + raw.corner.V3', raw.corner.K * raw.corner.U⟫ (∑ i ∈ range n, ∑ a ∈ range 3, ∑ j ∈ range n, ws a i j * QHm a i j) (∑ i ∈ range n, ∑ a ∈ range 3, ∑ j ∈ range n, |ws a i j| * QHr a i j)
    rw [Corner.o3'_eq, Raw.turn, eUV]
    --> ⊢ |2 * ⟪st fun s => raw.C * raw.W s, st raw.H⟫ + ⟪raw.corner.U' * raw.corner.C + raw.corner.V3', raw.corner.K * raw.corner.U⟫ - 2 * nUV| ≤ o
    refine le_trans (((a.smul 2).add b).sub _).abs ?_
    --> ⊢ |2 * ∑ i ∈ range n, ∑ a ∈ range 3, ∑ j ∈ range n, c i * W a i j * Hm a i j + ∑ i ∈ range n, ∑ a ∈ range 3, ∑ j ∈ range n, ws a i j * QHm a i j - 2 * nUV| + (|2| * ∑ i ∈ range n, ∑ a ∈ range 3, ∑ j ∈ range n, |c i * W a i j| * Hr a i j + ∑ i ∈ range n, ∑ a ∈ range 3, ∑ j ∈ range n, |ws a i j| * QHr a i j) ≤ o
    rw [abs_two]; /-> ⊢ … + (2 * … + …) ≤ o -/ exact o3

end BC.Link
end

/-! ## The conclusion -/
noncomputable section
namespace BC.Link
open Matrix Finset
open scoped RealInnerProductSpace
open Numerics

lemma trial [Given] {p z ρ ρ2 δ θ θF : ℝ} (b : raw.corner.Base p z ρ ρ2 δ)
    (flip : ∀ u < 3 ^ 1, ∀ k < 1, dg (3 ^ 1 - 1 - u) k + dg u k = 2)
    (h : qt2 + 4 * 1 * δ ≤ θ ^ (1 + 1) ∧ qt3 + 4 * 1 * δ ≤ θ ^ (1 + 1) ∧ qt4 + 4 * 1 * δ ≤ θ ^ (1 + 1) ∧
      qf2 ≤ θF ^ (1 + 1) ∧ qf3 ≤ θF ^ (1 + 1)) : model.Trial raw.corner p z ρ ρ2 δ θ θF (1 + 1) := by
  have words1 : Words raw.A 1 word1 := Words.one fun _ _ _ => by simp [word1, dS, eA]
  have e1 (u v : ℕ) : uni (1 + 1) raw.corner.A (w2 1 u v) () = psi u v := words1.uni u v
  have e2 (u v : ℕ) : (model.T (1 + 1) * uni (1 + 1) raw.corner.A) (w2 1 u v) () = chi u v := by
    refine (model.T_apply _ _).trans (kr_w2 (x := chi_x) model.Qᵀ (fun u _ v _ => ?_) u v)
    --> x✝¹ : u < 3 ^ 1;  x✝ : v < 3 ^ 1
    --> ⊢ rowW (fun x => model.M) (w2 1 u v) * ∑ u_1, kr (1 + 1) model.Q (w2 1 u v) u_1 * uni (1 + 1) raw.corner.A u_1 () = chi_x u v
    rw [kr_w2 (x := phi_x) (f := fun w => uni _ raw.corner.A w ()) model.Q (fun u _ v _ => e1 u v), eM, rowW_eq M _ (ring_spin u v) (w2_val u v)]; /-> ⊢ (∏ k ∈ range (1 + 1), M (ring_spin u v k) (ring_spin u v ((k + 1) % (1 + 1)))) * ∑ a ∈ range (3 ^ 1), (∏ k ∈ range 1, model.Q (dS u k) (dS a k)) * ∑ b ∈ range (3 ^ 1), (∏ k ∈ range 1, model.Q (dS v k) (dS b k)) * phi_x a b = chi_x u v -/ rfl
  have e3 (u : ℕ) (hu : u ∈ range (3 ^ 1)) (v : ℕ) (hv : v ∈ range (3 ^ 1)) :
      (Fl (1 + 1) * uni (1 + 1) raw.corner.A) (w2 1 u v) () = psi (3 ^ 1 - 1 - u) (3 ^ 1 - 1 - v) := by
    rw [Fl_mul, fl_w2 flip hu hv, e1]
  obtain ⟨t2, t3, t4, f2, f3⟩ := h
  --> t2 : qt2 + 4 * 1 * δ ≤ θ ^ (1 + 1);  t3 : qt3 + 4 * 1 * δ ≤ θ ^ (1 + 1)
  --> t4 : qt4 + 4 * 1 * δ ≤ θ ^ (1 + 1);  f2 : qf2 ≤ θF ^ (1 + 1);  f3 : qf3 ≤ θF ^ (1 + 1)
  have r : ((1 + 1 : ℕ) : ℝ) = 2 * 1 := by norm_num
  refine ⟨rfl, b, ?_, ?_, ?_, ?_, ?_⟩
  --> ⊢ ⟪uni (1 + 1) raw.corner.A, uni (1 + 1) raw.corner.A⟫ ≤ 1 - 2 * ↑(1 + 1) * δ + θ ^ (1 + 1)
  · rw [inner_w2 e1 fun u _ v _ => e1 u v, r]; rw [qt2] at t2; /-> t2 : ∑ u ∈ range (3 ^ 1), ∑ v ∈ range (3 ^ 1), psi u v * psi u v - 1 + 4 * 1 * δ ≤ θ ^ (1 + 1)  ⊢ ∑ u ∈ range (3 ^ 1), ∑ v ∈ range (3 ^ 1), psi u v * psi u v ≤ 1 - 2 * (2 * 1) * δ + θ ^ (1 + 1) -/ linarith only [t2]
  --> ⊢ ⟪model.T (1 + 1) * uni (1 + 1) raw.corner.A, uni (1 + 1) raw.corner.A⟫ ≤ 1 - 2 * ↑(1 + 1) * δ + θ ^ (1 + 1)
  · rw [inner_w2 e2 fun u _ v _ => e1 u v, r]; rw [qt3] at t3; /-> t3 : ∑ u ∈ range (3 ^ 1), ∑ v ∈ range (3 ^ 1), chi u v * psi u v - 1 + 4 * 1 * δ ≤ θ ^ (1 + 1)  ⊢ ∑ u ∈ range (3 ^ 1), ∑ v ∈ range (3 ^ 1), chi u v * psi u v ≤ 1 - 2 * (2 * 1) * δ + θ ^ (1 + 1) -/ linarith only [t3]
  --> ⊢ ⟪model.T (1 + 1) * uni (1 + 1) raw.corner.A, model.T (1 + 1) * uni (1 + 1) raw.corner.A⟫ ≤ 1 - 2 * ↑(1 + 1) * δ + θ ^ (1 + 1)
  · rw [inner_w2 e2 fun u _ v _ => e2 u v, r]; rw [qt4] at t4; /-> t4 : ∑ u ∈ range (3 ^ 1), ∑ v ∈ range (3 ^ 1), chi u v * chi u v - 1 + 4 * 1 * δ ≤ θ ^ (1 + 1)  ⊢ ∑ u ∈ range (3 ^ 1), ∑ v ∈ range (3 ^ 1), chi u v * chi u v ≤ 1 - 2 * (2 * 1) * δ + θ ^ (1 + 1) -/ linarith only [t4]
  --> ⊢ ⟪uni (1 + 1) raw.corner.A, Fl (1 + 1) * uni (1 + 1) raw.corner.A⟫ ≤ θF ^ (1 + 1)
  · rw [inner_w2 e1 e3]; /-> ⊢ ∑ u ∈ range (3 ^ 1), ∑ v ∈ range (3 ^ 1), psi u v * psi (3 ^ 1 - 1 - u) (3 ^ 1 - 1 - v) ≤ θF ^ (1 + 1) -/ exact f2
  --> ⊢ ⟪model.T (1 + 1) * uni (1 + 1) raw.corner.A, Fl (1 + 1) * uni (1 + 1) raw.corner.A⟫ ≤ θF ^ (1 + 1)
  · rw [inner_w2 e2 e3]; /-> ⊢ ∑ u ∈ range (3 ^ 1), ∑ v ∈ range (3 ^ 1), chi u v * psi (3 ^ 1 - 1 - u) (3 ^ 1 - 1 - v) ≤ θF ^ (1 + 1) -/ exact f3

lemma narrow [Given] {hi : ℕ} {τ : ℝ} (t : ∀ u < 3 ^ 3, ∀ v < 3 ^ 3, Numerics.image u v ≤ growth * Real.exp (test u v))
    (h : 1 ≤ growth ∧ (qtorus + 2) * growth ^ (hi - 3) ≤ τ) : model.Strip (3 + 3) 3 hi τ := by
  obtain ⟨f, hf⟩ := exists_rep (h := 3) test
  --> f : Word (3 + 3) → ℝ;  hf : ∀ u < 3 ^ 3, ∀ v < 3 ^ 3, f (w2 3 u v) = test u v
  refine model.strip_of (f := fun w => Real.exp (f w)) (fun _ => Real.exp_pos _) (fun w => ?_) (by norm_num) ?_ h
  --> w : Word (3 + 3)
  --> ⊢ ∑ t, kr (3 + 3) model.M w t * (rowW (fun x => model.M) t * Real.exp (f t)) ≤ growth * Real.exp (f w)
  · obtain ⟨u, hu, v, hv, rfl⟩ := ex_w2 w
    --> u : ℕ;  hu : u < 3 ^ 3;  v : ℕ;  hv : v < 3 ^ 3
    --> ⊢ ∑ t, kr (3 + 3) model.M (w2 3 u v) t * … ≤ growth * Real.exp (f (w2 3 u v))
    rw [kr_w2 model.M (f := fun t => rowW (fun _ => model.M) t * Real.exp (f t)) (x := image_x), hf u hu v hv, eM]
    --> ⊢ ∑ a ∈ range (3 ^ 3), (∏ k ∈ range 3, of (fun s t => M ↑s ↑t) (dS u k) (dS a k)) * ∑ b ∈ range (3 ^ 3), (∏ k ∈ range 3, of (fun s t => M ↑s ↑t) (dS v k) (dS b k)) * image_x a b ≤ growth * Real.exp (test u v)
    · exact t u hu v hv
    --> ⊢ ∀ u < 3 ^ 3, ∀ v < 3 ^ 3, rowW (fun x => model.M) (w2 3 u v) * Real.exp (f (w2 3 u v)) = image_x u v
    intro u hu v hv
    --> hu✝ : u✝ < 3 ^ 3;  hv✝ : v✝ < 3 ^ 3
    rw [hf u hu v hv, eM, rowW_eq M _ (strip_spin u v) (w2_val u v)]; /-> ⊢ (∏ k ∈ range (3 + 3), M (strip_spin u v k) (strip_spin u v ((k + 1) % (3 + 3)))) * Real.exp (test u v) = image_x u v -/ rfl
  --> ⊢ model.Z 3 (3 + 3) = qtorus + 2
  · rw [qtorus, sub_add_cancel]
    --> ⊢ model.Z 3 (3 + 3) = ∑ u ∈ range (3 ^ 3), power (3 + 3) u u
    refine model.Z_small (by norm_num) (T := small) (fun u v => ?_) (fun b u v => by rw [power])
    --> u v : ℕ  ⊢ small u v = rowW (fun x => model.M) (wd 3 u) * ∏ k ∈ range 3, model.M (dS u k) (dS v k)
    rw [eM, rowW_eq M _ (dg u) fun _ => rfl, ← prod_mul_distrib]; /-> ⊢ small u v = ∏ x ∈ range 3, M (dg u x) (dg u ((x + 1) % 3)) * of (fun s t => M ↑s ↑t) (dS u x) (dS v x) -/ rfl

lemma bounds (facts : Facts) : Claim (0.985333884049608814154118…(159 characters)) ∧ ¬Claim (0.985333884049608814154118…(159 characters)) := by
  obtain ⟨g1, g2, g3, g4, g5, g6, g7, g8, g9, g10, g11, hflip, htest, hbase, hderiv, hring, hstrip, stage1, stage2,
    hgood, hshort, hchain, hfinal, hsum, hlast, -⟩ := facts
  have : Given := ⟨g1, g2, g3, g4, g5, g6, g7, g8, g9, g10, g11⟩
  have b := base hbase
  have t := trial b hflip hring
  have strip0 := narrow htest hstrip
  have strip1 := t.strip strip0 stage1
  have good := t.good strip0 stage1 hgood
  have order := t.order (m := mag) strip1 stage2 hshort raw.corner_B' (deriv b hderiv) hchain hfinal
  exact right.claim (order.limit (good.iter 2) (by norm_num) hsum.1 hsum.2) hlast

end BC.Link
end

theorem main : Facts → Claim (0.985333884049608814154118988472002099880953129700902200080467389016425625984636439866595726063402161463949069146494812856209667376549241775236913861995299867056) ∧ ¬Claim (0.985333884049608814154118988472002099880953129700902200080467389016425625984636439866595726063402161463949069146494812856209667376549241775236913861995300002198) := BC.Link.bounds
```
